# The zero-point energy of a Wigner molecule: bounds proved in Lean

## Problem

I want a rigorous lower bound on the zero-point energy of a Wigner molecule of three electrons with parallel spins, in a very weak, two-dimensional harmonic trap. That is their ground-state energy less the classical minimum of their potential energy, at which they form an equilateral triangle. In units in which the mass, the charge and the trap's frequency are 1, H = ∑ (-ħ²∇² + r²)/2 plus the repulsion 1/r of each pair. Then ħ is the cube root of the frequency in atomic units. Here ħ = 0.005, as for electrons in a trap of about 0.8 GHz. So the triangle is nearly rigid, but it rotates freely. The known value, from my own variational calculation, is 0.01545474.

For this problem, please use the localization formula of Ismagilov, Morgan, Simon and Sigal (IMS), as in the proof of the harmonic approximation, and give the tightest bound that it can give.

## Result

The exact value is 0.015454740535815795004363218510500172693300644335570771754294555759693149872372… The proved lower and upper bounds agree to 415 decimal places. The bounds differ by 5.2e-415 of the upper one. The known value quoted above is only approximate. The proof may go beyond the method asked for, which alone could give a much weaker bound.

## The claim in Lean 4

```lean
import Mathlib

open MeasureTheory

abbrev Space := EuclideanSpace ℝ (Fin 2)

/-- The number of electrons. -/
abbrev electrons : ℕ := 3

/-- Planck's constant, in the trap's units. -/
noncomputable def hbar : ℝ := 0.005

/-- The potential energy of electrons at `x`. -/
noncomputable def potential {N : ℕ} (x : Fin N → Space) : ℝ :=
  ∑ i, ((∑ j ∈ Finset.Iio i, 1 / ‖x i - x j‖) + ‖x i‖ ^ 2 / 2)

noncomputable def kinetic {N : ℕ} (ψ : (Fin N → Space) → ℝ) (x : Fin N → Space) : ℝ :=
  ∑ i, ∑ k, fderiv ℝ ψ x (Pi.single i (EuclideanSpace.single k 1)) ^ 2 / 2

/-- `ψ` is a normalised state of `N` electrons, of which the first `up` have spin up. -/
def IsState (N up : ℕ) (ψ : (Fin N → Space) → ℝ) : Prop :=
  ContDiff ℝ (⊤ : ℕ∞) ψ ∧ HasCompactSupport ψ ∧
    (∀ i j : Fin N, i ≠ j → (i.val < up ↔ j.val < up) → ∀ x, ψ (x ∘ Equiv.swap i j) = -ψ x) ∧
    ∫ x, ψ x ^ 2 = 1

noncomputable def energy {N : ℕ} (ψ : (Fin N → Space) → ℝ) : ℝ :=
  ∫ x, (hbar ^ 2 * kinetic ψ x + potential x * ψ x ^ 2)

/-- Every state with parallel spins lies at least `bound` above the potential energy of some
arrangement of the electrons at distinct points. -/
def Claim (bound : ℝ) : Prop :=
  ∀ ψ, IsState electrons electrons ψ →
    ∃ x : Fin electrons → Space, Function.Injective x ∧ potential x + bound ≤ energy ψ
```

## Numerical facts

These assertions were checked in ball arithmetic. The proof assumes them, as the proposition `Facts` about exact real numbers, with their definitions in the namespace `Numerics`. A body of `...` stands for an array in the certificate.

```python
bits = 1472

# ---- 1. IMS localization: inside the cut-off, H is compared with exp(-S), the harmonic approximation and its corrections.
hnum = real(1)
hden = real(200)
h = hnum / hden
side = exp(log(3) / 3)
vmin = 3 / 2 * side ** 2
def wellN(i: Nat) -> Nat: ...
def wellR(i: Nat) -> Real: ...
def Sdata(i: Nat, j: Nat, k: Nat) -> Real: ...
order = wellN(0)      # the degree of S
steep = wellN(1)      # the local energy is level + tilt D + wall D^steep + rem / (r1 r2 r3)
level = vmin + wellR(0)
tilt = wellR(1)
wall = wellR(2)
radius = wellR(3)     # of the IMS cut-off
slope = wellR(4)      # of its logarithm
spare = wellR(5)
loss = wellR(6)       # the localization error
second = wellR(7)     # the level that is bounded from below
span = max(2 * order + 3, 2 * steep + 5) + 1

def S(i: Nat, j: Nat, k: Nat) -> Real:
    return Sdata(min(i, min(j, k)), max(i, max(j, k)), i + j + k) if i + j + k <= order else 0
def one(i: Nat, j: Nat, k: Nat) -> Real:
    return 1 if i + j + k == 0 else 0
@table(steep + 2, span, span, span)
def Dpow(e: Nat, i: Nat, j: Nat, k: Nat) -> Real:
    return one(i, j, k) if e == 0 else (0 if i < 2 else Dpow(e - 1, i - 2, j, k)) + (0 if j < 2 else Dpow(e - 1, i, j - 2, k)) + (0 if k < 2 else Dpow(e - 1, i, j, k - 2))
@table(span + 1, span + 1, span + 1)
def u0(i: Nat, j: Nat, k: Nat) -> Real:
    return (i + 1) * S(i + 1, j, k)
@table(span + 1, span + 1, span + 1)
def u1(i: Nat, j: Nat, k: Nat) -> Real:
    return (j + 1) * S(i, j + 1, k)
def u2(i: Nat, j: Nat, k: Nat) -> Real:
    return side * u0(i, j, k) + (0 if i == 0 else u0(i - 1, j, k))
def u3(i: Nat, j: Nat, k: Nat) -> Real:
    return side * u2(i, j, k) + (0 if j == 0 else u2(i, j - 1, k))
def u4(i: Nat, j: Nat, k: Nat) -> Real:
    return side * u3(i, j, k) + (0 if k == 0 else u3(i, j, k - 1))
def u5(i: Nat, j: Nat, k: Nat) -> Real:
    return u4(i, j, k) + u4(i, j, k)
def u6(i: Nat, j: Nat, k: Nat) -> Real:
    return side * u1(i, j, k) + (0 if k == 0 else u1(i, j, k - 1))
def u7(i: Nat, j: Nat, k: Nat) -> Real:
    return side * u6(i, j, k) + (0 if i == 0 else u6(i - 1, j, k))
def u8(i: Nat, j: Nat, k: Nat) -> Real:
    return side * u7(i, j, k) + (0 if i == 0 else u7(i - 1, j, k))
def u9(i: Nat, j: Nat, k: Nat) -> Real:
    return side * u6(i, j, k) + (0 if j == 0 else u6(i, j - 1, k))
def u10(i: Nat, j: Nat, k: Nat) -> Real:
    return side * u9(i, j, k) + (0 if j == 0 else u9(i, j - 1, k))
def u11(i: Nat, j: Nat, k: Nat) -> Real:
    return u8(i, j, k) + u10(i, j, k)
def u12(i: Nat, j: Nat, k: Nat) -> Real:
    return u5(i, j, k) + u11(i, j, k)
def u13(i: Nat, j: Nat, k: Nat) -> Real:
    return side * u6(i, j, k) + (0 if k == 0 else u6(i, j, k - 1))
def u14(i: Nat, j: Nat, k: Nat) -> Real:
    return side * u13(i, j, k) + (0 if k == 0 else u13(i, j, k - 1))
@table(span, span, span)
def u15(i: Nat, j: Nat, k: Nat) -> Real:
    return u12(i, j, k) - u14(i, j, k)
def u16(i: Nat, j: Nat, k: Nat) -> Real:
    return (j + 1) * u0(i, j + 1, k)
def u17(i: Nat, j: Nat, k: Nat) -> Real:
    return (i + 1) * u0(i + 1, j, k)
def u18(i: Nat, j: Nat, k: Nat) -> Real:
    return side * u17(i, j, k) + (0 if i == 0 else u17(i - 1, j, k))
def u19(i: Nat, j: Nat, k: Nat) -> Real:
    return side * u18(i, j, k) + (0 if j == 0 else u18(i, j - 1, k))
def u20(i: Nat, j: Nat, k: Nat) -> Real:
    return side * u19(i, j, k) + (0 if k == 0 else u19(i, j, k - 1))
def u21(i: Nat, j: Nat, k: Nat) -> Real:
    return u20(i, j, k) + u20(i, j, k)
def u22(i: Nat, j: Nat, k: Nat) -> Real:
    return side * u16(i, j, k) + (0 if k == 0 else u16(i, j, k - 1))
def u23(i: Nat, j: Nat, k: Nat) -> Real:
    return side * u22(i, j, k) + (0 if i == 0 else u22(i - 1, j, k))
def u24(i: Nat, j: Nat, k: Nat) -> Real:
    return side * u23(i, j, k) + (0 if i == 0 else u23(i - 1, j, k))
def u25(i: Nat, j: Nat, k: Nat) -> Real:
    return side * u22(i, j, k) + (0 if j == 0 else u22(i, j - 1, k))
def u26(i: Nat, j: Nat, k: Nat) -> Real:
    return side * u25(i, j, k) + (0 if j == 0 else u25(i, j - 1, k))
def u27(i: Nat, j: Nat, k: Nat) -> Real:
    return u24(i, j, k) + u26(i, j, k)
def u28(i: Nat, j: Nat, k: Nat) -> Real:
    return u21(i, j, k) + u27(i, j, k)
def u29(i: Nat, j: Nat, k: Nat) -> Real:
    return side * u22(i, j, k) + (0 if k == 0 else u22(i, j, k - 1))
def u30(i: Nat, j: Nat, k: Nat) -> Real:
    return side * u29(i, j, k) + (0 if k == 0 else u29(i, j, k - 1))
def u31(i: Nat, j: Nat, k: Nat) -> Real:
    return u28(i, j, k) - u30(i, j, k)
def u32(i: Nat, j: Nat, k: Nat) -> Real:
    return side * u0(i, j, k) + (0 if j == 0 else u0(i, j - 1, k))
def u33(i: Nat, j: Nat, k: Nat) -> Real:
    return side * u32(i, j, k) + (0 if k == 0 else u32(i, j, k - 1))
def u34(i: Nat, j: Nat, k: Nat) -> Real:
    return u33(i, j, k) + u33(i, j, k)
def u35(i: Nat, j: Nat, k: Nat) -> Real:
    return u31(i, j, k) + u34(i, j, k)
@table(span + 1, span + 1, span + 1)
def u36(i: Nat, j: Nat, k: Nat) -> Real:
    return (k + 1) * S(i, j, k + 1)
def u37(i: Nat, j: Nat, k: Nat) -> Real:
    return side * u1(i, j, k) + (0 if i == 0 else u1(i - 1, j, k))
def u38(i: Nat, j: Nat, k: Nat) -> Real:
    return side * u37(i, j, k) + (0 if j == 0 else u37(i, j - 1, k))
def u39(i: Nat, j: Nat, k: Nat) -> Real:
    return side * u38(i, j, k) + (0 if k == 0 else u38(i, j, k - 1))
def u40(i: Nat, j: Nat, k: Nat) -> Real:
    return u39(i, j, k) + u39(i, j, k)
def u41(i: Nat, j: Nat, k: Nat) -> Real:
    return side * u36(i, j, k) + (0 if i == 0 else u36(i - 1, j, k))
def u42(i: Nat, j: Nat, k: Nat) -> Real:
    return side * u41(i, j, k) + (0 if j == 0 else u41(i, j - 1, k))
def u43(i: Nat, j: Nat, k: Nat) -> Real:
    return side * u42(i, j, k) + (0 if j == 0 else u42(i, j - 1, k))
def u44(i: Nat, j: Nat, k: Nat) -> Real:
    return side * u41(i, j, k) + (0 if k == 0 else u41(i, j, k - 1))
def u45(i: Nat, j: Nat, k: Nat) -> Real:
    return side * u44(i, j, k) + (0 if k == 0 else u44(i, j, k - 1))
def u46(i: Nat, j: Nat, k: Nat) -> Real:
    return u43(i, j, k) + u45(i, j, k)
def u47(i: Nat, j: Nat, k: Nat) -> Real:
    return u40(i, j, k) + u46(i, j, k)
def u48(i: Nat, j: Nat, k: Nat) -> Real:
    return side * u41(i, j, k) + (0 if i == 0 else u41(i - 1, j, k))
def u49(i: Nat, j: Nat, k: Nat) -> Real:
    return side * u48(i, j, k) + (0 if i == 0 else u48(i - 1, j, k))
@table(span, span, span)
def u50(i: Nat, j: Nat, k: Nat) -> Real:
    return u47(i, j, k) - u49(i, j, k)
def u51(i: Nat, j: Nat, k: Nat) -> Real:
    return (k + 1) * u1(i, j, k + 1)
# Left out here: 91 repetitive lines, which define u52, u53, u54, u55, u56, u57, u58, u59, u60, u61, u62, u63 and more.

def u97(i: Nat, j: Nat, k: Nat) -> Real:
    return side * one(i, j, k) + (0 if i == 0 else one(i - 1, j, k))
def u98(i: Nat, j: Nat, k: Nat) -> Real:
    return side * u97(i, j, k) + (0 if i == 0 else u97(i - 1, j, k))
def u99(i: Nat, j: Nat, k: Nat) -> Real:
    return side * one(i, j, k) + (0 if j == 0 else one(i, j - 1, k))
def u100(i: Nat, j: Nat, k: Nat) -> Real:
    return side * u99(i, j, k) + (0 if j == 0 else u99(i, j - 1, k))
def u101(i: Nat, j: Nat, k: Nat) -> Real:
    return side * one(i, j, k) + (0 if k == 0 else one(i, j, k - 1))
def u102(i: Nat, j: Nat, k: Nat) -> Real:
    return side * u101(i, j, k) + (0 if k == 0 else u101(i, j, k - 1))
def u103(i: Nat, j: Nat, k: Nat) -> Real:
    return side * u97(i, j, k) + (0 if j == 0 else u97(i, j - 1, k))
def u104(i: Nat, j: Nat, k: Nat) -> Real:
    return side * u99(i, j, k) + (0 if k == 0 else u99(i, j, k - 1))
def u105(i: Nat, j: Nat, k: Nat) -> Real:
    return side * u101(i, j, k) + (0 if i == 0 else u101(i - 1, j, k))
def trap(i: Nat, j: Nat, k: Nat) -> Real:
    return 1 / 6 * (u98(i, j, k) + u100(i, j, k) + u102(i, j, k)) - (level * one(i, j, k) + tilt * Dpow(1, i, j, k) + wall * Dpow(steep, i, j, k))
def u106(i: Nat, j: Nat, k: Nat) -> Real:
    return side * trap(i, j, k) + (0 if i == 0 else trap(i - 1, j, k))
def u107(i: Nat, j: Nat, k: Nat) -> Real:
    return side * u106(i, j, k) + (0 if j == 0 else u106(i, j - 1, k))
def u108(i: Nat, j: Nat, k: Nat) -> Real:
    return side * u107(i, j, k) + (0 if k == 0 else u107(i, j, k - 1))
@table(span, span, span)
def rem(i: Nat, j: Nat, k: Nat) -> Real:
    return (u108(i, j, k) + (u103(i, j, k) + u104(i, j, k) + u105(i, j, k))) + h ** 2 / 2 * ((u35(i, j, k) + u68(i, j, k) + u96(i, j, k)) - (sum(u0(p, q, r) * u15(i - p, j - q, k - r) for p in range(i + 1) for q in range(j + 1) for r in range(k + 1)) + sum(u1(p, q, r) * u50(i - p, j - q, k - r) for p in range(i + 1) for q in range(j + 1) for r in range(k + 1)) + sum(u36(p, q, r) * u78(i - p, j - q, k - r) for p in range(i + 1) for q in range(j + 1) for r in range(k + 1)))) if i + j + k < span else 0
# Bombieri's norm of each homogeneous part bounds the remainder by low + high D^steep.
def remnorm(n: Nat) -> Real:
    return sqrt(sum(rem(i, j, n - i - j) ** 2 / (choose(n, i) * choose(n - i, j)) for i in range(n + 1) for j in range(n - i + 1)))
low = sum(remnorm(n) * radius ** n if n < 2 * steep else 0 for n in range(span)) / (side - radius) ** 3
high = sum(0 if n < 2 * steep else remnorm(n) * radius ** (n - 2 * steep) for n in range(span)) / (side - radius) ** 3
assert 0 <= radius and radius < side and show(high) <= wall and 0 < slope and 0 < spare and 6 * second <= radius ** 2 and 6 * (spare + 6 * h ** 2 * slope ** 2) * (side + radius) <= 3 * side + radius and show(8 * spare / slope * exp(2 * slope * ((second + loss) / spare - radius ** 2) - 1)) <= loss

# ---- 2. Poincare's inequality on the ring D + mix |x1+x2+x3|^2 <= ring^2 leaves at most one level below `second`.
mix = wellR(8)
ring = wellR(9)
curve = wellR(10)
gauss = (1 - wellR(11)) / (6 * h)
def Srest(i: Nat, j: Nat, k: Nat) -> Real:
    return S(i, j, k) - curve * Dpow(1, i, j, k)
wobble = sum(sqrt(sum(Srest(i, j, n - i - j) ** 2 / (choose(n, i) * choose(n - i, j)) for i in range(n + 1) for j in range(n - i + 1))) * ring ** n for n in range(order + 2 + 1))
assert 0 < mix and 0 <= ring and ring ** 2 <= 0.024 and ring ** 2 <= mix and 0 <= tilt and 0 <= curve and 0 <= gauss and gauss <= curve * mix and tilt * mix + 6 * h ** 2 * gauss ** 2 <= 1 / 6 and vmin + second + loss + show(low) <= level + 6 * h ** 2 * gauss + tilt * ring ** 2 and tilt * ring ** 2 * exp(show(wobble)) ** 2 * 3793 <= h ** 2 / 2 * exp(-(curve * ring ** 2 + wobble)) ** 2

# ---- 3. The trial function is area * Gaussian * x^pa (1-x)^(pm+2) * polynomial(x, y, tau), with x = perimeter / (2 reach).
def trialN(i: Nat) -> Nat: ...
def degrees(i: Nat) -> Nat: ...
top = trialN(0)
nr = trialN(1)
pa = trialN(2)
pm = trialN(3)
reach = trialN(4) / 8
below = 0.015454740535815795004363218510500172693300644335570771754294555759693149872372398864902744208494233057734313268333336630336387636878377873586624209636843560383637981407605263121503900649658065962614307446533397406891148124542050893691288872919748947458089934026965537451816043141090552483956184721011516796216348673945268575140074527596880369389343156712813624870323666266799359384698518959132486796596660205042737878743
above = 0.015454740535815795004363218510500172693300644335570771754294555759693149872372398864902744208494233057734313268333336630336387636878377873586624209636843560383637981407605263121503900649658065962614307446533397406891148124542050893691288872919748947458089934026965537451816043141090552483956184721011516796216348673945268575140074527596880369389343156712813624870323666266799359384698518959132486796596660205042737886817
# The Hamiltonian is sparse in orthogonal polynomials. Common denominators keep almost all of this arithmetic exact.
def common(c: Nat, s: Nat, w: Nat) -> Real:
    return prod(real(max(1, c + s * e - 2 * s * w)) for e in range(4 * w + 1))
def multiple(c: Nat, s: Nat, w: Nat) -> Real:
    return prod(common(c, s, v + 1) for v in range(w))
# s times the coefficient of the N-th Jacobi polynomial for the weight y^(a+up-down) (1-y)^(b/2),
# in y^down times the n-th for the weight y^a (1-y)^(b/2).
def lower(s: Real, b: Nat, N: Nat, down: Nat, a: Nat, n: Nat) -> Real:
    return 0 if N < n or n + down < N else s if down == 0 else ((2 * n + 2 * a) * lower(s, b, N, down - 1, a - 1, n) + (2 * n + b + 2) * lower(s, b, N, down - 1, a - 1, n + 1)) / (4 * n + 2 * a + b + 2)
def walk(s: Real, b: Nat, N: Nat, up: Nat, down: Nat, a: Nat, n: Nat) -> Real:
    return 0 if N + up < n or n + down < N else lower(s, b, N, down, a, n) if up == 0 else ((2 * n + 2 * a + b + 2) * walk(s, b, N, up - 1, down, a + 1, n) + (2 * n) * walk(s, b, N, up - 1, down, a + 1, n - 1)) / (4 * n + 2 * a + b + 2)
# s times the coefficient of the shape polynomial (K, N) in the product of (k, n) with y - y^2 + y^(2+e) tau / 4.
def shape(s: Real, e: Nat, K: Nat, N: Nat, k: Nat, n: Nat) -> Real:
    return (walk(s, 1, N, 1, 1, 4 * k + 2, n) - walk(s, 1, N, 2, 2, 4 * k + 2, n) + (3 if k == 0 else 2) / 16 * walk(s, 1, N, e + 2, e + 2, 4 * k + 2, n) if K == k else 0) + (1 / 16 * walk(s, 1, N, e + 4, e, 4 * k + 2, n) if K == k + 1 else 0) + (1 / 16 * walk(s, 1, N, e, e + 4, 4 * k + 2, n) if K + 1 == k else 0)
@table(2 * top + 30, 4)
def scale(M: Nat, w: Nat) -> Real:
    return common(4 * M + 7, 2, w)
@table(top + 5)
def large(M: Nat) -> Real:
    return multiple(4 * M + 7, 2, 3)
@table(2, top // 2 + 4, top + 5, 3, 7)
def stencil(e: Nat, K: Nat, N: Nat, a: Nat, b: Nat) -> Real:
    k = K - 1 + a
    n = N + 2 * K - (e + 2) - 2 * k + b
    return shape(large(N + 2 * K), e, K, N, k, n) * (scale(n + 2 * k, 2) if e == 0 else scale(N + 2 * K, 3)) / large(N + 2 * K) if N + 2 * K < top + 5 else 0

# The coefficient of the i-th radial polynomial in x^e G and in x^(e+1) (1-x) G', where G is the j-th.
def xG(s: Real, i: Nat, j: Nat, e: Nat) -> Real:
    return walk(s, 4 * pm, i, e, e, 2 * pa + 4, j)
def xK(s: Real, i: Nat, j: Nat, e: Nat) -> Real:
    return j * (walk(s, 4 * pm, i, e, e + 1, 2 * pa + 4 + 1, j - 1) - xG(s, i, j, e + 1))
def xU(s: Real, i: Nat, j: Nat, e: Nat) -> Real:
    return xG(s, i, j, e) - 2 * xG(s, i, j, e + 1) + xG(s, i, j, e + 2)
# 6 hden^2 times the radial operators P, h^2, h^2 (D^2 + 2), h^2 (D - 1) / 2, P^4 / 3 and P^2.
def radial(s: Real, t: Nat, i: Nat, j: Nat) -> Real:
    return 6 * hden ** 2 * reach * xU(s, i, j, 1) if t == 0 else 6 * hnum ** 2 * xU(s, i, j, 0) if t == 1 else 6 * hnum ** 2 * (2 * xK(s, i, j, 0) - 5 * xK(s, i, j, 1) + (pa * pa + 6 * pa + 11) * xU(s, i, j, 0) - ((2 * pa + 7) * (pm + 2) + j * (j + 2 * pa + 2 * pm + 5)) * (xG(s, i, j, 1) - xG(s, i, j, 2)) + ((pm + 2) * (pm + 1)) * xG(s, i, j, 2)) if t == 2 else 3 * hnum ** 2 * (xK(s, i, j, 0) - xK(s, i, j, 1) + (pa + 2) * xU(s, i, j, 0) - (pm + 2) * (xG(s, i, j, 1) - xG(s, i, j, 2))) if t == 3 else 2 * hden ** 2 * reach ** 4 * xU(s, i, j, 4) if t == 4 else 6 * hden ** 2 * reach ** 2 * xU(s, i, j, 2)
def width(t: Nat) -> Nat:
    return 3 if t == 0 else 2 if t < 4 else 6 if t == 4 else 4
def rscale(i: Nat) -> Real:
    return common(2 * i + 2 * pa + 2 * pm + 5, 1, 6)
def rlarge(i: Nat) -> Real:
    return multiple(2 * i + 2 * pa + 2 * pm + 5, 1, 6)
@table(nr + 6, 6, 13)
def band(i: Nat, t: Nat, e: Nat) -> Real:
    return radial(rlarge(i), t, i, i - width(t) + e) * rscale(i) / rlarge(i)

def jnorm(b: Nat, a: Nat, n: Nat) -> Real:
    return (2 * a + b + 2) / (4 * n + 2 * a + b + 2) * (prod(real(4 * (j + 1) * (j + a + 1)) for j in range(n)) / prod(real((2 * j + b + 2) * (2 * j + 2 * a + b + 2)) for j in range(n)))
@table(top // 2 + 3)
def moment(k: Nat) -> Real:
    return prod((2 * j + 2) / (2 * j + 5) for j in range(4 * k + 2))
@table(top // 2 + 4, top + 5)
def weight(k: Nat, n: Nat) -> Real:
    return jnorm(1, 4 * k + 2, n) * moment(k) if n + 2 * k < top + 5 else 0
@table(top // 2 + 4, top + 5)
def weight1(k: Nat, n: Nat) -> Real:
    return weight(k, n) * scale(n + 2 * k, 2) / scale(n + 2 * k, 3)
@table(top // 2 + 4, top + 5)
def weight2(k: Nat, n: Nat) -> Real:
    return weight(k, n) / scale(n + 2 * k, 3) ** 2
@table(top + 5)
def eigen(M: Nat) -> Real:
    return M * (2 * M + 7) / 2
@table(nr + 20)
def deg(i: Nat) -> Nat:
    return min(top, degrees(i)) if i < nr else 0

# ---- 4. Unpacking the trial function's coefficients. The proof doesn't depend on anything in this section.
def words(i: Nat) -> Nat: ...
def steplow(i: Nat) -> Nat: ...
def stephigh(i: Nat) -> Nat: ...
def fixhigh(i: Nat) -> Nat: ...
def fixwords(i: Nat) -> Nat: ...
def rowshift(i: Nat) -> Nat: ...
def rowfree(i: Nat) -> Nat: ...
def height(M: Nat) -> Nat: ...
def exps(k: Nat, c: Nat) -> Nat: ...
def colshift(k: Nat, c: Nat) -> Nat: ...
def mostdata(i: Nat) -> Real: ...
def least(i: Nat) -> Real: ...
@table(2200)
def two(n: Nat) -> Real:
    return real(2) ** n
@table(2200)
def half(n: Nat) -> Real:
    return 1 / two(n)
def most(i: Nat) -> Real:
    return mostdata(i) / two(2 * 722)
@table(1526455)
def length(i: Nat) -> Nat:
    return (0 if i == 0 else length(i - 1)) + steplow(i) + 256 * stephigh(i) - 2176
@table(1526455)
def position(i: Nat) -> Nat:
    return 0 if i == 0 else position(i - 1) + length(i - 1)
def field(at: Nat, n: Nat) -> Nat:
    return (words(at // 32) + 4294967296 * words(at // 32 + 1)) // 2 ** (at % 32) % 2 ** n
def fixfield(at: Nat, n: Nat) -> Nat:
    return (fixwords(at // 32) + 4294967296 * fixwords(at // 32 + 1)) // 2 ** (at % 32) % 2 ** n
def digits(at: Nat, n: Nat) -> Real:
    return real(field(at, n)) if n <= 32 else digits(at + 32, n - 32) * two(32) + field(at, 32)
def stored(i: Nat) -> Real:
    return 0 if length(i) == 0 else (digits(position(i) + 1, length(i) - 1) + two(length(i) - 1)) * (real(1) - 2 * field(position(i), 1))

# Rounding to a whole number, by comparisons. It makes a number exact and short.
def search(x: Real, n: Nat, step: Nat, left: Nat) -> Nat:
    return n if left == 0 else search(x, n if x < real(n + step) else n + step, step // 2, left - 1)
def whole(x: Real, n: Nat) -> Real:
    lead = real(search(x * half(n - 62), 0, 2 ** (min(n, 62) - 1), min(n, 62))) * two(n - 62)
    return lead if n <= 62 else lead + whole(x - lead, n - 62)
def magnitude(x: Real, n: Nat, step: Nat, left: Nat) -> Nat:
    return n if left == 0 else magnitude(x, n if x < two(n + step) else n + step, step // 2, left - 1)
offset = 2049 / 4096
def rnd(x: Real) -> Real:
    n = magnitude(abs(x) + offset, 0, 1024, 11) + 1
    return whole(x + offset + two(n), n + 1) - two(n)
def fixed(x: Real, n: Nat) -> Real:
    return rnd(x * two(n)) * half(n)
def exponent(x: Real, n: Nat, step: Nat, left: Nat) -> Nat:
    return n if left == 0 else exponent(x, n if x < real(2) ** (n + step) else n + step, step // 2, left - 1)
def power2(x: Real) -> Real:
    return real(2) ** exponent(x * offset * two(2001), 0, 32768, 16) * half(2000)

# The symmetric polynomials of each degree M, by Lanczos's method. Each has a row, and a second index P.
def many(M: Nat) -> Nat:
    return M // 6 + (0 if M % 6 == 1 else 1)
@table(top + 1)
def row0(M: Nat) -> Nat:
    return 0 if M == 0 else row0(M - 1) + many(M - 1)
rows = row0(top)
@table(rows + 1)
def rowM(row: Nat) -> Nat:
    return sum(1 if row0(M + 1) <= row else 0 for M in range(top))
def rowP(row: Nat) -> Nat:
    return row - row0(rowM(row)) + (rowM(row) + 2) // 3
# The row of (M - 10, P - 10), or `rows` if there is none.
def find(M: Nat, P: Nat) -> Nat:
    return rows if M < 10 or P < 10 or top + 10 <= M or 3 * (P - 10) < M - 10 or M - 10 < 2 * (P - 10) else row0(M - 10) + P - 10 - (M - 8) // 3
def entry(e: Nat, M: Nat, K: Nat, m: Nat, a: Nat) -> Real:
    k = K - 1 + a
    return 0 if m < 2 * k else stencil(e, K, M - 2 * K, a, m - 2 * k - (M - (e + 2) - 2 * k))
# Entries 0, 1 and 2 are the previous vector's squared norm and its two Lanczos coefficients.
@table(rows + 1, top // 2 + 7)
def lanczos(row: Nat, c: Nat) -> Real:
    m = rowM(row - 1)
    M = rowM(row)
    K = c - 3
    e = 0 if M == 2 or M == 4 else 1
    return (1 if c == 0 or c == 3 else 0) if row == 0 else sum(weight(k, m - 2 * k) * lanczos(row - 1, k + 3) ** 2 for k in range(m // 2 + 1)) if c == 0 else sum(weight(k, m - 2 * k) * lanczos(row - 1, k + 3) * sum(entry(0, m, k, m, a) * lanczos(row - 1, k - 1 + a + 3) for a in range(3)) for k in range(m // 2 + 1)) / lanczos(row, 0) if c == 1 else lanczos(row, 0) / lanczos(row - 1, 0) if c == 2 else 0 if row == rows or M < 2 * K else sum(entry(e, M, K, M - e - 2, a) * lanczos(min(row - 1, row0(M - e - 2)), K - 1 + a + 3) for a in range(3)) if m < M else sum(entry(0, M, K, M, a) * lanczos(row - 1, K - 1 + a + 3) for a in range(3)) - lanczos(row, 1) * lanczos(row - 1, c) - (0 if row == row0(M) + 1 else lanczos(row, 2) * lanczos(row - 2, c))
@table(rows)
def normal(row: Nat) -> Real:
    return 1 / sqrt(lanczos(row + 1, 0))
@table(top, top // 2 + 1)
def grain(M: Nat, k: Nat) -> Real:
    return 1 if M < 2 * k else power2(half(722 + 2) / (scale(M, 2) * sqrt(weight(k, M - 2 * k))))
@table(rows, top // 2 + 1)
def symmetric(row: Nat, k: Nat) -> Real:
    M = rowM(row)
    return 0 if M < 2 * k else fixed(lanczos(row, k + 3) * normal(row) / (two(722) * scale(M, 2) * grain(M, k)), height(M) + 2)

# The matrices of e2, J and J (1 - e2) between them. They change M by at most 2, 3 and 5, and P by at most 1, 1 and 2.
@table(rows, 3, 3)
def e2up(row: Nat, d: Nat, s: Nat) -> Real:
    M = rowM(row)
    to = find(M + d + 10, rowP(row) + s + 9)
    return 0 if to == rows else (lanczos(row + 1, 1) if to == row else normal(min(row, to)) / normal(max(row, to)) if d == 0 else normal(row) * normal(to) * sum(weight(k, M + d - 2 * k) * lanczos(to, k + 3) * sum(entry(0, M + d, k, M, a) * lanczos(row, k - 1 + a + 3) for a in range(3)) for k in range((M + d) // 2 + 1))) / scale(M, 2)
@table(rows + 1, 5, 3)
def e2all(row: Nat, a: Nat, s: Nat) -> Real:
    to = find(rowM(row) + a + 8, rowP(row) + s + 9)
    return 0 if row == rows or to == rows else e2up(to, 2 - a, 2 - s) if a < 2 else e2up(row, a - 2, s)
@table(rows, 7, 3)
def Jall(row: Nat, a: Nat, s: Nat) -> Real:
    M = rowM(row)
    return ((0 if a == 0 or a == 6 else 4 * e2all(row, a - 1, s)) + sum(0 if a + 1 < b or b + 3 < a or s + 1 < t or t + 1 < s else e2all(row, b, t) * e2all(find(M + b + 8, rowP(row) + t + 9), a + 1 - b, s + 1 - t) * ((eigen(M) + eigen(M + a - 3)) / 2 - eigen(M + b - 2) - 4) for b in range(5) for t in range(3))) / 3
def Kall(row: Nat, a: Nat, s: Nat) -> Real:
    return (0 if a < 2 or 8 < a or s < 1 or 3 < s else Jall(row, a - 2, s - 1)) - sum(0 if a < b or b + 4 < a or s < t or t + 2 < s else Jall(row, b, t) * e2all(find(rowM(row) + b + 7, rowP(row) + t + 9), a - b, s - t) for b in range(7) for t in range(3))
def lag(t: Nat) -> Nat:
    return 3 if t == 0 else 0 if t == 3 else 2
def source(row: Nat) -> Nat:
    return find(rowM(row) + 5, rowP(row) + 8)
@table(rows)
def pivot(row: Nat) -> Real:
    return 0 if source(row) == rows else -1 / Kall(source(row), 10, 4)
# The equation at (M - 5, P - 2), solved for (M, P). Its terms have the factors J, Lambda e2, e2, 1 and J (1 - e2).
@table(rows, 5, 11, 5)
def solved(row: Nat, t: Nat, a: Nat, s: Nat) -> Real:
    eq = source(row)
    M = rowM(row) - 5
    return 0 if eq == rows or (t < 4 and (s == 0 or s == 4 or a + lag(t) < 5 or 5 + lag(t) < a)) or (t == 3 and s != 2) else fixed(pivot(row) * (Jall(eq, a - 2, s - 1) if t == 0 else e2all(eq, a - 3, s - 1) * eigen(M) if t == 1 else e2all(eq, a - 3, s - 1) if t == 2 else 1 if t == 3 else Kall(eq, a, s)), height(M + a - 5) + 24)

# The same radial operators, between orthonormal polynomials for the weight x^(2 pa + 5) (1-x)^(2 pm + 2).
def qa(n: Nat, a: Nat, b: Nat) -> Real:
    return n * (n + b) / ((2 * n + a + b) * (2 * n + a + b + 1))
def qb(n: Nat, a: Nat, b: Nat) -> Real:
    return (n + a + 1) * (n + a + b + 1) / ((2 * n + a + b + 1) * (2 * n + a + b + 2))
# x, 1 - x, K + x / 2 and K - x / 2, at (i, i + d - 1).
@table(4, nr + 8, 3)
def tridiagonal(t: Nat, i: Nat, d: Nat) -> Real:
    n = i + d // 2
    x = qa(i, 2 * pa + 5, 2 * pm + 2) + qb(i, 2 * pa + 5, 2 * pm + 2) if d == 1 else sqrt(qa(n, 2 * pa + 5, 2 * pm + 2) * qb(n - 1, 2 * pa + 5, 2 * pm + 2))
    return x if t == 0 else (1 if d == 1 else 0) - x if t == 1 else x * ((real(d) - 1) * (2 * n + 2 * pa + 2 * pm + 7) + 5 - 2 * t) / 2
# The products 1, u, u u, x u u, ..., x^4 u u, K - x / 2, u (K - x / 2) and (K + x / 2) (K - x / 2), with u = 1 - x.
@table(10, nr + 8, 15)
def products(t: Nat, i: Nat, d: Nat) -> Real:
    return (1 if d == 7 else 0) if t == 0 else sum(tridiagonal(1 if t < 3 or t == 8 else 0 if t < 7 else 3 if t == 7 else 2, i, e) * products(t - 1 - (6 if t == 7 else 1 if t == 9 else 0), min(nr + 7, i + e - 1), min(14, d + 1 - e)) for e in range(3))
@table(6, nr, 15)
def operator(t: Nat, i: Nat, d: Nat) -> Real:
    return -(vmin + below - h) * reach ** 2 * products(4, i, d) if t == 0 else reach * products(3, i, d) - h * h * (products(9, i, d) + 2 * products(2, i, d)) if t == 1 else h * h / 2 * products(8, i, d) if t == 2 else h * h / 2 * products(2, i, d) if t == 3 else reach * products(3, i, d) if t == 4 else reach ** 4 / 3 * products(6, i, d)
@table(3, nr, 2)
def lowering(t: Nat, i: Nat, e: Nat) -> Real:
    a = 2 * pa + 4 if t == 0 else 2 * pm + 2 - t
    b = 2 * pm + 2 if t == 0 else 2 * pa + 4
    return 1 / sqrt(qb(i, a, b)) if e == 0 else sqrt(qa(i + 1, a, b)) * (-1 if t == 0 else 1)

@table(243, nr)
def basis0(c: Nat, i: Nat) -> Real:
    return stored(c * nr + i) * half(exps(0, c) - 1)
@table(6, 243, nr)
def image0(t: Nat, c: Nat, i: Nat) -> Real:
    return sum(operator(t, i, d + 1) * basis0(c, i + d - 6) if 6 <= i + d and i + d < nr + 6 else 0 for d in range(13))
@table(6, 243, 243)
def triangle0(t: Nat, c: Nat, e: Nat) -> Real:
    return 0 if c < e else sum(basis0(c, i) * image0(t, e, i) for i in range(nr))
@table(4, 243, nr)
def lowered(t: Nat, c: Nat, e: Nat) -> Real:
    return basis0(c, nr - 1 - e) if t == 0 else lowering(t - 1, nr - 1 - e, 0) * (lowered(t - 1, c, e) + (0 if e == 0 else lowering(t - 1, nr - 1 - e, 1) * lowered(t, c, e - 1)))
@table(nr, 2)
def rgrain(i: Nat, e: Nat) -> Real:
    size = 1 / sqrt(jnorm(4 * pm, 2 * pa + 4, i))
    return power2(size) if e == 0 else size / power2(size)
@table(nr, 243)
def full0(i: Nat, c: Nat) -> Real:
    return lowered(3, c, nr - 1 - i) * rgrain(i, 1)
@table(6, 243, 243)
def matrix0(t: Nat, c: Nat, e: Nat) -> Real:
    return triangle0(t, c, e) if e <= c else -triangle0(t, e, c) if t == 2 else triangle0(t, e, c)
@table(243, 243)
def inverse0(c: Nat, e: Nat) -> Real:
    return 0 if c < e else (1 if c == 0 or c == e else -sum(triangle0(5, c, c - 1 - (49 * u + 7 * v + i)) * inverse0(c - 1 - (49 * u + 7 * v + i), e) for u in range((c - e + 48) // 49) for v in range(7) for i in range(min(7, c - e - 49 * u - 7 * v)))) / triangle0(5, c, c)
@table(5, 200, 246)
def reduced0(t: Nat, c: Nat, e: Nat) -> Real:
    return fixed(sum(inverse0(c, i) * matrix0(t, i, e) for i in range(c + 1)), exps(0, e) + (52 if t == 2 or t == 3 else 36)) if e < 243 else 0
# The radial matrices that go with J and Lambda e2, and then, for each degree, with e2 and 1.
@table(2 * (191 - 0 + 11), 200, 246)
def merged0(n: Nat, c: Nat, e: Nat) -> Real:
    M = 0 + n // 2 - 11
    return reduced0(0, c, e) if n == 0 else reduced0(2, c, e) - reduced0(3, c, e) if n == 1 else reduced0(1, c, e) - eigen(M) * (reduced0(2, c, e) + reduced0(3, c, e)) if n % 2 == 0 else reduced0(4, c, e) + (2 * eigen(M) + 6) * reduced0(3, c, e)
@table(10, 191 // 6 + 1, 243)
def seed0(m: Nat, j: Nat, c: Nat) -> Real:
    M = 0 + m - 10
    return 0 if j < many(M) else 0
@table(243 + 1)
def colsum0(c: Nat) -> Nat:
    return sum(colshift(0, e) for e in range(c))
# How many corrections, low bits of corrections, and stored coefficients come before a row of this block.
@table(row0(191) - row0(0) + 1, 3)
def before0(n: Nat, e: Nat) -> Nat:
    row = row0(0) + n - 1
    return (0 if e == 0 else 0 if e == 1 else 586726) if n == 0 else before0(n - 1, e) + (0 if 0 < rowfree(row) else 200 if e == 0 else 200 * rowshift(row) + colsum0(243) if e == 1 else 243 - 200)
def fix0(row: Nat, c: Nat) -> Real:
    n = row - row0(0)
    w = rowshift(row) + colshift(0, c)
    return (real(15 * (fixhigh(before0(n, 0) + c) * 2 ** w + fixfield(before0(n, 1) + c * rowshift(row) + colsum0(c), w))) - 1920 * 2 ** w) * half(4)
@table(10, 5, 243, 191 // 6 + 1)
def seeded0(m: Nat, t: Nat, c: Nat, j: Nat) -> Real:
    return seed0(m, j, c) if t == 0 or 200 <= c or many(0) + 1 < j else sum(merged0(t - 1 + (0 if t < 3 else 2 * m), c, e) * seed0(m, j, e) for e in range(243))
# Entry 0 is the coefficient, and 1 to 4 are its images under the radial operators. Short loops keep this on one core.
@table(191 - 0 + 10, 5, 246, 191 // 6 + 5)
def march0(m: Nat, t: Nat, c: Nat, j: Nat) -> Real:
    M = 0 + m - 10
    row = row0(M) + j
    P = j + (M + 2) // 3
    which = t - 1 + (0 if t < 3 else 2 * m)
    return 0 if many(M) <= j or 243 <= c else seeded0(m, t, c, j) if m < 10 else (0 if 200 <= c or 191 <= M + (2 if t == 1 else 5 if t == 4 else 3) else sum(merged0(which, c, 42 * u + 6 * v + 0) * march0(m, 0, 42 * u + 6 * v + 0, j) + merged0(which, c, 42 * u + 6 * v + 1) * march0(m, 0, 42 * u + 6 * v + 1, j) + merged0(which, c, 42 * u + 6 * v + 2) * march0(m, 0, 42 * u + 6 * v + 2, j) + merged0(which, c, 42 * u + 6 * v + 3) * march0(m, 0, 42 * u + 6 * v + 3, j) + merged0(which, c, 42 * u + 6 * v + 4) * march0(m, 0, 42 * u + 6 * v + 4, j) + merged0(which, c, 42 * u + 6 * v + 5) * march0(m, 0, 42 * u + 6 * v + 5, j) for u in range(6) for v in range(min(7, 246 // 6 - 7 * u)))) if 0 < t else stored(rowfree(row) + c) if 0 < rowfree(row) else stored(before0(row - row0(0), 2) + c - 200) if 200 <= c else rnd(sum(solved(row, u, 5 - lag(u) + a, s + 1) * march0(m - 1 - (4 + lag(u) - a), u + 1, c, P + s - 3 - (M + a - 3 - lag(u)) // 3) for u in range(4) for s in range(3) for a in range(2 * lag(u) + 1)) + sum(solved(row, 4, a, s) * march0(m - 1 - (9 - a), 0, c, P + s - 4 - (M + a - 8) // 3) + solved(row, 4, a + 5, s) * march0(m - 1 - (4 - a), 0, c, P + s - 4 - (M + a - 3) // 3) for a in range(5) for s in range(5)) + (0 if j == 0 else sum(solved(row, 4, 10, 3 - s) * march0(m, t, c, j - 1 - s) for s in range(4))) + fix0(row, c))
@table(191 - 0, 243, 191 // 6 + 1)
def column0(m: Nat, c: Nat, j: Nat) -> Real:
    return march0(m + 10, 0, c, j)
@table(191 - 0, 191 // 2 + 1, 243)
def shapes0(m: Nat, k: Nat, c: Nat) -> Real:
    M = 0 + m
    return 0 if M < 2 * k else rnd(sum(symmetric(row0(M) + j, k) * column0(m, c, j) for j in range(many(M)))) * grain(M, k)
@table(1317, 243)
def radials0(i: Nat, c: Nat) -> Real:
    return fixed(full0(i, c), exps(0, c) + 1) * rgrain(i, 0)
@table(1317, 243 + 1)
def needed0(i: Nat, c: Nat) -> Nat:
    return 0 if c == 0 else needed0(i, c - 1) if radials0(i, c - 1) == 0 else c

@table(208, 243)
def basis1(c: Nat, i: Nat) -> Real:
    return stored(358668 + c * 243 + i) * half(exps(1, c) - 1)
@table(6, 208, 243)
def image1(t: Nat, c: Nat, i: Nat) -> Real:
    return sum(matrix0(t, i, e) * basis1(c, e) for e in range(243))
@table(6, 208, 208)
def triangle1(t: Nat, c: Nat, e: Nat) -> Real:
    return 0 if c < e else sum(basis1(c, i) * image1(t, e, i) for i in range(243))
@table(487, 208)
def full1(i: Nat, c: Nat) -> Real:
    return sum(basis1(c, e) * full0(i, e) for e in range(243))
@table(6, 208, 208)
def matrix1(t: Nat, c: Nat, e: Nat) -> Real:
    return triangle1(t, c, e) if e <= c else -triangle1(t, e, c) if t == 2 else triangle1(t, e, c)
@table(208, 208)
def inverse1(c: Nat, e: Nat) -> Real:
    return 0 if c < e else (1 if c == 0 or c == e else -sum(triangle1(5, c, c - 1 - (49 * u + 7 * v + i)) * inverse1(c - 1 - (49 * u + 7 * v + i), e) for u in range((c - e + 48) // 49) for v in range(7) for i in range(min(7, c - e - 49 * u - 7 * v)))) / triangle1(5, c, c)
@table(208, 243)
def convert1(c: Nat, e: Nat) -> Real:
    return fixed(sum(inverse1(c, i) * image1(5, i, e) for i in range(c + 1)), min(exps(0, e), height(191 - 10)) + 45)
@table(5, 172, 210)
def reduced1(t: Nat, c: Nat, e: Nat) -> Real:
    return fixed(sum(inverse1(c, i) * matrix1(t, i, e) for i in range(c + 1)), exps(1, e) + (52 if t == 2 or t == 3 else 36)) if e < 208 else 0
# The radial matrices that go with J and Lambda e2, and then, for each degree, with e2 and 1.
@table(2 * (259 - 191 + 11), 172, 210)
def merged1(n: Nat, c: Nat, e: Nat) -> Real:
    M = 191 + n // 2 - 11
    return reduced1(0, c, e) if n == 0 else reduced1(2, c, e) - reduced1(3, c, e) if n == 1 else reduced1(1, c, e) - eigen(M) * (reduced1(2, c, e) + reduced1(3, c, e)) if n % 2 == 0 else reduced1(4, c, e) + (2 * eigen(M) + 6) * reduced1(3, c, e)
@table(10, 259 // 6 + 1, 208)
def seed1(m: Nat, j: Nat, c: Nat) -> Real:
    M = 191 + m - 10
    return rnd(sum(convert1(c, e) * march0(M + 10 - 0, 0, e, j) for e in range(243))) if j < many(M) else 0
# Left out here: 667 repetitive lines, which define colsum1, before1, fix1, seeded1, march1, column1, shapes1, radials1, needed1, basis2, image2, triangle2 and more.

# Sixteen radial indices are stored together.
@table(nr // 16 + 2)
def begin(g: Nat) -> Nat:
    return 0 if g == 0 else begin(g - 1) + (deg(16 * (g - 1)) + 1) ** 2 // 4
def place(i: Nat, k: Nat, n: Nat) -> Nat:
    return 16 * (begin(i // 16) + k * (deg(i // 16 * 16) + 1 - k) + n) + i % 16
def slice_of(at: Nat, i: Nat, step: Nat, left: Nat) -> Nat:
    return i if left == 0 else slice_of(at, i if nr <= i + step or at < place(i + step, 0, 0) else i + step, step // 2, left - 1)
def line_of(at: Nat, i: Nat, k: Nat, step: Nat, left: Nat) -> Nat:
    return k if left == 0 else line_of(at, i, k if deg(i) <= 2 * (k + step) or at < place(i, k + step, 0) else k + step, step // 2, left - 1)
@table(16 * begin(nr // 16 + 1))
def coef(at: Nat) -> Real:
    i = slice_of(at, 0, 2048, 8) + at % 16
    k = line_of(at, i // 16 * 16, 0, 1024, 11)
    M = (at - place(i, k, 0)) // 16 + 2 * k
    return 0 if deg(i) <= M else sum(shapes0(M - 0, k, c) * radials0(i, c) for c in range(needed0(i, 243))) if M < 191 else sum(shapes1(M - 191, k, c) * radials1(i, c) for c in range(needed1(i, 208))) if M < 259 else sum(shapes2(M - 259, k, c) * radials2(i, c) for c in range(needed2(i, 183))) if M < 319 else sum(shapes3(M - 319, k, c) * radials3(i, c) for c in range(needed3(i, 157))) if M < 374 else sum(shapes4(M - 374, k, c) * radials4(i, c) for c in range(needed4(i, 134))) if M < 426 else sum(shapes5(M - 426, k, c) * radials5(i, c) for c in range(needed5(i, 113))) if M < 476 else sum(shapes6(M - 476, k, c) * radials6(i, c) for c in range(needed6(i, 93))) if M < 525 else sum(shapes7(M - 525, k, c) * radials7(i, c) for c in range(needed7(i, 75))) if M < 572 else sum(shapes8(M - 572, k, c) * radials8(i, c) for c in range(needed8(i, 58))) if M < 618 else sum(shapes9(M - 618, k, c) * radials9(i, c) for c in range(needed9(i, 40))) if M < 663 else sum(shapes10(M - 663, k, c) * radials10(i, c) for c in range(needed10(i, 21))) if M < 691 else 0

# ---- 5. One radial index's share of <phi, (H - E) phi>. It is 1 unless its shares of the residual's norm and of phi's obey their bounds.
energy0 = vmin + below - h
@table(nr + 6)
def share(i: Nat) -> Real:
    d = deg(i - 6) + 5
    @table(d // 2 + 3, d + 7, 6)
    def p(k: Nat, n: Nat, t: Nat) -> Real:
        return sum(band(i, t, e) * coef(place(i - width(t) + e, k, n)) if n + 2 * k < deg(i - width(t) + e) else 0 for e in range(2 * width(t) + 1)) if n + 2 * k < d else 0
    def times_e2(k: Nat, n: Nat, t: Nat) -> Real:
        return sum(stencil(0, k, n, a, b) * p(k - 1 + a, n + 2 * k - 2 - 2 * (k - 1 + a) + b, t) for a in range(3) for b in range(5))
    @table(d // 2 + 3, d + 7, 3)
    def q(k: Nat, n: Nat, t: Nat) -> Real:
        M = n + 2 * k
        return (p(k, n, 0) - p(k, n, 2) - eigen(M) * (p(k, n, 3) + p(k, n, 1)) if t == 0 else scale(M, 2) * p(k, n, 5) if t == 1 else scale(M, 2) * p(k, n, 4) - times_e2(k, n, 4)) if M < d else 0
    def times(e: Nat, k: Nat, n: Nat, t: Nat) -> Real:
        return sum(stencil(e, k, n, a, b) * q(k - 1 + a, n + 2 * k - (e + 2) - 2 * (k - 1 + a) + b, t) for a in range(3) for b in range(2 * (e + 2) + 1))
    @table(d // 2 + 1, d)
    def mass(k: Nat, n: Nat) -> Real:
        return times(1, k, n, 1) if n + 2 * k < d else 0
    @table(d // 2 + 1, d)
    def res(k: Nat, n: Nat) -> Real:
        M = n + 2 * k
        return scale(M, 3) * (scale(M, 2) * (p(k, n, 0) + (eigen(M) + 3) * p(k, n, 1)) + times(0, k, n, 0) + eigen(M) * times_e2(k, n, 3)) + times(1, k, n, 2) - energy0 * mass(k, n) if M < d else 0
    @table(d // 2 + 1, d)
    def dual(k: Nat, n: Nat) -> Real:
        return weight1(k, n) * p(k, n, 0)
    unit = jnorm(4 * pm, 2 * pa + 4, i) / (6 * hden ** 2 * rscale(i)) ** 2
    s1 = unit * sum(dual(k, n) * res(k, n) for k in range(d) for n in range(d - 2 * k))
    s2 = unit * sum(weight2(k, n) * (res(k, n) * res(k, n)) for k in range(d) for n in range(d - 2 * k))
    s3 = unit * sum(dual(k, n) * mass(k, n) for k in range(d) for n in range(d - 2 * k))
    return s1 if s2 <= most(i) and least(i) <= s3 else 1
total = sum(share(i) for i in range(nr + 6))
assert 0 < reach and 2 <= pa and 2 <= pm and all(deg(i + 1) <= deg(i) for i in range(nr)) and all(share(i) < 1 for i in range(nr + 6)) and 0 < below and below < above and above <= second and show((vmin + second) / (second - below) * sum(most(i) for i in range(nr + 6))) < show(total) and total < (above - below) * show(sum(least(i) for i in range(nr + 6)))
```

The certificate's arrays, by value or by size: words: 3447251; steplow: 1526455; stephigh: 1526455; fixhigh: 3418811; fixwords: 966220; rowshift: 40021; rowfree: 40021; height: 712; degrees: 1416; exps: 11 × 243; colshift: 11 × 243; wellN = [26, 11]; wellR: 12; Sdata: 27 × 27 × 27; trialN = [691, 1317, 386, 569, 47]; mostdata: 1323; least: 1323.

The calls to `show` printed:

```text
[14.72133724537046007644166 +/- 1.07e-24]
[5.224145237474608977604466e-14 +/- 1.24e-39]
[1.143358634057311262083649e-15 +/- 3.68e-40]
[0.5162635593307154605272372 +/- 3.79e-27]
[2.619216212080232728898563e-416 +/- 9.39e-441]
[2.616576392098789127479611e-416 +/- 1.23e-441]
[3.247649434100073340739544 +/- 3.25e-25]
```

## Proof

Comments that start with `-->` or `/->` are Lean's own output: what is new in the first goal and its hypotheses before the next tactic, apart from very long entries. In them, … is a subterm that hasn't changed since that goal or hypothesis was last shown.

```lean
set_option maxHeartbeats 2000000
/-! ## Calculus on configuration space -/
noncomputable section
open MeasureTheory Filter Topology Set
namespace W
variable {N : ℕ}

abbrev Conf (N : ℕ) := Fin N → Space
abbrev Dir (N : ℕ) := Fin N × Fin 2
def ee (e : Dir N) : Conf N := Pi.single e.1 (EuclideanSpace.single e.2 1)
def grad (f : Conf N → ℝ) (x : Conf N) : Dir N → ℝ := fun e => fderiv ℝ f x (ee e)
def Gam (f g : Conf N → ℝ) (x : Conf N) : ℝ := grad f x ⬝ᵥ grad g x
def Lap (f : Conf N → ℝ) (x : Conf N) : ℝ := ∑ e, grad (fun y => grad f y e) x e

variable {f g h φ χ : Conf N → ℝ} {x : Conf N}

lemma dot_nonneg (v : Dir N → ℝ) : 0 ≤ v ⬝ᵥ v := Finset.sum_nonneg fun _ _ => mul_self_nonneg _
lemma Gam_nonneg (f : Conf N → ℝ) (x) : 0 ≤ Gam f f x := dot_nonneg _

lemma grad_const (c : ℝ) : grad (fun _ => c) x = 0 := by ext e; /-> e : Dir N  ⊢ grad (fun x => c) x e = 0 e -/ simp [grad]
lemma grad_add (hf : DifferentiableAt ℝ f x) (hg : DifferentiableAt ℝ g x) :
    grad (fun y => f y + g y) x = grad f x + grad g x := by
  ext e; /-> e : Dir N  ⊢ grad (fun y => f y + g y) x e = (grad f x + grad g x) e -/ simp [grad, fderiv_fun_add hf hg]
lemma grad_mul (hf : DifferentiableAt ℝ f x) (hg : DifferentiableAt ℝ g x) :
    grad (fun y => f y * g y) x = f x • grad g x + g x • grad f x := by
  ext e; /-> e : Dir N  ⊢ grad (fun y => f y * g y) x e = (f x • grad g x + g x • grad f x) e -/ simp [grad, fderiv_fun_mul hf hg]
lemma grad_comp {u : ℝ → ℝ} {u' : ℝ} (hu : HasDerivAt u u' (f x)) (hf : DifferentiableAt ℝ f x) :
    grad (fun y => u (f y)) x = u' • grad f x := by
  ext e
  --> e : Dir N  ⊢ grad (fun y => u (f y)) x e = (u' • grad f x) e
  have := (hu.comp_hasFDerivAt x hf.hasFDerivAt).fderiv
  --> this : fderiv ℝ (u ∘ f) x = u' • fderiv ℝ f x
  simp only [Function.comp_def] at this
  --> this : fderiv ℝ (fun x => u (f x)) x = u' • fderiv ℝ f x
  simp [grad, this]
lemma grad_congr (h : f =ᶠ[𝓝 x] g) : grad f x = grad g x := by ext e; /-> e : Dir N  ⊢ grad f x e = grad g x e -/ simp [grad, h.fderiv_eq]
lemma grad_zero (h : x ∉ tsupport f) : grad f x = 0 := by
  ext e; /-> e : Dir N  ⊢ grad f x e = 0 e -/ simp [grad, fderiv_of_notMem_tsupport ℝ h]
lemma grad_cont (hf : ContDiffAt ℝ 1 f x) (e) : ContinuousAt (fun y => grad f y e) x :=
  ((hf.fderiv_right (m := 0) (by norm_num)).clm_apply contDiffAt_const).continuousAt
lemma grad_c1 (hf : ContDiffAt ℝ 2 f x) (e) : ContDiffAt ℝ 1 (fun y => grad f y e) x :=
  (hf.fderiv_right (m := 1) (by norm_num)).clm_apply contDiffAt_const
lemma Gam_cont (hf : ContDiffAt ℝ 1 f x) (hg : ContDiffAt ℝ 1 g x) : ContinuousAt (Gam f g) x :=
  tendsto_finsetSum _ fun e _ => (grad_cont hf e).mul (grad_cont hg e)
lemma Lap_cont (hf : ContDiffAt ℝ 2 f x) : ContinuousAt (Lap f) x :=
  tendsto_finsetSum _ fun e _ => grad_cont (grad_c1 hf e) e
lemma d1 (hf : ContDiffAt ℝ 1 f x) : DifferentiableAt ℝ f x := hf.differentiableAt (by norm_num)
lemma c21 (hf : ContDiffAt ℝ 2 f x) : ContDiffAt ℝ 1 f x := hf.of_le (by norm_num)

/-- `f` is twice differentiable at `x`, with gradient `v` and Laplacian `L`. -/
structure Jet (f : Conf N → ℝ) (x : Conf N) (v : Dir N → ℝ) (L : ℝ) : Prop where
  c2 : ContDiffAt ℝ 2 f x
  gr : grad f x = v
  lap : Lap f x = L

variable {v w : Dir N → ℝ} {L M : ℝ}
lemma Jet.d (hf : Jet f x v L) : DifferentiableAt ℝ f x := d1 (c21 hf.c2)
lemma Jet.ev (hf : Jet f x v L) : ∀ᶠ y in 𝓝 x, DifferentiableAt ℝ f y :=
  (hf.c2.eventually (by simp)).mono fun _ h => d1 (c21 h)
lemma Jet.conv (hf : Jet f x v L) (h0 : ∀ y, f y = g y) (h1 : v = w) (h2 : L = M) : Jet g x w M := by
  rwa [← funext h0, ← h1, ← h2]
lemma Jet.const (x : Conf N) (c : ℝ) : Jet (fun _ => c) x 0 0 :=
  ⟨contDiffAt_const, grad_const c, by simp [Lap, grad_const]⟩
lemma Jet.add (hf : Jet f x v L) (hg : Jet g x w M) : Jet (fun y => f y + g y) x (v + w) (L + M) := by
  refine ⟨hf.c2.add hg.c2, by rw [grad_add hf.d hg.d, hf.gr, hg.gr], ?_⟩
  --> ⊢ Lap (fun y => f y + g y) x = L + M
  rw [← hf.lap, ← hg.lap, Lap, Lap, Lap, ← Finset.sum_add_distrib]
  --> ⊢ ∑ e, grad (fun y => grad (fun y => f y + g y) y e) x e = ∑ x_1, (grad (fun y => grad f y x_1) x x_1 + grad (fun y => grad g y x_1) x x_1)
  refine Finset.sum_congr rfl fun e _ => ?_
  --> e : Dir N;  x✝ : e ∈ Finset.univ
  --> ⊢ … = grad (fun y => grad f y e) x e + grad (fun y => grad g y e) x e
  rw [grad_congr (g := fun y => grad f y e + grad g y e),
    grad_add (d1 (grad_c1 hf.c2 e)) (d1 (grad_c1 hg.c2 e))]; /-> ⊢ (grad (fun y => grad f y e) x + grad (fun y => grad g y e) x) e = … -/ rfl
  --> ⊢ (fun y => grad (fun y => f y + g y) y e) =ᶠ[𝓝 x] fun y => grad f y e + grad g y e
  filter_upwards [hf.ev, hg.ev] with y a b; rw [grad_add a b]; /-> y : Conf N;  a : DifferentiableAt ℝ f y;  b : DifferentiableAt ℝ g y  ⊢ (grad f y + grad g y) e = grad f y e + grad g y e -/ rfl
lemma Jet.mul (hf : Jet f x v L) (hg : Jet g x w M) :
    Jet (fun y => f y * g y) x (f x • w + g x • v) (f x * M + g x * L + 2 * (v ⬝ᵥ w)) := by
  refine ⟨hf.c2.mul hg.c2, by rw [grad_mul hf.d hg.d, hf.gr, hg.gr], ?_⟩
  --> ⊢ Lap (fun y => f y * g y) x = f x * M + g x * L + 2 * v ⬝ᵥ w
  rw [← hf.lap, ← hg.lap]
  --> ⊢ Lap (fun y => f y * g y) x = f x * Lap g x + g x * Lap f x + 2 * v ⬝ᵥ w
  simp only [Lap, dotProduct, Finset.mul_sum, ← Finset.sum_add_distrib]
  --> ⊢ ∑ e, grad (fun y => grad (fun y => f y * g y) y e) x e = ∑ x_1, (f x * grad (fun y => grad g y x_1) x x_1 + g x * grad (fun y => grad f y x_1) x x_1 + 2 * (v x_1 * w x_1))
  refine Finset.sum_congr rfl fun e _ => ?_
  --> e : Dir N;  x✝ : e ∈ Finset.univ
  --> ⊢ … = f x * grad (fun y => grad g y e) x e + g x * grad (fun y => grad f y e) x e + 2 * (v e * w e)
  have a := d1 (grad_c1 hf.c2 e); have b := d1 (grad_c1 hg.c2 e)
  --> a : DifferentiableAt ℝ (fun y => grad f y e) x;  b : DifferentiableAt ℝ (fun y => grad g y e) x
  rw [grad_congr (g := fun y => f y * grad g y e + g y * grad f y e),
    grad_add (hf.d.fun_mul b) (hg.d.fun_mul a), grad_mul hf.d b, grad_mul hg.d a, hf.gr, hg.gr]
  --> ⊢ (f x • grad (fun y => grad g y e) x + w e • v + (g x • grad (fun y => grad f y e) x + v e • w)) e = …
  · simp; /-> ⊢ … + w e * v e + (… + v e * w e) = f x * grad (fun y => grad g y e) x e + g x * grad (fun y => grad f y e) x e + 2 * (v e * w e) -/ ring
  --> ⊢ (fun y => grad (fun y => f y * g y) y e) =ᶠ[𝓝 x] fun y => f y * grad g y e + g y * grad f y e
  filter_upwards [hf.ev, hg.ev] with y a b; rw [grad_mul a b]; /-> y : Conf N;  a : DifferentiableAt ℝ f y;  b : DifferentiableAt ℝ g y  ⊢ (f y • grad g y + g y • grad f y) e = f y * grad g y e + g y * grad f y e -/ rfl
lemma Jet.comp (hf : Jet f x v L) {u u' : ℝ → ℝ} {u'' : ℝ} (h0 : ContDiffAt ℝ 2 u (f x))
    (h1 : ∀ᶠ t in 𝓝 (f x), HasDerivAt u (u' t) t) (h2 : HasDerivAt u' u'' (f x)) :
    Jet (fun y => u (f y)) x (u' (f x) • v) (u' (f x) * L + u'' * (v ⬝ᵥ v)) := by
  refine ⟨h0.comp x hf.c2, by rw [grad_comp h1.self_of_nhds hf.d, hf.gr], ?_⟩
  --> ⊢ Lap (fun y => u (f y)) x = u' (f x) * L + u'' * v ⬝ᵥ v
  rw [← hf.lap]
  --> ⊢ Lap (fun y => u (f y)) x = u' (f x) * Lap f x + u'' * v ⬝ᵥ v
  simp only [Lap, dotProduct, Finset.mul_sum, ← Finset.sum_add_distrib]
  --> ⊢ ∑ e, grad (fun y => grad (fun y => u (f y)) y e) x e = ∑ x_1, (u' (f x) * grad (fun y => grad f y x_1) x x_1 + u'' * (v x_1 * v x_1))
  refine Finset.sum_congr rfl fun e _ => ?_
  --> e : Dir N;  x✝ : e ∈ Finset.univ  ⊢ … = u' (f x) * grad (fun y => grad f y e) x e + u'' * (v e * v e)
  have a : DifferentiableAt ℝ (fun y => u' (f y)) x := h2.differentiableAt.comp x hf.d
  rw [grad_congr (g := fun y => u' (f y) * grad f y e), grad_mul a (d1 (grad_c1 hf.c2 e)),
    grad_comp h2 hf.d, hf.gr]
  --> ⊢ (u' (f x) • grad (fun y => grad f y e) x + v e • u'' • v) e = …
  · simp; /-> ⊢ v e * (u'' * v e) = u'' * (v e * v e) -/ ring
  --> ⊢ (fun y => grad (fun y => u (f y)) y e) =ᶠ[𝓝 x] fun y => u' (f y) * grad f y e
  filter_upwards [hf.ev, hf.d.continuousAt.eventually h1] with y a b; rw [grad_comp b a]; /-> y : Conf N;  a : DifferentiableAt ℝ f y;  b : HasDerivAt u (u' (f y)) (f y)  ⊢ (u' (f y) • grad f y) e = u' (f y) * grad f y e -/ rfl
lemma Jet.smul (c : ℝ) (hf : Jet f x v L) : Jet (fun y => c * f y) x (c • v) (c * L) :=
  ((Jet.const x c).mul hf).conv (fun _ => rfl) (by simp) (by simp)
lemma Jet.sub (hf : Jet f x v L) (hg : Jet g x w M) : Jet (fun y => f y - g y) x (v - w) (L - M) :=
  (hf.add (hg.smul (-1))).conv (fun _ => by ring) (by module) (by ring)
lemma Jet.sq (hf : Jet f x v L) : Jet (fun y => f y ^ 2) x ((2 * f x) • v) (2 * f x * L + 2 * (v ⬝ᵥ v)) :=
  (hf.mul hf).conv (fun _ => by ring) (by module) (by ring)
lemma Jet.sum {ι} (s : Finset ι) {f : ι → Conf N → ℝ} {v : ι → Dir N → ℝ} {L : ι → ℝ}
    (h : ∀ i, Jet (f i) x (v i) (L i)) : Jet (fun y => ∑ i ∈ s, f i y) x (∑ i ∈ s, v i) (∑ i ∈ s, L i) := by
  classical
  induction s using Finset.induction_on with
  --> ⊢ Jet (fun y => ∑ i ∈ ∅, f i y) x (∑ i ∈ ∅, v i) (∑ i ∈ ∅, L i)
  | empty => simpa using Jet.const x 0
  --> a : ι;  ha : a ∉ s;  ih : Jet (fun y => ∑ i ∈ s, f i y) x (∑ i ∈ s, v i) (∑ i ∈ s, L i)
  --> ⊢ Jet (fun y => ∑ i ∈ insert a s, f i y) x (∑ i ∈ insert a s, v i) (∑ i ∈ insert a s, L i)
  | insert a s ha ih => simpa only [Finset.sum_insert ha] using (h a).add ih
lemma Jet.exp (hf : Jet f x v L) :
    Jet (fun y => Real.exp (f y)) x (Real.exp (f x) • v) (Real.exp (f x) * (L + v ⬝ᵥ v)) :=
  (hf.comp Real.contDiff_exp.contDiffAt (.of_forall Real.hasDerivAt_exp) (Real.hasDerivAt_exp _)).conv
    (fun _ => rfl) rfl (by ring)
lemma Jet.self (hf : ContDiffAt ℝ 2 f x) : Jet f x (grad f x) (Lap f x) := ⟨hf, rfl, rfl⟩
lemma Jet.inv (hf : Jet f x v L) (h : f x ≠ 0) :
    Jet (fun y => (f y)⁻¹) x ((-(f x ^ 2)⁻¹) • v) (-L / f x ^ 2 + 2 / f x ^ 3 * (v ⬝ᵥ v)) := by
  refine (hf.comp (u' := fun t => -(t ^ 2)⁻¹) (contDiffAt_inv ℝ h)
    ((eventually_ne_nhds h).mono fun t => hasDerivAt_inv)
    (((hasDerivAt_pow 2 (f x)).inv (pow_ne_zero 2 h)).neg)).conv (fun _ => rfl) rfl ?_
  --> ⊢ -(f x ^ 2)⁻¹ * L + -(-(↑2 * f x ^ (2 - 1)) / (f x ^ 2) ^ 2) * v ⬝ᵥ v = -L / f x ^ 2 + 2 / f x ^ 3 * v ⬝ᵥ v
  norm_num; /-> ⊢ -((f x ^ 2)⁻¹ * L) + -(-(2 * f x) / (f x ^ 2) ^ 2 * v ⬝ᵥ v) = -L / f x ^ 2 + 2 / f x ^ 3 * v ⬝ᵥ v -/ field_simp
lemma Jet.sqrt (hf : Jet f x v L) (h : 0 < f x) :
    Jet (fun y => √(f y)) x ((1 / (2 * √(f x))) • v) (L / (2 * √(f x)) - (v ⬝ᵥ v) / (4 * √(f x) ^ 3)) := by
  have := Real.sqrt_pos.2 h
  --> this : 0 < √(f x)
  refine (hf.comp (u' := fun t => 1 / (2 * √t)) (Real.contDiffAt_sqrt h.ne')
    ((eventually_ne_nhds h.ne').mono fun t => Real.hasDerivAt_sqrt)
    ((hasDerivAt_const _ (1 : ℝ)).div ((Real.hasDerivAt_sqrt h.ne').const_mul 2) (by positivity))).conv (fun _ => rfl) rfl ?_
  --> ⊢ 1 / (2 * √(f x)) * L + (0 * (2 * √(f x)) - 1 * (2 * (1 / (2 * √(f x))))) / (2 * √(f x)) ^ 2 * v ⬝ᵥ v = L / (2 * √(f x)) - v ⬝ᵥ v / (4 * √(f x) ^ 3)
  field_simp; /-> ⊢ (2 * √(f x) ^ 2 * L + (2 * √(f x) ^ 2 * 0 - 1) * v ⬝ᵥ v) * 4 = 2 * (√(f x) ^ 2 * L * 4 - 2 * v ⬝ᵥ v) -/ ring
lemma Jet.coord (x : Conf N) (i : Fin N) (k : Fin 2) : Jet (fun y : Conf N => y i k) x (Pi.single (i, k) 1) 0 := by
  let T : Conf N →L[ℝ] ℝ := (EuclideanSpace.proj k).comp (ContinuousLinearMap.proj i)
  have h (y : Conf N) : grad (fun y : Conf N => y i k) y = Pi.single (i, k) 1 := by
    ext ⟨j, l⟩
    --> j : Fin N;  l : Fin 2  ⊢ grad (fun y => (y i).ofLp k) y (j, l) = Pi.single (i, k) 1 (j, l)
    show fderiv ℝ T y _ = _
    --> ⊢ (fderiv ℝ (⇑T) y) (ee (j, l)) = Pi.single (i, k) 1 (j, l)
    rw [T.fderiv]
    --> ⊢ T (ee (j, l)) = Pi.single (i, k) 1 (j, l)
    by_cases a : i = j <;> by_cases b : k = l <;> simp [T, ee, a, b]
  exact ⟨T.contDiff.contDiffAt, h x, by simp [Lap, h, grad_const]⟩

open MvPolynomial in
lemma Jet.poly {n : ℕ} {f : Conf N → Fin n → ℝ} {v : Fin n → Dir N → ℝ} {L : Fin n → ℝ}
    (h : ∀ i, Jet (fun y => f y i) x (v i) (L i)) (p : MvPolynomial (Fin n) ℝ) :
    Jet (fun y => eval (f y) p) x (∑ i, eval (f x) (pderiv i p) • v i)
      (∑ i, eval (f x) (pderiv i p) * L i + ∑ i, ∑ j, eval (f x) (pderiv j (pderiv i p)) * (v i ⬝ᵥ v j)) := by
  induction p using MvPolynomial.induction_on with
  --> a : ℝ
  --> ⊢ Jet (fun y => (eval (f y)) (C a)) x (∑ i, (eval (f x)) ((pderiv i) (C a)) • v i) (∑ i, (eval (f x)) ((pderiv i) (C a)) * L i + ∑ i, ∑ j, (eval (f x)) ((pderiv j) ((pderiv i) (C a))) * v i ⬝ᵥ v j)
  | C a => simpa using Jet.const x a
  | add p q a b =>
    --> q : MvPolynomial (Fin n) ℝ
    --> a : Jet (fun y => (eval (f y)) p) x (∑ i, (eval (f x)) ((pderiv i) p) • v i) (∑ i, (eval (f x)) ((pderiv i) p) * L i + ∑ i, ∑ j, (eval (f x)) ((pderiv j) ((pderiv i) p)) * v i ⬝ᵥ v j)
    --> b : Jet (fun y => (eval (f y)) q) x (∑ i, (eval (f x)) ((pderiv i) q) • v i) (∑ i, (eval (f x)) ((pderiv i) q) * L i + ∑ i, ∑ j, (eval (f x)) ((pderiv j) ((pderiv i) q)) * v i ⬝ᵥ v j)
    --> ⊢ Jet (fun y => (eval (f y)) (p + q)) x (∑ i, (eval (f x)) ((pderiv i) (p + q)) • v i) (∑ i, (eval (f x)) ((pderiv i) (p + q)) * L i + ∑ i, ∑ j, (eval (f x)) ((pderiv j) ((pderiv i) (p + q))) * v i ⬝ᵥ v j)
    refine (a.add b).conv (by simp) (by simp [add_smul, Finset.sum_add_distrib]) ?_
    --> ⊢ ∑ i, (eval (f x)) ((pderiv i) p) * L i + ∑ i, ∑ j, (eval (f x)) ((pderiv j) ((pderiv i) p)) * v i ⬝ᵥ v j + (∑ i, (eval (f x)) ((pderiv i) q) * L i + ∑ i, ∑ j, (eval (f x)) ((pderiv j) ((pderiv i) q)) * v i ⬝ᵥ v j) = … + …
    simp only [map_add, add_mul, Finset.sum_add_distrib]; /-> ⊢ … = ∑ i, (eval (f x)) ((pderiv i) p) * L i + ∑ i, (eval (f x)) ((pderiv i) q) * L i + (∑ i, ∑ j, (eval (f x)) ((pderiv j) ((pderiv i) p)) * v i ⬝ᵥ v j + ∑ i, ∑ j, (eval (f x)) ((pderiv j) ((pderiv i) q)) * v i ⬝ᵥ v j) -/ ring
  | mul_X p k a =>
    --> k : Fin n
    --> a : Jet (fun y => (eval (f y)) p) x (∑ i, (eval (f x)) ((pderiv i) p) • v i) (∑ i, (eval (f x)) ((pderiv i) p) * L i + ∑ i, ∑ j, (eval (f x)) ((pderiv j) ((pderiv i) p)) * v i ⬝ᵥ v j)
    --> ⊢ Jet (fun y => (eval (f y)) (p * X k)) x (∑ i, (eval (f x)) ((pderiv i) (p * X k)) • v i) (∑ i, (eval (f x)) ((pderiv i) (p * X k)) * L i + ∑ i, ∑ j, (eval (f x)) ((pderiv j) ((pderiv i) (p * X k))) * v i ⬝ᵥ v j)
    have e1 (i) : pderiv i (p * X k) = pderiv i p * X k + if k = i then p else 0 := by
      by_cases h : k = i <;> simp [h, mul_comm, add_comm]
    have e2 (i j) : pderiv j (pderiv i (p * X k)) = pderiv j (pderiv i p) * X k
        + (if k = j then pderiv i p else 0) + if k = i then pderiv j p else 0 := by
      rw [e1]; /-> ⊢ (pderiv j) ((pderiv i) p * X k + if k = i then p else 0) = … -/ split_ifs <;> simp_all [mul_comm, add_comm]
    refine (a.mul (h k)).conv (by simp) ?_ ?_
    --> ⊢ (eval (f x)) p • v k + f x k • ∑ i, (eval (f x)) ((pderiv i) p) • v i = ∑ i, …
    · simp only [e1]
      --> ⊢ … = ∑ x_1, (eval (f x)) ((pderiv x_1) p * X k + if k = x_1 then p else 0) • v x_1
      simp [add_smul, Finset.sum_add_distrib, apply_ite (eval (f x)), Finset.smul_sum, smul_smul, mul_comm, add_comm]
    --> ⊢ (eval (f x)) p * L k + f x k * (∑ i, (eval (f x)) ((pderiv i) p) * L i + ∑ i, ∑ j, (eval (f x)) ((pderiv j) ((pderiv i) p)) * v i ⬝ᵥ v j) + 2 * (∑ i, (eval (f x)) ((pderiv i) p) • v i) ⬝ᵥ v k = … + …
    · simp only [e2]; simp only [e1]
      --> ⊢ … = ∑ x_1, (eval (f x)) ((pderiv x_1) p * X k + if k = x_1 then p else 0) * L x_1 + ∑ x_1, ∑ x_2, (eval (f x)) (((pderiv x_2) ((pderiv x_1) p) * X k + if k = x_2 then (pderiv x_1) p else 0) + if k = x_1 then (pderiv x_2) p else 0) * v x_1 ⬝ᵥ v x_2
      simp only [map_add, map_mul, eval_X, apply_ite (eval (f x)), map_zero, add_mul, Finset.sum_add_distrib, ite_mul, zero_mul,
        Finset.sum_ite_eq, Finset.mem_univ, if_true, Finset.sum_ite_irrel, Finset.sum_const_zero, sum_dotProduct,
        smul_dotProduct, smul_eq_mul, mul_right_comm _ (f x k), ← Finset.sum_mul, dotProduct_comm (v k)]
      --> ⊢ … + 2 * ∑ x_1, (eval (f x)) ((pderiv x_1) p) * v x_1 ⬝ᵥ v k = (∑ i, (eval (f x)) ((pderiv i) p) * L i) * f x k + (eval (f x)) p * L k + ((∑ i, ∑ i_1, (eval (f x)) ((pderiv i_1) ((pderiv i) p)) * v i ⬝ᵥ v i_1) * f x k + ∑ x_1, (eval (f x)) ((pderiv x_1) p) * v x_1 ⬝ᵥ v k + ∑ x_1, (eval (f x)) ((pderiv x_1) p) * v x_1 ⬝ᵥ v k)
      ring

/-! ## The quadratic form -/
def Om (N : ℕ) : Set (Conf N) := {x | Function.Injective x}

lemma pot_cont (hx : x ∈ Om N) : ContinuousAt potential x := by
  refine tendsto_finsetSum _ fun i _ => ContinuousAt.add (tendsto_finsetSum _ fun j hj => ?_) (Continuous.continuousAt (by fun_prop))
  --> i : Fin N;  x✝ : i ∈ Finset.univ;  j : Fin N;  hj : j ∈ Finset.Iio i
  --> ⊢ Tendsto (fun b => 1 / ‖b i - b j‖) (𝓝 x) (𝓝 (1 / ‖x i - x j‖))
  have : ‖x i - x j‖ ≠ 0 := by simpa [sub_eq_zero] using hx.ne (Finset.mem_Iio.1 hj).ne'
  exact (continuousAt_const (y := (1 : ℝ))).div (g := fun x : Conf N => ‖x i - x j‖) (by fun_prop) this
lemma pot_nonneg (x : Conf N) : 0 ≤ potential x := by unfold potential; /-> ⊢ 0 ≤ ∑ i, (∑ j < i, 1 / ‖x i - x j‖ + ‖x i‖ ^ 2 / 2) -/ positivity

/-- A function that vanishes far away and near every collision. -/
structure Test (f : Conf N → ℝ) : Prop where
  c1 : ContDiff ℝ 1 f
  cs : HasCompactSupport f
  sub : tsupport f ⊆ Om N

lemma Test.at (hf : Test f) (x) : ContDiffAt ℝ 1 f x := hf.c1.contDiffAt
lemma Test.d (hf : Test f) (x) : DifferentiableAt ℝ f x := d1 (hf.at x)
lemma Test.c (hf : Test f) (x) : ContinuousAt f x := (hf.d x).continuousAt

lemma Test.int (hf : Test f) {F : Conf N → ℝ} (hc : ∀ x ∈ Om N, ContinuousAt F x)
    (h0 : ∀ x, f x = 0 → grad f x = 0 → F x = 0) : Integrable F := by
  have z (x) (h : x ∉ tsupport f) := h0 x (image_eq_zero_of_notMem_tsupport h) (grad_zero h)
  --> z : ∀ x ∉ tsupport f, F x = 0
  exact (ContinuousOn.integrableOn_compact hf.cs fun x hx => (hc x (hf.sub hx)).continuousWithinAt).integrable_of_forall_notMem_eq_zero z

lemma smooth_mul {n} (hf : ContDiff ℝ n f) (hg : ∀ x ∈ tsupport f, ContDiffAt ℝ n g x) : ContDiff ℝ n fun x => f x * g x := by
  refine contDiff_iff_contDiffAt.2 fun x => ?_
  --> x : Conf N  ⊢ ContDiffAt ℝ n (fun x => f x * g x) x
  by_cases h : x ∈ tsupport f
  --> h : x ∈ tsupport f
  · exact hf.contDiffAt.mul (hg x h)
  --> h : x ∉ tsupport f
  · exact (contDiffAt_const (c := 0)).congr_of_eventuallyEq ((notMem_tsupport_iff_eventuallyEq.1 h).mono fun y hy => by simp [hy])
lemma Test.mul (hf : Test f) (hg : ∀ x ∈ Om N, ContDiffAt ℝ 1 g x) : Test fun x => f x * g x :=
  ⟨smooth_mul hf.c1 fun x h => hg x (hf.sub h), hf.cs.mul_right, tsupport_mul_subset_left.trans hf.sub⟩
lemma Test.smul (hf : Test f) (t : ℝ) : Test fun x => t * f x := by
  simpa [mul_comm] using hf.mul (g := fun _ => t) fun _ _ => contDiffAt_const
lemma Test.add (hf : Test f) (hg : Test g) : Test fun x => f x + g x :=
  ⟨hf.c1.add hg.c1, hf.cs.add hg.cs, (tsupport_add f g).trans (union_subset hf.sub hg.sub)⟩

def dens (E : ℝ) (f g : Conf N → ℝ) (x : Conf N) : ℝ := hbar ^ 2 / 2 * Gam f g x + (potential x - E) * (f x * g x)
/-- The form of `H - E`. -/
def Form (E : ℝ) (f g : Conf N → ℝ) : ℝ := ∫ x, dens E f g x
def Ham (E : ℝ) (φ : Conf N → ℝ) (x : Conf N) : ℝ := -(hbar ^ 2 / 2) * Lap φ x + (potential x - E) * φ x
variable {E : ℝ}

lemma Ham_cont (hx : x ∈ Om N) (h : ContDiffAt ℝ 2 φ x) : ContinuousAt (Ham E φ) x :=
  (continuousAt_const.mul (Lap_cont h)).add (((pot_cont hx).sub continuousAt_const).mul h.continuousAt)
lemma dens_int (E) (hf : Test f) (hg : ∀ x ∈ Om N, ContDiffAt ℝ 1 g x) : Integrable (dens E f g) :=
  hf.int (fun x hx => (continuousAt_const.mul (Gam_cont (hf.at x) (hg x hx))).add
    (((pot_cont hx).sub continuousAt_const).mul ((hf.c x).mul (hg x hx).continuousAt)))
    fun x a b => by simp [dens, Gam, a, b]
lemma Test.dens (E) (hf : Test f) (hg : Test g) : Integrable (dens E f g) := dens_int E hf fun x _ => hg.at x
lemma Test.imul (hf : Test f) (hg : ∀ x ∈ Om N, ContinuousAt g x) : Integrable fun x => f x * g x :=
  hf.int (fun x hx => (hf.c x).mul (hg x hx)) fun x a _ => by simp [a]
lemma Test.isq (hf : Test f) (hg : ∀ x ∈ Om N, ContinuousAt g x) : Integrable fun x => f x ^ 2 * g x :=
  hf.int (fun x hx => ((hf.c x).pow 2).mul (hg x hx)) fun x a _ => by simp [a]
lemma Test.igam (hf : Test f) (hg : ∀ x ∈ Om N, ContinuousAt g x) : Integrable fun x => Gam f f x * g x :=
  hf.int (fun x hx => (Gam_cont (hf.at x) (hf.at x)).mul (hg x hx)) fun x _ a => by simp [Gam, a]

instance : (volume : Measure (Conf N)).IsAddHaarMeasure := Measure.pi.isAddHaarMeasure _

/-- Integration by parts. -/
lemma form_eq (E) (hf : Test f) (hφ : ∀ x ∈ Om N, ContDiffAt ℝ 2 φ x) : Form E f φ = ∫ x, f x * Ham E φ x := by
  have i1 (e) : Integrable fun x => grad f x e * grad φ x e :=
    hf.int (fun x hx => (grad_cont (hf.at x) e).mul (grad_c1 (hφ x hx) e).continuousAt) fun x _ b => by simp [b]
  have i2 (e) := hf.imul fun x hx => grad_cont (grad_c1 (hφ x hx) e) e
  --> i2 : ∀ (e : Dir N), Integrable (fun x => f x * grad (fun y => grad φ y e) x e) volume
  have z : ∫ x, ∑ e, (grad f x e * grad φ x e + f x * grad (fun y => grad φ y e) x e) = 0 := by
    rw [integral_finsetSum _ fun e _ => (i1 e).fun_add (i2 e)]
    --> ⊢ ∑ i, ∫ (a : Conf N), grad f a i * grad φ a i + f a * grad (fun y => grad φ y i) a i = 0
    refine Finset.sum_eq_zero fun e _ => ?_
    --> e : Dir N;  x✝ : e ∈ Finset.univ
    --> ⊢ ∫ (a : Conf N), grad f a e * grad φ a e + f a * grad (fun y => grad φ y e) a e = 0
    rw [integral_add (i1 e) (i2 e)]
    --> ⊢ (∫ (a : Conf N), grad f a e * grad φ a e) + ∫ (a : Conf N), f a * grad (fun y => grad φ y e) a e = 0
    have := integral_mul_fderiv_eq_neg_fderiv_mul_of_integrable (v := ee e) (i1 e) (i2 e)
      (hf.imul fun x hx => (grad_c1 (hφ x hx) e).continuousAt) (fun x _ => hf.d x)
      fun x hx => d1 (grad_c1 (hφ x (hf.sub hx)) e)
    --> this : ∫ (x : Conf N), f x * (fderiv ℝ (fun x => grad φ x e) x) (ee e) ∂volume = -∫ (x : Conf N), (fderiv ℝ f x) (ee e) * grad φ x e ∂volume
    exact add_eq_zero_iff_eq_neg'.2 this
  rw [← sub_eq_zero, Form, ← integral_sub (dens_int E hf fun x hx => c21 (hφ x hx)) (hf.imul fun x hx => Ham_cont hx (hφ x hx)),
    ← mul_zero (hbar ^ 2 / 2), ← z, ← integral_const_mul]
  --> ⊢ ∫ (a : Conf N), dens E f φ a - f a * Ham E φ a = ∫ (a : Conf N), hbar ^ 2 / 2 * ∑ e, (grad f a e * grad φ a e + f a * grad (fun y => grad φ y e) a e)
  congr 1; ext x
  --> x : Conf N
  --> ⊢ dens E f φ x - f x * Ham E φ x = hbar ^ 2 / 2 * ∑ e, (grad f x e * grad φ x e + f x * grad (fun y => grad φ y e) x e)
  simp only [dens, Ham, Gam, Lap, dotProduct, Finset.sum_add_distrib, ← Finset.mul_sum]; /-> ⊢ hbar ^ 2 / 2 * ∑ i, grad f x i * grad φ x i + (potential x - E) * (f x * φ x) - f x * (-(hbar ^ 2 / 2) * ∑ e, grad (fun y => grad φ y e) x e + (potential x - E) * φ x) = hbar ^ 2 / 2 * (∑ i, grad f x i * grad φ x i + f x * ∑ e, grad (fun y => grad φ y e) x e) -/ ring

/-- The IMS formula for one localizing function. -/
lemma ims_one (E) (hχ : Test χ) (hφ : ∀ x ∈ Om N, ContDiffAt ℝ 2 φ x) :
    Form E (fun x => χ x * φ x) (fun x => χ x * φ x) =
      (∫ x, χ x ^ 2 * (φ x * Ham E φ x)) + hbar ^ 2 / 2 * ∫ x, Gam χ χ x * φ x ^ 2 := by
  have t1 := hχ.mul fun x hx => c21 (hφ x hx)
  --> t1 : Test fun x => χ x * φ x
  have t2 := hχ.mul fun x _ => t1.at x
  --> t2 : Test fun x => χ x * (χ x * φ x)
  have e : (∫ x, χ x ^ 2 * (φ x * Ham E φ x)) = Form E (fun x => χ x * (χ x * φ x)) φ := by
    rw [form_eq E t2 hφ]; congr 1; ext x; /-> x : Conf N  ⊢ χ x ^ 2 * (φ x * Ham E φ x) = χ x * (χ x * φ x) * Ham E φ x -/ ring
  rw [e, Form, Form, ← integral_const_mul, ← integral_add (dens_int E t2 fun x hx => c21 (hφ x hx))
    ((hχ.igam (g := fun x => φ x ^ 2) fun x hx => (hφ x hx).continuousAt.pow 2).const_mul _)]
  --> ⊢ ∫ (x : Conf N), dens E (fun x => χ x * φ x) (fun x => χ x * φ x) x = ∫ (a : Conf N), dens E (fun x => χ x * (χ x * φ x)) φ a + hbar ^ 2 / 2 * (Gam χ χ a * φ a ^ 2)
  congr 1; ext x
  --> x : Conf N  ⊢ … = dens E (fun x => χ x * (χ x * φ x)) φ x + hbar ^ 2 / 2 * (Gam χ χ x * φ x ^ 2)
  by_cases h : x ∈ tsupport χ
  --> h : x ∈ tsupport χ
  · simp only [dens, Gam, grad_mul (hχ.d x) (t1.d x), grad_mul (hχ.d x) (d1 (c21 (hφ x (hχ.sub h)))),
      add_dotProduct, dotProduct_add, smul_dotProduct, dotProduct_smul, smul_eq_mul, dotProduct_comm (grad φ x) (grad χ x)]
    --> ⊢ hbar ^ 2 / 2 * (χ x * (χ x * grad φ x ⬝ᵥ grad φ x + φ x * grad χ x ⬝ᵥ grad φ x) + φ x * (χ x * grad χ x ⬝ᵥ grad φ x + φ x * grad χ x ⬝ᵥ grad χ x)) + (potential x - E) * (χ x * φ x * (χ x * φ x)) = hbar ^ 2 / 2 * (χ x * (χ x * grad φ x ⬝ᵥ grad φ x + φ x * grad χ x ⬝ᵥ grad φ x) + χ x * φ x * grad χ x ⬝ᵥ grad φ x) + (potential x - E) * (χ x * (χ x * φ x) * φ x) + hbar ^ 2 / 2 * (grad χ x ⬝ᵥ grad χ x * φ x ^ 2)
    ring
  --> h : x ∉ tsupport χ
  · simp [dens, Gam, grad_zero h, grad_zero (mt (tsupport_mul_subset_left ·) h), image_eq_zero_of_notMem_tsupport h]

lemma form_add (E) (hf : Test f) (hg : Test g) (t : ℝ) :
    Form E (fun x => f x + t * g x) (fun x => f x + t * g x) = Form E f f + 2 * t * Form E f g + t ^ 2 * Form E g g := by
  simp only [Form, ← integral_const_mul]
  --> ⊢ ∫ (x : Conf N), dens E (fun x => f x + t * g x) (fun x => f x + t * g x) x = ((∫ (x : Conf N), dens E f f x) + ∫ (a : Conf N), 2 * t * dens E f g a) + ∫ (a : Conf N), t ^ 2 * dens E g g a
  rw [← integral_add (hf.dens E hf) ((hf.dens E hg).const_mul _),
    ← integral_add ((hf.dens E hf).fun_add ((hf.dens E hg).const_mul _)) ((hg.dens E hg).const_mul _)]
  --> ⊢ … = ∫ (a : Conf N), dens E f f a + 2 * t * dens E f g a + t ^ 2 * dens E g g a
  congr 1; ext x
  --> x : Conf N  ⊢ … = dens E f f x + 2 * t * dens E f g x + t ^ 2 * dens E g g x
  simp only [dens, Gam, grad_add (hf.d x) ((hg.smul t).d x), grad_mul (differentiableAt_const t) (hg.d x), grad_const, smul_zero, add_zero,
      add_dotProduct, dotProduct_add, smul_dotProduct, dotProduct_smul, smul_eq_mul, dotProduct_comm (grad g x) (grad f x)]
  --> ⊢ hbar ^ 2 / 2 * (grad f x ⬝ᵥ grad f x + t * grad f x ⬝ᵥ grad g x + t * (grad f x ⬝ᵥ grad g x + t * grad g x ⬝ᵥ grad g x)) + (potential x - E) * ((f x + t * g x) * (f x + t * g x)) = hbar ^ 2 / 2 * grad f x ⬝ᵥ grad f x + (potential x - E) * (f x * f x) + 2 * t * (hbar ^ 2 / 2 * grad f x ⬝ᵥ grad g x + (potential x - E) * (f x * g x)) + t ^ 2 * (hbar ^ 2 / 2 * grad g x ⬝ᵥ grad g x + (potential x - E) * (g x * g x))
  ring

/-- **The IMS localization formula**, for a partition of unity `χ² + φ² = 1`. -/
theorem ims (E) (hf : Test f) (hχ : ∀ x ∈ Om N, ContDiffAt ℝ 1 χ x) (hφ : ∀ x ∈ Om N, ContDiffAt ℝ 1 φ x)
    (one : ∀ x, χ x * χ x + φ x * φ x = 1) :
    Form E f f = Form E (fun x => f x * χ x) (fun x => f x * χ x) + Form E (fun x => f x * φ x) (fun x => f x * φ x)
      - ∫ x, f x ^ 2 * (hbar ^ 2 / 2 * (Gam χ χ x + Gam φ φ x)) := by
  have a := hf.mul hχ; have b := hf.mul hφ
  --> a : Test fun x => f x * χ x;  b : Test fun x => f x * φ x
  rw [eq_sub_iff_add_eq, Form, Form, Form, ← integral_add (a.dens E a) (b.dens E b), ← integral_add (hf.dens E hf)
    (hf.isq (g := fun x => hbar ^ 2 / 2 * (Gam χ χ x + Gam φ φ x)) fun x hx => continuousAt_const.mul ((Gam_cont (hχ x hx) (hχ x hx)).add (Gam_cont (hφ x hx) (hφ x hx))))]
  --> ⊢ ∫ (a : Conf N), dens E f f a + f a ^ 2 * (hbar ^ 2 / 2 * (Gam χ χ a + Gam φ φ a)) = ∫ (a : Conf N), dens E (fun x => f x * χ x) (fun x => f x * χ x) a + dens E (fun x => f x * φ x) (fun x => f x * φ x) a
  congr 1; ext x
  --> x : Conf N
  --> ⊢ dens E f f x + f x ^ 2 * (hbar ^ 2 / 2 * (Gam χ χ x + Gam φ φ x)) = dens E (fun x => f x * χ x) (fun x => f x * χ x) x + dens E (fun x => f x * φ x) (fun x => f x * φ x) x
  by_cases h : x ∈ tsupport f
  --> h : x ∈ tsupport f
  · have c := d1 (hχ x (hf.sub h)); have d := d1 (hφ x (hf.sub h))
    --> c : DifferentiableAt ℝ χ x;  d : DifferentiableAt ℝ φ x
    have z : grad f x ⬝ᵥ grad (fun x => χ x * χ x + φ x * φ x) x = 0 := by simp [one, grad_const]
    rw [grad_add (c.fun_mul c) (d.fun_mul d), grad_mul c c, grad_mul d d] at z
    --> z : grad f x ⬝ᵥ (χ x • grad χ x + χ x • grad χ x + (φ x • grad φ x + φ x • grad φ x)) = 0
    simp only [dens, Gam, grad_mul (hf.d x) c, grad_mul (hf.d x) d, add_dotProduct, dotProduct_add, smul_dotProduct,
      dotProduct_smul, smul_eq_mul, dotProduct_comm (grad χ x) (grad f x), dotProduct_comm (grad φ x) (grad f x)] at z ⊢
    --> z : χ x * grad f x ⬝ᵥ grad χ x + χ x * grad f x ⬝ᵥ grad χ x + (φ x * grad f x ⬝ᵥ grad φ x + φ x * grad f x ⬝ᵥ grad φ x) = 0
    --> ⊢ (long)
    linear_combination (-(hbar ^ 2 / 2 * (grad f x ⬝ᵥ grad f x) + (potential x - E) * f x ^ 2)) * one x - hbar ^ 2 / 2 * f x * z
  --> h : x ∉ tsupport f
  · simp [dens, Gam, grad_zero h, grad_zero (mt (tsupport_mul_subset_left ·) h), image_eq_zero_of_notMem_tsupport h]

/-! ## Exchange of electrons -/
def Anti (f : Conf N → ℝ) : Prop := ∀ i j : Fin N, i ≠ j → ∀ x, f (x ∘ Equiv.swap i j) = -f x

lemma perm_mp (σ : Equiv.Perm (Fin N)) : ∃ T : Conf N ≃ᵐ Conf N, MeasurePreserving T ∧ ∀ x, T x = x ∘ σ :=
  ⟨(MeasurableEquiv.piCongrLeft (fun _ => Space) σ).symm, (volume_measurePreserving_piCongrLeft _ σ).symm, fun _ => rfl⟩
lemma integral_perm (σ : Equiv.Perm (Fin N)) (f : Conf N → ℝ) : ∫ x : Conf N, f (x ∘ σ) = ∫ x, f x := by
  obtain ⟨T, a, b⟩ := perm_mp σ; /-> T : Conf N ≃ᵐ Conf N;  a : MeasurePreserving (⇑T) volume volume;  b : ∀ (x : Conf N), T x = x ∘ ⇑σ -/ simpa [b] using a.integral_comp' f
lemma lintegral_perm (σ : Equiv.Perm (Fin N)) (f : Conf N → ENNReal) : ∫⁻ x : Conf N, f (x ∘ σ) = ∫⁻ x, f x := by
  obtain ⟨T, a, b⟩ := perm_mp σ; simpa [b] using a.lintegral_comp_emb T.measurableEmbedding f

def permL (σ : Equiv.Perm (Fin N)) : Conf N ≃L[ℝ] Conf N := (LinearEquiv.funCongrLeft ℝ Space σ).toContinuousLinearEquiv
lemma Gam_perm (σ : Equiv.Perm (Fin N)) (f : Conf N → ℝ) (x : Conf N) :
    Gam (fun x => f (x ∘ σ)) (fun x => f (x ∘ σ)) x = Gam f f (x ∘ σ) := by
  have h (e : Dir N) : grad (fun x => f (x ∘ σ)) x (σ e.1, e.2) = grad f (x ∘ σ) e := by
    show fderiv ℝ (f ∘ permL σ) x _ = _
    --> ⊢ (fderiv ℝ (f ∘ ⇑(permL σ)) x) (ee (σ e.1, e.2)) = grad f (x ∘ ⇑σ) e
    rw [(permL σ).comp_right_fderiv]
    --> ⊢ (fderiv ℝ f ((permL σ) x) ∘SL ↑(permL σ)) (ee (σ e.1, e.2)) = grad f (x ∘ ⇑σ) e
    show fderiv ℝ f (x ∘ σ) (ee (σ e.1, e.2) ∘ σ) = fderiv ℝ f (x ∘ σ) (ee e)
    congr 1; funext j; /-> j : Fin N  ⊢ (ee (σ e.1, e.2) ∘ ⇑σ) j = ee e j -/ simp [ee, Pi.single_apply]
  exact (Fintype.sum_equiv (σ.prodCongr (.refl _)) _ _ fun e => by rw [← h e]; rfl).symm
lemma Test.perm (hf : Test f) (σ : Equiv.Perm (Fin N)) : Test fun x : Conf N => f (x ∘ σ) := by
  refine ⟨hf.c1.comp (permL σ).contDiff, hf.cs.comp_homeomorph (permL σ).toHomeomorph, fun x hx => ?_⟩
  --> x : Conf N;  hx : x ∈ tsupport fun x => f (x ∘ ⇑σ)  ⊢ x ∈ Om N
  exact (Equiv.injective_comp σ x).1 (hf.sub (tsupport_comp_subset_preimage f (permL σ).continuous hx))

end W
end

/-! ## Cut-offs near the collisions and at infinity -/
noncomputable section
open MeasureTheory Filter Topology Set
namespace W
variable {N : ℕ} {f g h φ χ ψ : Conf N → ℝ} {x : Conf N} {E : ℝ}

def sd (i j : Fin N) (x : Conf N) : ℝ := (x i 0 - x j 0) ^ 2 + (x i 1 - x j 1) ^ 2
def nsq (x : Conf N) : ℝ := ∑ e : Dir N, x e.1 e.2 ^ 2
lemma norm_sq2 (v : Space) : ‖v‖ ^ 2 = v 0 ^ 2 + v 1 ^ 2 := by simp [EuclideanSpace.norm_sq_eq]
lemma sd_eq (i j) (x : Conf N) : sd i j x = ‖x i - x j‖ ^ 2 := by simp [norm_sq2, sd]
lemma nsq_eq (x : Conf N) : nsq x = ∑ i, ‖x i‖ ^ 2 := by simp [norm_sq2, nsq, Fintype.sum_prod_type]
lemma sd_nonneg (i j) (x : Conf N) : 0 ≤ sd i j x := by unfold sd; /-> ⊢ 0 ≤ ((x i).ofLp 0 - (x j).ofLp 0) ^ 2 + ((x i).ofLp 1 - (x j).ofLp 1) ^ 2 -/ positivity
lemma sd_pos {i j} (hx : x ∈ Om N) (h : i ≠ j) : 0 < sd i j x := by
  rw [sd_eq]; /-> ⊢ 0 < ‖x i - x j‖ ^ 2 -/ exact pow_pos (norm_pos_iff.2 (sub_ne_zero.2 (hx.ne h))) 2
lemma nsq_nonneg (x : Conf N) : 0 ≤ nsq x := by unfold nsq; /-> ⊢ 0 ≤ ∑ e, (x e.1).ofLp e.2 ^ 2 -/ positivity
lemma le_nsq (x : Conf N) (i) : ‖x i‖ ^ 2 ≤ nsq x := by
  rw [nsq_eq]; /-> ⊢ ‖x i‖ ^ 2 ≤ ∑ i, ‖x i‖ ^ 2 -/ exact Finset.single_le_sum (f := fun i => ‖x i‖ ^ 2) (fun _ _ => sq_nonneg _) (Finset.mem_univ i)
def sv (i j : Fin N) (x : Conf N) : Dir N → ℝ :=
  (2 * (x i 0 - x j 0)) • (Pi.single (i, 0) 1 - Pi.single (j, 0) 1) + (2 * (x i 1 - x j 1)) • (Pi.single (i, 1) 1 - Pi.single (j, 1) 1)
lemma jet_sd {i j : Fin N} (h : i ≠ j) (x) : Jet (sd i j) x (sv i j x) 8 :=
  ((((Jet.coord x i 0).sub (Jet.coord x j 0)).sq).add (((Jet.coord x i 1).sub (Jet.coord x j 1)).sq)).conv
    (fun _ => rfl) rfl (by simp [h, h.symm]; /-> ⊢ 2 * (1 + 1) + 2 * (1 + 1) = 8 -/ norm_num)
lemma sv_sv {i j : Fin N} (h : i ≠ j) (x) : sv i j x ⬝ᵥ sv i j x = 8 * sd i j x := by
  simp [sv, sd, h, h.symm]; /-> ⊢ 2 * ((x i).ofLp 0 - (x j).ofLp 0) * (2 * ((x i).ofLp 0 - (x j).ofLp 0) + 2 * ((x i).ofLp 0 - (x j).ofLp 0)) + 2 * ((x i).ofLp 1 - (x j).ofLp 1) * (2 * ((x i).ofLp 1 - (x j).ofLp 1) + 2 * ((x i).ofLp 1 - (x j).ofLp 1)) = 8 * (((x i).ofLp 0 - (x j).ofLp 0) ^ 2 + ((x i).ofLp 1 - (x j).ofLp 1) ^ 2) -/ ring
def xv (x : Conf N) : Dir N → ℝ := fun e => x e.1 e.2
lemma jet_nsq (x : Conf N) : Jet nsq x ((2 : ℝ) • xv x) (4 * N) :=
  (Jet.sum Finset.univ fun e : Dir N => (Jet.coord x e.1 e.2).sq).conv (fun _ => rfl)
    (by ext e; simp [xv, Pi.single_apply]) (by simp; /-> ⊢ ↑N * 2 * 2 = 4 * ↑N -/ ring)
lemma xv_xv (x : Conf N) : xv x ⬝ᵥ xv x = nsq x := by simp [xv, dotProduct, nsq, sq]

structure Tame (φ g : Conf N → ℝ) : Prop where
  c : Continuous g
  s : ∀ x ∈ Om N, g x ≠ 0 → ContDiffAt ℝ (⊤ : ℕ∞) g x
  b : ∃ w, Integrable w ∧ ∀ x ∈ Om N, g x ≠ 0 → Gam g g x * φ x ^ 2 ≤ w x * g x ^ 2

lemma Tame.const (φ : Conf N → ℝ) (c : ℝ) : Tame φ fun _ => c :=
  ⟨continuous_const, fun _ _ _ => contDiffAt_const, 0, integrable_zero _ _ _, fun x _ _ => by simp [Gam, grad_const]⟩
lemma Tame.mul (a : Tame φ g) (b : Tame φ h) : Tame φ fun x => g x * h x := by
  obtain ⟨v, v1, v2⟩ := a.b; obtain ⟨w, w1, w2⟩ := b.b
  --> v : Conf N → ℝ;  v1 : Integrable v volume
  --> v2 : ∀ x ∈ Om N, g x ≠ 0 → Gam g g x * φ x ^ 2 ≤ v x * g x ^ 2;  w : Conf N → ℝ
  --> w1 : Integrable w volume;  w2 : ∀ x ∈ Om N, h x ≠ 0 → Gam h h x * φ x ^ 2 ≤ w x * h x ^ 2
  refine ⟨a.c.mul b.c, fun x hx n => (a.s x hx (left_ne_zero_of_mul n)).mul (b.s x hx (right_ne_zero_of_mul n)),
    fun x => 2 * (v x + w x), (v1.add w1).const_mul 2, fun x hx n => ?_⟩
  --> x : Conf N;  hx : x ∈ Om N;  n : g x * h x ≠ 0
  --> ⊢ Gam (fun x => g x * h x) (fun x => g x * h x) x * φ x ^ 2 ≤ (fun x => 2 * (v x + w x)) x * (g x * h x) ^ 2
  have l := left_ne_zero_of_mul n; have r := right_ne_zero_of_mul n
  --> l : g x ≠ 0;  r : h x ≠ 0
  have p := mul_nonneg (dot_nonneg (g x • grad h x - h x • grad g x)) (sq_nonneg (φ x))
  --> p : 0 ≤ (g x • grad h x - h x • grad g x) ⬝ᵥ (g x • grad h x - h x • grad g x) * φ x ^ 2
  have q := mul_le_mul_of_nonneg_right (v2 x hx l) (sq_nonneg (h x))
  --> q : Gam g g x * φ x ^ 2 * h x ^ 2 ≤ v x * g x ^ 2 * h x ^ 2
  have s := mul_le_mul_of_nonneg_right (w2 x hx r) (sq_nonneg (g x))
  --> s : Gam h h x * φ x ^ 2 * g x ^ 2 ≤ w x * h x ^ 2 * g x ^ 2
  simp only [Gam, grad_mul ((a.s x hx l).differentiableAt (by simp)) ((b.s x hx r).differentiableAt (by simp)),
    add_dotProduct, dotProduct_add, sub_dotProduct, dotProduct_sub, smul_dotProduct, dotProduct_smul, smul_eq_mul] at p q s ⊢
  --> q : grad g x ⬝ᵥ grad g x * φ x ^ 2 * h x ^ 2 ≤ v x * g x ^ 2 * h x ^ 2
  --> s : grad h x ⬝ᵥ grad h x * φ x ^ 2 * g x ^ 2 ≤ w x * h x ^ 2 * g x ^ 2
  --> p : 0 ≤ (g x * (g x * grad h x ⬝ᵥ grad h x - h x * grad g x ⬝ᵥ grad h x) - h x * (g x * grad h x ⬝ᵥ grad g x - h x * grad g x ⬝ᵥ grad g x)) * φ x ^ 2
  --> ⊢ (g x * (g x * grad h x ⬝ᵥ grad h x + h x * grad g x ⬝ᵥ grad h x) + h x * (g x * grad h x ⬝ᵥ grad g x + h x * grad g x ⬝ᵥ grad g x)) * φ x ^ 2 ≤ 2 * (v x + w x) * (g x * h x) ^ 2
  linarith
lemma Tame.prod {ι} (s : Finset ι) {g : ι → Conf N → ℝ} (h : ∀ i, Tame φ (g i)) : Tame φ fun x => ∏ i ∈ s, g i x := by
  classical
  induction s using Finset.induction_on with
  --> ⊢ Tame φ fun x => ∏ i ∈ ∅, g i x
  | empty => simpa using Tame.const φ 1
  --> a : ι;  ha : a ∉ s;  ih : Tame φ fun x => ∏ i ∈ s, g i x  ⊢ Tame φ fun x => ∏ i ∈ insert a s, g i x
  | insert a s ha ih => simpa only [Finset.prod_insert ha] using (h a).mul ih

def om (x : Conf N) : ℝ := (1 + nsq x)⁻¹
lemma om_pos (x : Conf N) : 0 < om x := by have := nsq_nonneg x; unfold om; /-> this : 0 ≤ nsq x  ⊢ 0 < (1 + nsq x)⁻¹ -/ positivity
lemma tame_om (hi : Integrable fun x => φ x ^ 2) : Tame φ om := by
  have n (x : Conf N) : 1 + nsq x ≠ 0 := by have := nsq_nonneg x; /-> this : 0 ≤ nsq x -/ positivity
  have s : ContDiff ℝ (⊤ : ℕ∞) (om (N := N)) := ContDiff.inv (by unfold nsq; fun_prop) n
  refine ⟨s.continuous, fun _ _ _ => s.contDiffAt, _, hi.const_mul 4, fun x _ _ => ?_⟩
  --> x : Conf N;  x✝¹ : x ∈ Om N;  x✝ : om x ≠ 0  ⊢ Gam om om x * φ x ^ 2 ≤ 4 * φ x ^ 2 * om x ^ 2
  have j : grad om x = _ := (((Jet.const x 1).add (jet_nsq x)).inv (n x)).gr
  --> j : grad om x = -((1 + nsq x) ^ 2)⁻¹ • (0 + 2 • xv x)
  have := nsq_nonneg x
  --> this : 0 ≤ nsq x
  simp only [Gam, j, zero_add, smul_dotProduct, dotProduct_smul, smul_eq_mul, xv_xv, om]
  --> ⊢ -((1 + nsq x) ^ 2)⁻¹ * (2 * (-((1 + nsq x) ^ 2)⁻¹ * (2 * nsq x))) * φ x ^ 2 ≤ 4 * φ x ^ 2 * (1 + nsq x)⁻¹ ^ 2
  rw [← sub_nonneg]
  --> ⊢ 0 ≤ 4 * φ x ^ 2 * (1 + nsq x)⁻¹ ^ 2 - …
  exact (show 0 ≤ 4 * φ x ^ 2 * (1 + nsq x + nsq x ^ 2) / (1 + nsq x) ^ 4 by positivity).trans_eq (by field_simp; /-> ⊢ 4 * φ x ^ 2 * (1 + nsq x + nsq x ^ 2) = φ x ^ 2 * (4 * (1 + nsq x) ^ 2 - nsq x * 2 ^ 2) -/ ring)

def g0 (x : Conf N) : ℝ := om x * ∏ p : Fin N × Fin N, if p.1 = p.2 then 1 else sd p.1 p.2 x * om x * 4⁻¹

/-- `φ` is square integrable, even after division by any of the distances. -/
def Fine (φ : Conf N → ℝ) : Prop := Integrable (fun x => φ x ^ 2) ∧
  ∀ i j, i ≠ j → ∃ w : Conf N → ℝ, Integrable w ∧ ∀ x, φ x ^ 2 ≤ w x * sd i j x

lemma Fine.zero (h : Fine φ) (hx : x ∉ Om N) : φ x = 0 := by
  obtain ⟨i, j, a, b⟩ := Function.not_injective_iff.1 hx
  --> i j : Fin N;  a : x i = x j;  b : i ≠ j
  obtain ⟨w, -, c⟩ := h.2 i j b
  --> w : Conf N → ℝ;  c : ∀ (x : Conf N), φ x ^ 2 ≤ w x * sd i j x
  simpa [sd, a] using c x
lemma Fine.tame (h : Fine φ) : Tame φ g0 := by
  refine (tame_om h.1).mul (Tame.prod _ fun p => ?_)
  --> p : Fin N × Fin N  ⊢ Tame φ fun x => if p.1 = p.2 then 1 else sd p.1 p.2 x * om x * 4⁻¹
  by_cases e : p.1 = p.2
  --> e : p.1 = p.2
  · simpa [e] using Tame.const φ 1
  --> e : ¬p.1 = p.2
  simp only [if_neg e]
  --> ⊢ Tame φ fun x => sd p.1 p.2 x * om x * 4⁻¹
  obtain ⟨w, a, b⟩ := h.2 _ _ e
  --> w : Conf N → ℝ;  a : Integrable w volume;  b : ∀ (x : Conf N), φ x ^ 2 ≤ w x * sd p.1 p.2 x
  refine (Tame.mul ⟨by unfold sd; fun_prop, fun _ _ _ => by unfold sd; fun_prop, _, a.const_mul 8, fun x _ _ => ?_⟩ (tame_om h.1)).mul (Tame.const _ _)
  --> x : Conf N;  x✝¹ : x ∈ Om N;  x✝ : sd p.1 p.2 x ≠ 0
  --> ⊢ Gam (sd p.1 p.2) (sd p.1 p.2) x * φ x ^ 2 ≤ 8 * w x * sd p.1 p.2 x ^ 2
  rw [Gam, (jet_sd e x).gr, sv_sv e]; /-> ⊢ 8 * sd p.1 p.2 x * φ x ^ 2 ≤ 8 * w x * sd p.1 p.2 x ^ 2 -/ nlinarith [b x, sd_nonneg p.1 p.2 x]
lemma g0_pos (hx : x ∈ Om N) : 0 < g0 x := by
  refine mul_pos (om_pos x) (Finset.prod_pos fun p _ => ?_)
  --> p : Fin N × Fin N;  x✝ : p ∈ Finset.univ  ⊢ 0 < if p.1 = p.2 then 1 else sd p.1 p.2 x * om x * 4⁻¹
  split_ifs with h
  --> h : p.1 = p.2  ⊢ 0 < 1
  · norm_num
  --> h : ¬p.1 = p.2  ⊢ 0 < sd p.1 p.2 x * om x * 4⁻¹
  · have := sd_pos hx h; have := om_pos x; /-> this✝ : 0 < sd p.1 p.2 x;  this : 0 < om x -/ positivity
lemma g0_zero (hx : x ∉ Om N) : g0 x = 0 := by
  obtain ⟨i, j, a, b⟩ := Function.not_injective_iff.1 hx
  --> i j : Fin N;  a : x i = x j;  b : i ≠ j
  exact mul_eq_zero_of_right _ (Finset.prod_eq_zero (Finset.mem_univ (i, j)) (by simp [b, sd, a]))
lemma g0_le (x : Conf N) : g0 x ≤ om x := by
  have o := om_pos x
  --> o : 0 < om x
  refine mul_le_of_le_one_right o.le (Finset.prod_le_one (fun p _ => ?_) fun p _ => ?_)
  --> p : Fin N × Fin N;  x✝ : p ∈ Finset.univ  ⊢ 0 ≤ if p.1 = p.2 then 1 else sd p.1 p.2 x * om x * 4⁻¹
  · have := sd_nonneg p.1 p.2 x; /-> this : 0 ≤ sd p.1 p.2 x -/ positivity
  --> p : Fin N × Fin N;  x✝ : p ∈ Finset.univ  ⊢ (if p.1 = p.2 then 1 else sd p.1 p.2 x * om x * 4⁻¹) ≤ 1
  split_ifs; /-> h✝ : p.1 = p.2  ⊢ 1 ≤ 1 -/ · rfl
  --> h✝ : ¬p.1 = p.2  ⊢ sd p.1 p.2 x * om x * 4⁻¹ ≤ 1
  have := nsq_nonneg x
  --> this : 0 ≤ nsq x
  rw [om, sd_eq]; field_simp
  --> ⊢ ‖x p.1 - x p.2‖ ^ 2 ≤ (1 + nsq x) * 4
  nlinarith [le_nsq x p.1, le_nsq x p.2, pow_le_pow_left₀ (norm_nonneg _) (norm_sub_le (x p.1) (x p.2)) 2, sq_nonneg (‖x p.1‖ - ‖x p.2‖)]
lemma g0_perm (σ : Equiv.Perm (Fin N)) (x : Conf N) : g0 (x ∘ σ) = g0 x := by
  have : om (x ∘ σ) = om x := by simp only [om, nsq_eq, Function.comp, Equiv.sum_comp σ fun i => ‖x i‖ ^ 2]
  rw [g0, g0, this]; congr 1
  --> ⊢ (∏ p, if p.1 = p.2 then 1 else sd p.1 p.2 (x ∘ ⇑σ) * om x * 4⁻¹) = ∏ p, if p.1 = p.2 then 1 else sd p.1 p.2 x * om x * 4⁻¹
  exact Fintype.prod_equiv (σ.prodCongr σ) _ _ fun p => by simp [sd]

def cut (g : Conf N → ℝ) (n : ℕ) (x : Conf N) : ℝ := Real.smoothTransition (n * g x - 1)

structure Exh (φ g : Conf N → ℝ) : Prop where
  t : Tame φ g
  z : ∀ x, x ∉ Om N → g x = 0
  le : ∀ x, g x ≤ om x
  p : ∀ x, g x ≤ 0 → φ x = 0
lemma Fine.exh (h : Fine φ) : Exh φ g0 :=
  ⟨h.tame, fun _ => g0_zero, g0_le, fun x a => h.zero fun hx => (g0_pos hx).not_ge a⟩

lemma Exh.test (e : Exh φ g) (n : ℕ) : Test (cut g n) ∧ ContDiff ℝ (⊤ : ℕ∞) (cut g n) ∧ ∀ x ∈ tsupport (cut g n), 0 < g x := by
  have s : tsupport (cut g n) ⊆ {x | 1 ≤ n * g x} :=
    closure_minimal (fun x hx => by
      --> x : Conf N;  hx : x ∈ Function.support (cut g n)  ⊢ x ∈ {x | 1 ≤ ↑n * g x}
      by_contra c; /-> c : x ∉ {x | 1 ≤ ↑n * g x}  ⊢ False -/ exact hx (Real.smoothTransition.zero_of_nonpos (by simp at c; /-> c : ↑n * g x < 1  ⊢ ↑n * g x - 1 ≤ 0 -/ linarith)))
      (isClosed_le continuous_const (continuous_const.mul e.t.c))
  have p (x) (hx : x ∈ tsupport (cut g n)) : 0 < g x := pos_of_mul_pos_right (one_pos.trans_le (s hx)) n.cast_nonneg
  have o (x) (hx : x ∈ tsupport (cut g n)) : x ∈ Om N := by_contra fun c => (p x hx).ne' (e.z x c)
  have c : ContDiff ℝ (⊤ : ℕ∞) (cut g n) := contDiff_iff_contDiffAt.2 fun x => by
    --> x : Conf N  ⊢ ContDiffAt ℝ (↑⊤) (cut g n) x
    by_cases h : x ∈ tsupport (cut g n)
    --> h : x ∈ tsupport (cut g n)
    · exact Real.smoothTransition.contDiffAt.comp x ((contDiffAt_const.mul (e.t.s x (o x h) (p x h).ne')).sub contDiffAt_const)
    --> h : x ∉ tsupport (cut g n)
    · exact (contDiffAt_const (c := 0)).congr_of_eventuallyEq (notMem_tsupport_iff_eventuallyEq.1 h)
  refine ⟨⟨c.of_le (by simp), ?_, o⟩, c, p⟩
  --> ⊢ HasCompactSupport (cut g n)
  refine (isCompact_closedBall (0 : Conf N) n).of_isClosed_subset (isClosed_tsupport _) fun x hx => ?_
  --> x : Conf N;  hx : x ∈ tsupport (cut g n)  ⊢ x ∈ Metric.closedBall 0 ↑n
  rw [mem_closedBall_zero_iff, pi_norm_le_iff_of_nonneg n.cast_nonneg]
  --> ⊢ ∀ (i : Fin N), ‖x i‖ ≤ ↑n
  intro i
  --> i : Fin N
  have := nsq_nonneg x
  --> this : 0 ≤ nsq x
  have a : 1 ≤ n * om x := le_trans (s hx) (by gcongr; /-> ⊢ g x ≤ om x -/ exact e.le x)
  rw [om, le_mul_inv_iff₀ (by positivity)] at a
  --> a : 1 * (1 + nsq x) ≤ ↑n
  nlinarith [le_nsq x i, sq_nonneg (‖x i‖ - 1)]

lemma ev_big {c : ℝ} (h : 0 < c) : ∀ᶠ n : ℕ in atTop, 2 < n * c :=
  (tendsto_natCast_atTop_atTop.atTop_mul_const h).eventually_gt_atTop 2
lemma cut_sq (g : Conf N → ℝ) (n x) : cut g n x ^ 2 ≤ 1 :=
  pow_le_one₀ (Real.smoothTransition.nonneg _) (Real.smoothTransition.le_one _)

lemma Exh.lim (e : Exh φ g) {F : Conf N → ℝ} (hF : Integrable fun x => φ x * F x) :
    Tendsto (fun n => ∫ x, cut g n x ^ 2 * (φ x * F x)) atTop (𝓝 (∫ x, φ x * F x)) := by
  refine tendsto_integral_of_dominated_convergence _ (fun n => ((e.test n).1.c1.continuous.pow 2).aestronglyMeasurable.mul hF.1) hF.norm
    (fun n => .of_forall fun x => ?_) (.of_forall fun x => ?_)
  --> n : ℕ;  x : Conf N  ⊢ ‖cut g n x ^ 2 * (φ x * F x)‖ ≤ ‖φ x * F x‖
  · rw [norm_mul, Real.norm_of_nonneg (sq_nonneg _)]; /-> ⊢ cut g n x ^ 2 * ‖φ x * F x‖ ≤ ‖φ x * F x‖ -/ exact mul_le_of_le_one_left (norm_nonneg _) (cut_sq ..)
  --> x : Conf N  ⊢ Tendsto (fun n => cut g n x ^ 2 * (φ x * F x)) atTop (𝓝 (φ x * F x))
  rcases le_or_gt (g x) 0 with h | h
  --> h : g x ≤ 0
  · simp [e.p x h]
  --> h : 0 < g x
  refine tendsto_const_nhds.congr' ((ev_big h).mono fun n hn => ?_)
  --> n : ℕ;  hn : 2 < ↑n * g x  ⊢ φ x * F x = (fun n => cut g n x ^ 2 * (φ x * F x)) n
  simp [cut, Real.smoothTransition.one_of_one_le (show 1 ≤ n * g x - 1 by linarith)]

lemma Exh.gam (e : Exh φ g) (hφ : ∀ x ∈ Om N, ContinuousAt φ x) :
    Tendsto (fun n => ∫ x, Gam (cut g n) (cut g n) x * φ x ^ 2) atTop (𝓝 0) := by
  let s (t : ℝ) := Real.smoothTransition (t - 1)
  have sc : ContDiff ℝ 1 s := (Real.smoothTransition.contDiff (n := 1)).comp (by fun_prop)
  have z2 (t : ℝ) (h : 2 < t) : deriv s t = 0 := by
    rw [EventuallyEq.deriv_eq (f := fun _ => 1), deriv_const]
    --> ⊢ s =ᶠ[𝓝 t] fun x => 1
    filter_upwards [lt_mem_nhds h] with u hu using Real.smoothTransition.one_of_one_le (by linarith)
  have z1 (t : ℝ) (h : t < 1) : deriv s t = 0 := by
    rw [EventuallyEq.deriv_eq (f := fun _ => 0), deriv_const]
    --> ⊢ s =ᶠ[𝓝 t] fun x => 0
    filter_upwards [gt_mem_nhds h] with u hu using Real.smoothTransition.zero_of_nonpos (by linarith)
  obtain ⟨C, hC⟩ : ∃ C, ∀ t, ‖(t * deriv s t) ^ 2‖ ≤ C := by
    refine Continuous.bounded_above_of_compact_support ((continuous_id.mul (sc.continuous_deriv le_rfl)).pow 2)
      (HasCompactSupport.intro (isCompact_Icc (a := 1) (b := 2)) fun t ht => ?_)
    --> t : ℝ;  ht : t ∉ Icc 1 2  ⊢ (t * deriv s t) ^ 2 = 0
    rcases not_and_or.1 ht with h | h
    --> h : ¬1 ≤ t
    · simp [z1 t (not_le.1 h)]
    --> h : ¬t ≤ 2
    · simp [z2 t (not_le.1 h)]
  have C0 := (norm_nonneg _).trans (hC 0)
  --> C0 : 0 ≤ C
  obtain ⟨w, w1, w2⟩ := e.t.b
  --> w : Conf N → ℝ;  w1 : Integrable w volume
  --> w2 : ∀ x ∈ Om N, g x ≠ 0 → Gam g g x * φ x ^ 2 ≤ w x * g x ^ 2
  have key (n : ℕ) (x) (h : x ∈ tsupport (cut g n)) : Gam (cut g n) (cut g n) x = (deriv s (n * g x) * n) ^ 2 * Gam g g x := by
    have : grad (cut g n) x = _ := grad_comp (u := fun t => s (n * t)) (f := g)
      ((sc.differentiable (by simp) _).hasDerivAt.comp (g x) ((hasDerivAt_id' _).const_mul (n : ℝ)))
      ((e.t.s x ((e.test n).1.sub h) ((e.test n).2.2 x h).ne').differentiableAt (by simp))
    --> this : grad (cut g n) x = (deriv s (↑n * g x) * (↑n * 1)) • grad g x
    simp only [Gam, this, smul_dotProduct, dotProduct_smul, smul_eq_mul]; /-> ⊢ deriv s (↑n * g x) * (↑n * 1) * (deriv s (↑n * g x) * (↑n * 1) * grad g x ⬝ᵥ grad g x) = (deriv s (↑n * g x) * ↑n) ^ 2 * grad g x ⬝ᵥ grad g x -/ ring
  rw [← integral_zero (Conf N) ℝ (μ := volume)]
  --> ⊢ Tendsto (fun n => ∫ (x : Conf N), Gam (cut g n) (cut g n) x * φ x ^ 2) atTop (𝓝 (∫ (x : Conf N), 0))
  refine tendsto_integral_of_dominated_convergence _ (fun n => ((e.test n).1.igam (g := fun x => φ x ^ 2) fun x hx => (hφ x hx).pow 2).1) (w1.abs.const_mul C)
    (fun n => .of_forall fun x => ?_) (.of_forall fun x => tendsto_const_nhds.congr' ?_)
  --> n : ℕ;  x : Conf N  ⊢ ‖Gam (cut g n) (cut g n) x * φ x ^ 2‖ ≤ C * |w x|
  · rw [Real.norm_of_nonneg (mul_nonneg (Gam_nonneg ..) (sq_nonneg _))]
    --> ⊢ Gam (cut g n) (cut g n) x * φ x ^ 2 ≤ C * |w x|
    by_cases h : x ∈ tsupport (cut g n)
    --> h : x ∈ tsupport (cut g n)
    · have a := mul_le_mul_of_nonneg_left (w2 x ((e.test n).1.sub h) ((e.test n).2.2 x h).ne') (sq_nonneg (deriv s (n * g x) * n))
      --> a : (deriv s (↑n * g x) * ↑n) ^ 2 * (Gam g g x * φ x ^ 2) ≤ (deriv s (↑n * g x) * ↑n) ^ 2 * (w x * g x ^ 2)
      have b := mul_le_mul_of_nonneg_right ((le_abs_self _).trans (hC (n * g x))) (abs_nonneg (w x))
      --> b : (↑n * g x * deriv s (↑n * g x)) ^ 2 * |w x| ≤ C * |w x|
      have c := mul_le_mul_of_nonneg_left (le_abs_self (w x)) (sq_nonneg (n * g x * deriv s (n * g x)))
      --> c : (↑n * g x * deriv s (↑n * g x)) ^ 2 * w x ≤ (↑n * g x * deriv s (↑n * g x)) ^ 2 * |w x|
      rw [key n x h]; /-> ⊢ (deriv s (↑n * g x) * ↑n) ^ 2 * Gam g g x * φ x ^ 2 ≤ C * |w x| -/ linarith
    --> h : x ∉ tsupport (cut g n)
    · simp [Gam, grad_zero h]; /-> ⊢ 0 ≤ C * |w x| -/ positivity
  --> x : Conf N  ⊢ (fun x => 0) =ᶠ[atTop] fun n => Gam (cut g n) (cut g n) x * φ x ^ 2
  rcases le_or_gt (g x) 0 with h | h
  --> h : g x ≤ 0
  · exact .of_forall fun n => by simp [Gam, grad_zero (mt ((e.test n).2.2 x) h.not_gt)]
  --> h : 0 < g x
  filter_upwards [ev_big h] with n hn
  --> n : ℕ;  hn : 2 < ↑n * g x  ⊢ 0 = Gam (cut g n) (cut g n) x * φ x ^ 2
  by_cases h : x ∈ tsupport (cut g n)
  --> h : x ∈ tsupport (cut g n)
  · simp [key n x h, z2 _ hn]
  --> h : x ∉ tsupport (cut g n)
  · simp [Gam, grad_zero h]

lemma Exh.form (e : Exh φ g) (hφ : ∀ x ∈ Om N, ContDiffAt ℝ 2 φ x) (hF : Integrable fun x => φ x * Ham E φ x) :
    Tendsto (fun n => Form E (fun x => cut g n x * φ x) (fun x => cut g n x * φ x)) atTop (𝓝 (∫ x, φ x * Ham E φ x)) := by
  simpa [ims_one E (e.test _).1 hφ] using (e.lim hF).add ((e.gam fun x hx => (hφ x hx).continuousAt).const_mul (hbar ^ 2 / 2))

lemma kinetic_eq (ψ : Conf N → ℝ) (x) : kinetic ψ x = Gam ψ ψ x / 2 := by
  simp only [kinetic, Gam, dotProduct, Fintype.sum_prod_type, Finset.sum_div, grad, ee, sq]

lemma state_fine (s : IsState N N ψ) : Fine ψ := by
  obtain ⟨c, k, a, one⟩ := s
  --> c : ContDiff ℝ (↑⊤) ψ;  k : HasCompactSupport ψ
  --> a : ∀ (i j : Fin N), i ≠ j → (↑i < N ↔ ↑j < N) → ∀ (x : Fin N → Space), ψ (x ∘ ⇑(Equiv.swap i j)) = -ψ x
  --> one : ∫ (x : Fin N → Space), ψ x ^ 2 = 1
  refine ⟨integrable_of_integral_eq_one one, fun i j h => ?_⟩
  --> i j : Fin N;  h : i ≠ j  ⊢ ∃ w, Integrable w volume ∧ ∀ (x : Conf N), ψ x ^ 2 ≤ w x * sd i j x
  obtain ⟨K, hK⟩ := c.lipschitzWith_of_hasCompactSupport k (by simp)
  --> K : NNReal;  hK : LipschitzWith K ψ
  refine ⟨(tsupport ψ).indicator fun _ => (K : ℝ) ^ 2,
    (integrable_indicator_iff (isClosed_tsupport ψ).measurableSet).2 (integrableOn_const k.measure_lt_top.ne), fun x => ?_⟩
  --> x : Conf N  ⊢ ψ x ^ 2 ≤ (tsupport ψ).indicator (fun x => ↑K ^ 2) x * sd i j x
  by_cases hx : x ∈ tsupport ψ
  swap; /-> hx : x ∉ tsupport ψ -/ · simp [hx, image_eq_zero_of_notMem_tsupport hx]
  --> hx : x ∈ tsupport ψ
  have d : dist x (x ∘ Equiv.swap i j) ≤ ‖x i - x j‖ := (dist_pi_le_iff (norm_nonneg _)).2 fun l => by
    --> l : Fin N  ⊢ dist (x l) ((x ∘ ⇑(Equiv.swap i j)) l) ≤ ‖x i - x j‖
    simp only [Function.comp, Equiv.swap_apply_def, dist_eq_norm]
    --> ⊢ ‖x l - x (if l = i then j else if l = j then i else l)‖ ≤ ‖x i - x j‖
    split_ifs with p q <;> simp [*, norm_sub_rev]
  have b := (hK.dist_le_mul x (x ∘ Equiv.swap i j)).trans (mul_le_mul_of_nonneg_left d K.2)
  --> b : dist (ψ x) (ψ (x ∘ ⇑(Equiv.swap i j))) ≤ ↑K * ‖x i - x j‖
  rw [a i j h (by simp), Real.dist_eq] at b
  --> b : |ψ x - -ψ x| ≤ ↑K * ‖x i - x j‖
  have := pow_le_pow_left₀ (abs_nonneg _) b 2
  --> this : |ψ x - -ψ x| ^ 2 ≤ (↑K * ‖x i - x j‖) ^ 2
  rw [sq_abs] at this
  --> this : (ψ x - -ψ x) ^ 2 ≤ (↑K * ‖x i - x j‖) ^ 2
  rw [indicator_of_mem hx, sd_eq]; /-> ⊢ ψ x ^ 2 ≤ ↑K ^ 2 * ‖x i - x j‖ ^ 2 -/ nlinarith [sq_nonneg (ψ x)]

lemma le_of_eps {a b : ℝ} (h : ∀ ε > 0, 0 ≤ a + ε * b) : 0 ≤ a := by
  have : Tendsto (fun ε : ℝ => a + ε * b) (𝓝[>] 0) (𝓝 (a + 0 * b)) := (Continuous.tendsto (by fun_prop) 0).mono_left nhdsWithin_le_nhds
  simpa using ge_of_tendsto this (eventually_nhdsWithin_of_forall h)

/-- It is enough to bound the energy of functions that vanish near the collisions. -/
theorem lower_of_test (H : ∀ f : Conf N → ℝ, Test f → Anti f → 0 ≤ Form E f f) (s : IsState N N ψ) : E ≤ energy ψ := by
  have fi := state_fine s
  --> fi : Fine ψ
  obtain ⟨c, k, a, one⟩ := s
  --> c : ContDiff ℝ (↑⊤) ψ;  k : HasCompactSupport ψ
  --> a : ∀ (i j : Fin N), i ≠ j → (↑i < N ↔ ↑j < N) → ∀ (x : Fin N → Space), ψ (x ∘ ⇑(Equiv.swap i j)) = -ψ x
  --> one : ∫ (x : Fin N → Space), ψ x ^ 2 = 1
  have c1 : ContDiff ℝ 1 ψ := c.of_le (by simp)
  have cc := c.continuous
  --> cc : Continuous ψ
  have iG : Integrable (Gam ψ ψ) := (continuous_iff_continuousAt.2 fun x => Gam_cont c1.contDiffAt c1.contDiffAt).integrable_of_hasCompactSupport
    (HasCompactSupport.intro k fun x hx => by simp [Gam, grad_zero hx])
  have iV : Integrable fun x => potential x * ψ x ^ 2 := by
    simp only [potential, Finset.sum_mul, add_mul]
    --> ⊢ Integrable (fun x => ∑ x_1, (∑ i < x_1, 1 / ‖x x_1 - x i‖ * ψ x ^ 2 + ‖x x_1‖ ^ 2 / 2 * ψ x ^ 2)) volume
    refine integrable_finsetSum _ fun i _ => (integrable_finsetSum _ fun j hj => ?_).fun_add
      (Continuous.integrable_of_hasCompactSupport (by fun_prop) (HasCompactSupport.intro k fun x hx => by simp [image_eq_zero_of_notMem_tsupport hx]))
    --> i : Fin N;  x✝ : i ∈ Finset.univ;  j : Fin N;  hj : j ∈ Finset.Iio i
    --> ⊢ Integrable (fun x => 1 / ‖x i - x j‖ * ψ x ^ 2) volume
    obtain ⟨w, w1, w2⟩ := fi.2 i j (Finset.mem_Iio.1 hj).ne'
    --> w : Conf N → ℝ;  w1 : Integrable w volume;  w2 : ∀ (x : Conf N), ψ x ^ 2 ≤ w x * sd i j x
    have := cc.measurable
    --> this : Measurable ψ
    refine (w1.abs.fun_add fi.1).mono' (Measurable.aestronglyMeasurable (by fun_prop)) (.of_forall fun x => ?_)
    --> x : Conf N  ⊢ ‖1 / ‖x i - x j‖ * ψ x ^ 2‖ ≤ |w x| + ψ x ^ 2
    rw [Real.norm_of_nonneg (by positivity), one_div, inv_mul_eq_div]
    --> ⊢ ψ x ^ 2 / ‖x i - x j‖ ≤ |w x| + ψ x ^ 2
    refine div_le_of_le_mul₀ (norm_nonneg _) (by positivity) ?_
    --> ⊢ ψ x ^ 2 ≤ (|w x| + ψ x ^ 2) * ‖x i - x j‖
    have b := (w2 x).trans (mul_le_mul_of_nonneg_right (le_abs_self _) (sd_nonneg ..)); rw [sd_eq] at b
    --> b : ψ x ^ 2 ≤ |w x| * ‖x i - x j‖ ^ 2
    have n := norm_nonneg (x i - x j)
    --> n : 0 ≤ ‖x i - x j‖
    rcases le_total ‖x i - x j‖ 1 with h | h <;> nlinarith [mul_nonneg (abs_nonneg (w x)) n, mul_nonneg (sq_nonneg (ψ x)) n, sq_nonneg (ψ x)]
  have iF : Integrable fun x => ψ x * ((potential x - E) * ψ x) := (iV.sub' (fi.1.const_mul E)).congr (.of_forall fun x => by simp only; /-> x : Fin N → Space  ⊢ potential x * ψ x ^ 2 - E * ψ x ^ 2 = ψ x * ((potential x - E) * ψ x) -/ ring)
  have en : energy ψ - E = hbar ^ 2 / 2 * (∫ x, Gam ψ ψ x) + ∫ x, ψ x * ((potential x - E) * ψ x) := by
    have : energy ψ = ∫ x, (hbar ^ 2 / 2 * Gam ψ ψ x + ψ x * ((potential x - E) * ψ x)) + E * ψ x ^ 2 := by
      unfold energy; congr 1; ext x; rw [kinetic_eq]; /-> x : Fin N → Space  ⊢ hbar ^ 2 * (Gam ψ ψ x / 2) + potential x * ψ x ^ 2 = … -/ ring
    rw [this, integral_add ((iG.const_mul _).fun_add iF) (fi.1.const_mul _), integral_add (iG.const_mul _) iF, integral_const_mul, integral_const_mul, one]; /-> ⊢ ((hbar ^ 2 / 2 * ∫ (a : Conf N), Gam ψ ψ a) + ∫ (a : Conf N), ψ a * ((potential a - E) * ψ a)) + E * 1 - E = … -/ ring
  rw [← sub_nonneg, en]
  --> ⊢ 0 ≤ (hbar ^ 2 / 2 * ∫ (x : Conf N), Gam ψ ψ x) + ∫ (x : Conf N), ψ x * ((potential x - E) * ψ x)
  refine le_of_eps (b := hbar ^ 2 / 2 * ∫ x, Gam ψ ψ x) fun ε hε => ?_
  --> ε : ℝ;  hε : ε > 0  ⊢ 0 ≤ (… + …) + ε * (hbar ^ 2 / 2 * ∫ (x : Conf N), Gam ψ ψ x)
  have e := fi.exh
  --> e : Exh ψ g0
  have lim := ((e.lim iF).add ((e.gam fun _ _ => cc.continuousAt).const_mul (hbar ^ 2 / 2 * (1 + ε⁻¹)))).add_const (hbar ^ 2 / 2 * (1 + ε) * ∫ x, Gam ψ ψ x)
  --> lim : Tendsto (fun x => ((∫ (x_1 : Conf N), cut g0 x x_1 ^ 2 * (ψ x_1 * ((potential x_1 - E) * ψ x_1))) + hbar ^ 2 / 2 * (1 + ε⁻¹) * ∫ (x_1 : Conf N), Gam (cut g0 x) (cut g0 x) x_1 * ψ x_1 ^ 2) + hbar ^ 2 / 2 * (1 + ε) * ∫ (x : Conf N), Gam ψ ψ x) atTop (𝓝 ((∫ (x : Conf N), ψ x * ((potential x - E) * ψ x)) + hbar ^ 2 / 2 * (1 + ε⁻¹) * 0 + hbar ^ 2 / 2 * (1 + ε) * ∫ (x : Conf N), Gam ψ ψ x))
  refine (ge_of_tendsto' lim fun n => ?_).trans_eq (by ring)
  --> n : ℕ
  --> ⊢ 0 ≤ ((∫ (x : Conf N), cut g0 n x ^ 2 * (ψ x * ((potential x - E) * ψ x))) + hbar ^ 2 / 2 * (1 + ε⁻¹) * ∫ (x : Conf N), Gam (cut g0 n) (cut g0 n) x * ψ x ^ 2) + hbar ^ 2 / 2 * (1 + ε) * ∫ (x : Conf N), Gam ψ ψ x
  have t := (e.test n).1
  --> t : Test (cut g0 n)
  have t2 := t.mul (g := ψ) fun _ _ => c1.contDiffAt
  --> t2 : Test fun x => cut g0 n x * ψ x
  refine (H _ t2 fun i j h x => by simp [cut, g0_perm, a i j h (by simp)]).trans ?_
  --> ⊢ (Form E (fun x => cut g0 n x * ψ x) fun x => cut g0 n x * ψ x) ≤ …
  have i1 := t.isq (g := fun x => ψ x * ((potential x - E) * ψ x)) fun x hx => by have := pot_cont hx; /-> x : Conf N;  hx : x ∈ Om N;  this : ContinuousAt potential x  ⊢ ContinuousAt (fun x => ψ x * ((potential x - E) * ψ x)) x -/ fun_prop
  --> i1 : Integrable (fun x => cut g0 n x ^ 2 * (ψ x * ((potential x - E) * ψ x))) volume
  have i2 := (t.igam (g := fun x => ψ x ^ 2) fun x hx => by fun_prop).const_mul (hbar ^ 2 / 2 * (1 + ε⁻¹))
  --> i2 : Integrable (fun x => hbar ^ 2 / 2 * (1 + ε⁻¹) * (Gam (cut g0 n) (cut g0 n) x * ψ x ^ 2)) volume
  rw [← integral_const_mul, ← integral_const_mul, ← integral_add i1 i2, ← integral_add (i1.fun_add i2) (iG.const_mul _)]
  --> ⊢ … ≤ ∫ (a : Conf N), cut g0 n a ^ 2 * (ψ a * ((potential a - E) * ψ a)) + hbar ^ 2 / 2 * (1 + ε⁻¹) * (Gam (cut g0 n) (cut g0 n) a * ψ a ^ 2) + hbar ^ 2 / 2 * (1 + ε) * Gam ψ ψ a
  refine integral_mono (t2.dens E t2) ((i1.fun_add i2).fun_add (iG.const_mul _)) fun x => ?_
  --> x : Conf N
  --> ⊢ dens E (fun x => cut g0 n x * ψ x) (fun x => cut g0 n x * ψ x) x ≤ cut g0 n x ^ 2 * (ψ x * ((potential x - E) * ψ x)) + hbar ^ 2 / 2 * (1 + ε⁻¹) * (Gam (cut g0 n) (cut g0 n) x * ψ x ^ 2) + hbar ^ 2 / 2 * (1 + ε) * Gam ψ ψ x
  have p := mul_nonneg (inv_pos.2 hε).le (dot_nonneg ((ε * cut g0 n x) • grad ψ x - ψ x • grad (cut g0 n) x))
  --> p : 0 ≤ ε⁻¹ * ((ε * cut g0 n x) • grad ψ x - ψ x • grad (cut g0 n) x) ⬝ᵥ ((ε * cut g0 n x) • grad ψ x - ψ x • grad (cut g0 n) x)
  have q := mul_nonneg (mul_nonneg (sub_nonneg.2 (cut_sq g0 n x)) (Gam_nonneg ψ x)) (show 0 ≤ 1 + ε by positivity)
  --> q : 0 ≤ (1 - cut g0 n x ^ 2) * Gam ψ ψ x * (1 + ε)
  rw [← sub_nonneg]
  --> ⊢ 0 ≤ … - dens E (fun x => cut g0 n x * ψ x) (fun x => cut g0 n x * ψ x) x
  refine (mul_nonneg (show 0 ≤ hbar ^ 2 / 2 by positivity) (add_nonneg p q)).trans_eq ?_
  --> ⊢ hbar ^ 2 / 2 * (ε⁻¹ * ((ε * cut g0 n x) • grad ψ x - ψ x • grad (cut g0 n) x) ⬝ᵥ ((ε * cut g0 n x) • grad ψ x - ψ x • grad (cut g0 n) x) + (1 - cut g0 n x ^ 2) * Gam ψ ψ x * (1 + ε)) = …
  simp only [dens, Gam, grad_mul (t.d x) (d1 c1.contDiffAt), add_dotProduct, dotProduct_add, sub_dotProduct, dotProduct_sub, smul_dotProduct, dotProduct_smul, smul_eq_mul]
  field_simp; ring

lemma form_shift (hf : Test f) (E E' : ℝ) : Form E' f f = Form E f f + (E - E') * ∫ x, f x * f x := by
  rw [Form, Form, ← integral_const_mul, ← integral_add (hf.dens E hf) ((hf.imul fun x _ => hf.c x).const_mul _)]
  --> ⊢ ∫ (x : Conf N), dens E' f f x = ∫ (a : Conf N), dens E f f a + (E - E') * (f a * f a)
  congr 1; ext x; simp only [dens]; /-> x : Conf N  ⊢ hbar ^ 2 / 2 * Gam f f x + (potential x - E') * (f x * f x) = hbar ^ 2 / 2 * Gam f f x + (potential x - E) * (f x * f x) + (E - E') * (f x * f x) -/ ring

theorem upper_of_test (hf : Test f) (s : ContDiff ℝ (⊤ : ℕ∞) f) (a : Anti f) (neg : Form E f f < 0) :
    ∃ ψ, IsState N N ψ ∧ energy ψ < E := by
  rw [form_shift hf 0 E] at neg
  --> neg : Form 0 f f + (0 - E) * ∫ (x : Conf N), f x * f x < 0
  have p : 0 ≤ Form 0 f f := integral_nonneg fun x => by
    --> x : Conf N  ⊢ 0 x ≤ dens 0 f f x
    have := Gam_nonneg f x; have := pot_nonneg x; have := mul_self_nonneg (f x)
    --> this✝¹ : 0 ≤ Gam f f x;  this✝ : 0 ≤ potential x;  this : 0 ≤ f x * f x
    simp only [dens, sub_zero, Pi.zero_apply]; /-> ⊢ 0 ≤ hbar ^ 2 / 2 * Gam f f x + potential x * (f x * f x) -/ positivity
  have n : 0 < ∫ x, f x * f x := lt_of_le_of_ne (integral_nonneg fun x => mul_self_nonneg _) fun h => by rw [← h] at neg; /-> neg : Form 0 f f + (0 - E) * 0 < 0;  h : 0 = ∫ (x : Conf N), f x * f x  ⊢ False -/ linarith
  set m := ∫ x, f x * f x with hm
  have c : √m⁻¹ ^ 2 = m⁻¹ := Real.sq_sqrt (by positivity)
  refine ⟨fun x => √m⁻¹ * f x, ⟨contDiff_const.mul s, hf.cs.mul_left, fun i j h _ x => by simp [a i j h], ?_⟩, ?_⟩
  --> ⊢ ∫ (x : Fin N → Space), (fun x => √m⁻¹ * f x) x ^ 2 = 1
  · simp only [mul_pow, c, integral_const_mul]; simp only [sq, ← hm]; /-> ⊢ m⁻¹ * m = 1 -/ field_simp
  --> ⊢ (energy fun x => √m⁻¹ * f x) < E
  have : energy (fun x => √m⁻¹ * f x) = √m⁻¹ ^ 2 * Form 0 f f := by
    rw [energy, Form, ← integral_const_mul]; congr 1; ext x
    --> x : Fin N → Space
    --> ⊢ hbar ^ 2 * kinetic (fun x => √m⁻¹ * f x) x + potential x * (√m⁻¹ * f x) ^ 2 = √m⁻¹ ^ 2 * dens 0 f f x
    simp only [kinetic_eq, dens, Gam, grad_mul (differentiableAt_const _) (hf.d x), grad_const, smul_zero, add_zero, smul_dotProduct, dotProduct_smul, smul_eq_mul]; /-> ⊢ hbar ^ 2 * (√m⁻¹ * (√m⁻¹ * grad f x ⬝ᵥ grad f x) / 2) + potential x * (√m⁻¹ * f x) ^ 2 = √m⁻¹ ^ 2 * (hbar ^ 2 / 2 * grad f x ⬝ᵥ grad f x + (potential x - 0) * (f x * f x)) -/ ring
  rw [this, c, inv_mul_lt_iff₀ n]; /-> ⊢ Form 0 f f < m * E -/ linarith

end W
end

/-! ## A gap above one state makes the error quadratic in the residual -/
noncomputable section
open MeasureTheory Filter Topology Set
namespace W
abbrev X3 := Conf 3
variable {f g φ : X3 → ℝ} {E E₁ : ℝ}

def Odd01 (f : X3 → ℝ) : Prop := ∀ x, f (x ∘ Equiv.swap 0 1) = -f x

/-- At most one level lies below `E₁`. -/
def Gap (E₁ : ℝ) : Prop := ∃ l : (X3 → ℝ) → ℝ,
  (∀ f g t, Test f → Test g → l (fun x => f x + t * g x) = l f + t * l g) ∧
  (∀ f, l (fun x => f (x ∘ Equiv.swap 0 2)) = -l f ∧ l (fun x => f (x ∘ Equiv.swap 1 2)) = -l f) ∧
  ∀ f, Test f → Odd01 f → l f = 0 → 0 ≤ Form E₁ f f

lemma ham_shift (fi : Fine φ) (hF : Integrable fun x => φ x * Ham E φ x) (E' : ℝ) :
    (Integrable fun x => φ x * Ham E' φ x) ∧ ∫ x, φ x * Ham E' φ x = (∫ x, φ x * Ham E φ x) + (E - E') * ∫ x, φ x ^ 2 := by
  have : (fun x => φ x * Ham E' φ x) = fun x => φ x * Ham E φ x + (E - E') * φ x ^ 2 := by ext x; simp only [Ham]; /-> x : X3  ⊢ φ x * (-(hbar ^ 2 / 2) * Lap φ x + (potential x - E') * φ x) = φ x * (-(hbar ^ 2 / 2) * Lap φ x + (potential x - E) * φ x) + (E - E') * φ x ^ 2 -/ ring
  rw [this, integral_add hF (fi.1.const_mul _), integral_const_mul]
  --> ⊢ Integrable (fun x => φ x * Ham E φ x + (E - E') * φ x ^ 2) volume ∧ (∫ (a : X3), φ a * Ham E φ a) + (E - E') * ∫ (a : X3), φ a ^ 2 = …
  exact ⟨hF.fun_add (fi.1.const_mul _), rfl⟩

theorem temple (gap : Gap E₁) (fi : Fine φ) (hφ : ∀ x ∈ Om 3, ContDiffAt ℝ 2 φ x) (odd : Odd01 φ)
    (hF : Integrable fun x => φ x * Ham E φ x) {R : X3 → ℝ} (iR : Integrable R) (R0 : ∀ x, 0 ≤ R x)
    (hR : ∀ x ∈ Om 3, Ham E φ x ^ 2 ≤ potential x * R x) (E0 : 0 < E) (lt : E < E₁)
    (neg : ∫ x, φ x * Ham E₁ φ x < 0) (main : E₁ / (E₁ - E) * ∫ x, R x < ∫ x, φ x * Ham E φ x)
    (hf : Test f) (a : Anti f) : 0 ≤ Form E f f := by
  obtain ⟨l, lin, -, gap⟩ := gap
  --> l : (X3 → ℝ) → ℝ
  --> lin : ∀ (f g : Conf 3 → ℝ) (t : ℝ), Test f → Test g → (l fun x => f x + t * g x) = l f + t * l g
  --> gap : ∀ (f : Conf 3 → ℝ), Test f → Odd01 f → l f = 0 → 0 ≤ Form E₁ f f
  have e := fi.exh
  --> e : Exh φ g0
  obtain ⟨c, c0, hc⟩ := hf.cs.exists_forall_le' e.t.c.continuousOn (a := 0) fun x hx => g0_pos (hf.sub hx)
  --> c : ℝ;  c0 : 0 < c;  hc : ∀ b ∈ tsupport f, c ≤ g0 b
  have l1 := (e.form hφ (ham_shift fi hF E₁).1).eventually (gt_mem_nhds neg)
  --> l1 : ∀ᶠ (x : ℕ) in atTop, (Form E₁ (fun x_1 => cut g0 x x_1 * φ x_1) fun x_1 => cut g0 x x_1 * φ x_1) < 0
  have l2 := (((e.lim hF).const_mul 2).sub (e.form hφ hF)).eventually (lt_mem_nhds (a := E₁ / (E₁ - E) * ∫ x, R x) (by linarith))
  --> l2 : ∀ᶠ (x : ℕ) in atTop, E₁ / (E₁ - E) * ∫ (x : X3), R x < (2 * ∫ (x_1 : Conf 3), cut g0 x x_1 ^ 2 * (φ x_1 * Ham E φ x_1)) - Form E (fun x_1 => cut g0 x x_1 * φ x_1) fun x_1 => cut g0 x x_1 * φ x_1
  obtain ⟨n, n1, n2, n3⟩ := (l1.and (l2.and (ev_big c0))).exists
  --> n : ℕ;  n1 : (Form E₁ (fun x => cut g0 n x * φ x) fun x => cut g0 n x * φ x) < 0
  --> n2 : E₁ / (E₁ - E) * ∫ (x : X3), R x < (2 * ∫ (x : Conf 3), cut g0 n x ^ 2 * (φ x * Ham E φ x)) - Form E (fun x => cut g0 n x * φ x) fun x => cut g0 n x * φ x
  --> n3 : 2 < ↑n * c
  have tc := (e.test n).1
  --> tc : Test (cut g0 n)
  have one (x) (hx : x ∈ tsupport f) : cut g0 n =ᶠ[𝓝 x] fun _ => 1 := by
    have : 2 < n * g0 x := n3.trans_le (by gcongr; /-> ⊢ c ≤ g0 x -/ exact hc x hx)
    filter_upwards [(e.t.c.continuousAt.const_mul (n : ℝ)).eventually (lt_mem_nhds this)] with y hy
    --> y : X3;  hy : 2 < ↑n * g0 y  ⊢ cut g0 n y = 1
    exact Real.smoothTransition.one_of_one_le (by linarith)
  --> one : ∀ x ∈ tsupport f, cut g0 n =ᶠ[𝓝 x] fun x => 1
  have sq := cut_sq (N := 3) g0 n
  --> sq : ∀ (x : Conf 3), cut g0 n x ^ 2 ≤ 1
  have sy (x : X3) : cut g0 n (x ∘ Equiv.swap 0 1) = cut g0 n x := by simp [cut, g0_perm]
  generalize cut g0 n = χ at *
  --> χ : Conf 3 → ℝ;  n1 : (Form E₁ (fun x => χ x * φ x) fun x => χ x * φ x) < 0
  --> n2 : E₁ / (E₁ - E) * ∫ (x : X3), R x < (2 * ∫ (x : Conf 3), χ x ^ 2 * (φ x * Ham E φ x)) - Form E (fun x => χ x * φ x) fun x => χ x * φ x
  --> tc : Test χ;  one : ∀ x ∈ tsupport f, χ =ᶠ[𝓝 x] fun x => 1;  sq : ∀ (x : Conf 3), χ x ^ 2 ≤ 1
  --> sy : ∀ (x : X3), χ (x ∘ ⇑(Equiv.swap 0 1)) = χ x
  have tp := tc.mul fun x hx => c21 (hφ x hx)
  --> tp : Test fun x => χ x * φ x
  have op : Odd01 fun x => χ x * φ x := fun x => by simp [sy, odd x]
  have ln : l (fun x => χ x * φ x) ≠ 0 := fun h => (gap _ tp op h).not_gt n1
  set t := -l f / l fun x => χ x * φ x with ht
  have th := hf.add (tp.smul t)
  --> th : Test fun x => f x + t * (χ x * φ x)
  have g1 := gap _ th (fun x => by simp only [a 0 1 (by decide), sy, odd x]; ring) (by rw [lin _ _ t hf tp, ht]; field_simp; /-> ⊢ l f * (1 + -1) = 0 -/ ring)
  --> g1 : 0 ≤ Form E₁ (fun x => f x + t * (χ x * φ x)) fun x => f x + t * (χ x * φ x)
  have cross : Form E f (fun x => χ x * φ x) = ∫ x, f x * (χ x * Ham E φ x) := by
    have : Form E f (fun x => χ x * φ x) = Form E f φ := by
      unfold Form; congr 1; ext x
      --> x : Conf 3  ⊢ dens E f (fun x => χ x * φ x) x = dens E f φ x
      by_cases hx : x ∈ tsupport f
      --> hx : x ∈ tsupport f
      · have : (fun x => χ x * φ x) =ᶠ[𝓝 x] φ := (one x hx).mono fun y hy => by simp [hy]
        simp [dens, Gam, grad_congr this, (one x hx).self_of_nhds]
      --> hx : x ∉ tsupport f
      · simp [dens, Gam, grad_zero hx, image_eq_zero_of_notMem_tsupport hx]
    rw [this, form_eq E hf hφ]; congr 1; ext x
    --> x : Conf 3  ⊢ f x * Ham E φ x = f x * (χ x * Ham E φ x)
    by_cases hx : x ∈ tsupport f
    --> hx : x ∈ tsupport f
    · simp [(one x hx).self_of_nhds]
    --> hx : x ∉ tsupport f
    · simp [image_eq_zero_of_notMem_tsupport hx]
  have ex := form_add E hf tp t
  --> ex : (Form E (fun x => f x + t * (χ x * φ x)) fun x => f x + t * (χ x * φ x)) = (Form E f f + 2 * t * Form E f fun x => χ x * φ x) + t ^ 2 * Form E (fun x => χ x * φ x) fun x => χ x * φ x
  have i1 := hf.imul (g := fun x => χ x * Ham E φ x) fun x hx => (tc.c x).mul (Ham_cont hx (hφ x hx))
  --> i1 : Integrable (fun x => f x * (χ x * Ham E φ x)) volume
  have i2 := tc.isq (g := fun x => φ x * Ham E φ x) fun x hx => (hφ x hx).continuousAt.mul (Ham_cont hx (hφ x hx))
  --> i2 : Integrable (fun x => χ x ^ 2 * (φ x * Ham E φ x)) volume
  have E1 : 0 < E₁ := by linarith
  have dE : 0 < E₁ - E := by linarith
  have j1 := (i1.const_mul (2 * t)).fun_add (i2.const_mul (2 * t ^ 2))
  --> j1 : Integrable (fun i => 2 * t * (f i * (χ i * Ham E φ i)) + 2 * t ^ 2 * (χ i ^ 2 * (φ i * Ham E φ i))) volume
  have key := integral_mono (j1.fun_add ((th.dens E₁ th).const_mul (E / E₁))) ((th.dens E th).fun_add (iR.const_mul (t ^ 2 * (E₁ / (E₁ - E))))) (fun x => by
    --> x : Conf 3
    --> ⊢ 2 * t * (f x * (χ x * Ham E φ x)) + 2 * t ^ 2 * (χ x ^ 2 * (φ x * Ham E φ x)) + E / E₁ * dens E₁ (fun x => f x + t * (χ x * φ x)) (fun x => f x + t * (χ x * φ x)) x ≤ dens E (fun x => f x + t * (χ x * φ x)) (fun x => f x + t * (χ x * φ x)) x + t ^ 2 * (E₁ / (E₁ - E)) * R x
    have G := Gam_nonneg (fun x => f x + t * (χ x * φ x)) x
    --> G : 0 ≤ Gam (fun x => f x + t * (χ x * φ x)) (fun x => f x + t * (χ x * φ x)) x
    have V := pot_nonneg x; have r := R0 x
    --> V : 0 ≤ potential x;  r : 0 ≤ R x
    have b : (χ x * Ham E φ x) ^ 2 ≤ potential x * R x := by
      by_cases hx : x ∈ tsupport χ
      --> hx : x ∈ tsupport χ
      · nlinarith [hR x (tc.sub hx), sq x, sq_nonneg (Ham E φ x)]
      --> hx : x ∉ tsupport χ
      · simp [image_eq_zero_of_notMem_tsupport hx]; /-> ⊢ 0 ≤ potential x * R x -/ positivity
    have am := two_mul_le_add_of_sq_le_mul (a := (E₁ - E) / E₁ * potential x * (f x + t * (χ x * φ x)) ^ 2)
      (b := t ^ 2 * (E₁ / (E₁ - E)) * R x) (r := t * (f x + t * (χ x * φ x)) * (χ x * Ham E φ x)) (by positivity) (by positivity)
      (by rw [mul_pow]; /-> ⊢ (t * (f x + t * (χ x * φ x))) ^ 2 * (χ x * Ham E φ x) ^ 2 ≤ (E₁ - E) / E₁ * potential x * (f x + t * (χ x * φ x)) ^ 2 * (t ^ 2 * (E₁ / (E₁ - E)) * R x) -/ refine (mul_le_mul_of_nonneg_left b (sq_nonneg _)).trans_eq (by field_simp))
    --> am : 2 * (t * (f x + t * (χ x * φ x)) * (χ x * Ham E φ x)) ≤ (E₁ - E) / E₁ * potential x * (f x + t * (χ x * φ x)) ^ 2 + t ^ 2 * (E₁ / (E₁ - E)) * R x
    have G2 : 0 ≤ (E₁ - E) / E₁ * (hbar ^ 2 / 2) := by positivity
    rw [← sub_nonneg] at am ⊢
    --> am : 0 ≤ … - 2 * (t * (f x + t * (χ x * φ x)) * (χ x * Ham E φ x))
    --> ⊢ 0 ≤ … - (2 * t * (f x * (χ x * Ham E φ x)) + 2 * t ^ 2 * (χ x ^ 2 * (φ x * Ham E φ x)) + E / E₁ * dens E₁ (fun x => f x + t * (χ x * φ x)) (fun x => f x + t * (χ x * φ x)) x)
    refine (add_nonneg am (mul_nonneg G2 G)).trans_eq ?_
    --> ⊢ (E₁ - E) / E₁ * potential x * (f x + t * (χ x * φ x)) ^ 2 + t ^ 2 * (E₁ / (E₁ - E)) * R x - 2 * (t * (f x + t * (χ x * φ x)) * (χ x * Ham E φ x)) + (E₁ - E) / E₁ * (hbar ^ 2 / 2) * Gam (fun x => f x + t * (χ x * φ x)) (fun x => f x + t * (χ x * φ x)) x = …
    simp only [dens]; field_simp; ring)
  --> key : ∫ (x : Conf 3), 2 * t * (f x * (χ x * Ham E φ x)) + 2 * t ^ 2 * (χ x ^ 2 * (φ x * Ham E φ x)) + E / E₁ * dens E₁ (fun x => f x + t * (χ x * φ x)) (fun x => f x + t * (χ x * φ x)) x ≤ ∫ (x : Conf 3), dens E (fun x => f x + t * (χ x * φ x)) (fun x => f x + t * (χ x * φ x)) x + t ^ 2 * (E₁ / (E₁ - E)) * R x
  rw [integral_add j1 ((th.dens E₁ th).const_mul _), integral_add (i1.const_mul _) (i2.const_mul _),
    integral_add (th.dens E th) (iR.const_mul _)] at key
  --> key : ((∫ (a : Conf 3), 2 * t * (f a * (χ a * Ham E φ a))) + ∫ (a : Conf 3), 2 * t ^ 2 * (χ a ^ 2 * (φ a * Ham E φ a))) + ∫ (a : Conf 3), E / E₁ * dens E₁ (fun x => f x + t * (χ x * φ x)) (fun x => f x + t * (χ x * φ x)) a ≤ (∫ (a : Conf 3), dens E (fun x => f x + t * (χ x * φ x)) (fun x => f x + t * (χ x * φ x)) a) + ∫ (a : Conf 3), t ^ 2 * (E₁ / (E₁ - E)) * R a
  simp only [integral_const_mul] at key
  --> key : ((2 * t * ∫ (a : Conf 3), f a * (χ a * Ham E φ a)) + 2 * t ^ 2 * ∫ (a : Conf 3), χ a ^ 2 * (φ a * Ham E φ a)) + E / E₁ * ∫ (a : Conf 3), … ≤ … + t ^ 2 * (E₁ / (E₁ - E)) * ∫ (a : Conf 3), R a
  rw [← Form, ← Form, ex, cross] at key
  --> key : (… + E / E₁ * Form E₁ (fun x => f x + t * (χ x * φ x)) fun x => f x + t * (χ x * φ x)) ≤ ((Form E f f + 2 * t * ∫ (x : X3), f x * (χ x * Ham E φ x)) + t ^ 2 * Form E (fun x => χ x * φ x) fun x => χ x * φ x) + …
  linarith [mul_nonneg (div_pos E0 E1).le g1, mul_le_mul_of_nonneg_left n2.le (sq_nonneg t)]

lemma pot3 (x : X3) : potential x = 1 / ‖x 0 - x 1‖ + 1 / ‖x 0 - x 2‖ + 1 / ‖x 1 - x 2‖ + (‖x 0‖ ^ 2 + ‖x 1‖ ^ 2 + ‖x 2‖ ^ 2) / 2 := by
  have a : Finset.Iio (0 : Fin 3) = ∅ := by decide
  have b : Finset.Iio (1 : Fin 3) = {0} := by decide
  have c : Finset.Iio (2 : Fin 3) = {0, 1} := by decide
  rw [potential, Fin.sum_univ_three, a, b, c]
  --> ⊢ ∑ j ∈ ∅, 1 / ‖x 0 - x j‖ + ‖x 0‖ ^ 2 / 2 + (∑ j ∈ {0}, 1 / ‖x 1 - x j‖ + ‖x 1‖ ^ 2 / 2) + (∑ j ∈ {0, 1}, 1 / ‖x 2 - x j‖ + ‖x 2‖ ^ 2 / 2) = …
  simp [norm_sub_rev]; /-> ⊢ ‖x 0‖ ^ 2 / 2 + (‖x 0 - x 1‖⁻¹ + ‖x 1‖ ^ 2 / 2) + (‖x 0 - x 2‖⁻¹ + ‖x 1 - x 2‖⁻¹ + ‖x 2‖ ^ 2 / 2) = ‖x 0 - x 1‖⁻¹ + ‖x 0 - x 2‖⁻¹ + ‖x 1 - x 2‖⁻¹ + … -/ ring

lemma form_swap (E) (f : X3 → ℝ) (i j : Fin 3) :
    Form E (fun x : X3 => f (x ∘ Equiv.swap i j)) (fun x => f (x ∘ Equiv.swap i j)) = Form E f f := by
  rw [Form, Form, ← integral_perm (Equiv.swap i j) (dens E f f)]
  --> ⊢ ∫ (x : Conf 3), dens E … (fun x => f (x ∘ ⇑(Equiv.swap i j))) x = ∫ (x : Conf 3), dens E f f (x ∘ ⇑(Equiv.swap i j))
  congr 1; ext x
  --> x : Conf 3  ⊢ … = dens E f f (x ∘ ⇑(Equiv.swap i j))
  have : potential (x ∘ Equiv.swap i j) = potential x := by
    fin_cases i <;> fin_cases j <;> simp [pot3, Equiv.swap_apply_def, norm_sub_rev (x 1) (x 0), norm_sub_rev (x 2) (x 0), norm_sub_rev (x 2) (x 1)] <;> ring
  simp only [dens, Gam_perm, this]

/-- The gap also shows that antisymmetrizing the trial function can't raise its energy above `E`. -/
theorem upper (gap : Gap E₁) (le : E ≤ E₁) (hf : Test f) (s : ContDiff ℝ (⊤ : ℕ∞) f) (odd : Odd01 f) (neg : Form E f f < 0) :
    ∃ ψ, IsState 3 3 ψ ∧ energy ψ < E := by
  obtain ⟨l, lin, sw, gap⟩ := gap
  --> l : (X3 → ℝ) → ℝ
  --> lin : ∀ (f g : Conf 3 → ℝ) (t : ℝ), Test f → Test g → (l fun x => f x + t * g x) = l f + t * l g
  --> sw : ∀ (f : X3 → ℝ), (l fun x => f (x ∘ ⇑(Equiv.swap 0 2))) = -l f ∧ (l fun x => f (x ∘ ⇑(Equiv.swap 1 2))) = -l f
  --> gap : ∀ (f : Conf 3 → ℝ), Test f → Odd01 f → l f = 0 → 0 ≤ Form E₁ f f
  have t1 := hf.perm (Equiv.swap 0 2); have t2 := hf.perm (Equiv.swap 1 2)
  --> t1 : Test fun x => f (x ∘ ⇑(Equiv.swap 0 2));  t2 : Test fun x => f (x ∘ ⇑(Equiv.swap 1 2))
  have ts := t1.add (t2.smul 1)
  --> ts : Test fun x => f (x ∘ ⇑(Equiv.swap 0 2)) + 1 * f (x ∘ ⇑(Equiv.swap 1 2))
  have tA := hf.add (ts.smul (-1)); have tB := hf.add (ts.smul (1 / 2))
  --> tA : Test fun x => f x + -1 * (f (x ∘ ⇑(Equiv.swap 0 2)) + 1 * f (x ∘ ⇑(Equiv.swap 1 2)))
  --> tB : Test fun x => f x + 1 / 2 * (f (x ∘ ⇑(Equiv.swap 0 2)) + 1 * f (x ∘ ⇑(Equiv.swap 1 2)))
  have o (x : X3) (p q : Fin 3 → Fin 3) (h : p = q ∘ Equiv.swap 0 1) : f (x ∘ p) = -f (x ∘ q) := by rw [h]; /-> ⊢ f (x ∘ q ∘ ⇑(Equiv.swap 0 1)) = -f (x ∘ q) -/ exact odd (x ∘ q)
  have a1 (x : X3) := o x (Equiv.swap 0 1 ∘ Equiv.swap 0 2) (Equiv.swap 1 2) (by decide)
  --> a1 : ∀ (x : X3), f (x ∘ ⇑(Equiv.swap 0 1) ∘ ⇑(Equiv.swap 0 2)) = -f (x ∘ ⇑(Equiv.swap 1 2))
  have a2 (x : X3) := o x (Equiv.swap 0 1 ∘ Equiv.swap 1 2) (Equiv.swap 0 2) (by decide)
  --> a2 : ∀ (x : X3), f (x ∘ ⇑(Equiv.swap 0 1) ∘ ⇑(Equiv.swap 1 2)) = -f (x ∘ ⇑(Equiv.swap 0 2))
  have a3 (x : X3) := o x (Equiv.swap 0 2 ∘ Equiv.swap 1 2) (Equiv.swap 1 2) (by decide)
  --> a3 : ∀ (x : X3), f (x ∘ ⇑(Equiv.swap 0 2) ∘ ⇑(Equiv.swap 1 2)) = -f (x ∘ ⇑(Equiv.swap 1 2))
  have a4 (x : X3) := o x (Equiv.swap 1 2 ∘ Equiv.swap 0 2) (Equiv.swap 0 2) (by decide)
  --> a4 : ∀ (x : X3), f (x ∘ ⇑(Equiv.swap 1 2) ∘ ⇑(Equiv.swap 0 2)) = -f (x ∘ ⇑(Equiv.swap 0 2))
  have a5 (i j : Fin 3) : Equiv.swap i j ∘ Equiv.swap i j = id := by ext; /-> ⊢ ↑((⇑(Equiv.swap i j) ∘ ⇑(Equiv.swap i j)) x✝) = ↑(id x✝) -/ simp
  have a0 : ∀ x, _ := odd
  --> a0 : ∀ (x : Fin 3 → Space), f (x ∘ ⇑(Equiv.swap 0 1)) = -f x
  have pos := gap _ tB (fun x => by simp only [Function.comp_assoc, a1, a2, a0]; /-> x : Fin 3 → Space  ⊢ -f x + 1 / 2 * (-f (x ∘ ⇑(Equiv.swap 1 2)) + 1 * -f (x ∘ ⇑(Equiv.swap 0 2))) = -(f x + 1 / 2 * (f (x ∘ ⇑(Equiv.swap 0 2)) + 1 * f (x ∘ ⇑(Equiv.swap 1 2)))) -/ ring)
    (by rw [lin _ _ _ hf ts, lin _ _ _ t1 t2, (sw f).1, (sw f).2]; /-> ⊢ l f + 1 / 2 * (-l f + 1 * -l f) = 0 -/ ring)
  --> pos : 0 ≤ Form E₁ (fun x => f x + 1 / 2 * (f (x ∘ ⇑(Equiv.swap 0 2)) + 1 * f (x ∘ ⇑(Equiv.swap 1 2)))) fun x => f x + 1 / 2 * (f (x ∘ ⇑(Equiv.swap 0 2)) + 1 * f (x ∘ ⇑(Equiv.swap 1 2)))
  rw [form_shift tB E E₁] at pos
  --> pos : 0 ≤ (Form E … …) + (E - E₁) * ∫ (x : Conf 3), (f x + 1 / 2 * (f (x ∘ ⇑(Equiv.swap 0 2)) + 1 * f (x ∘ ⇑(Equiv.swap 1 2)))) * (f x + 1 / 2 * (f (x ∘ ⇑(Equiv.swap 0 2)) + 1 * f (x ∘ ⇑(Equiv.swap 1 2))))
  have nn := mul_nonneg (sub_nonneg.2 le) (integral_nonneg (μ := volume) fun x : X3 => mul_self_nonneg (f x + 1 / 2 * (f (x ∘ Equiv.swap 0 2) + 1 * f (x ∘ Equiv.swap 1 2))))
  --> nn : 0 ≤ (E₁ - E) * ∫ (x : X3), (f x + 1 / 2 * (f (x ∘ ⇑(Equiv.swap 0 2)) + 1 * f (x ∘ ⇑(Equiv.swap 1 2)))) * (f x + 1 / 2 * (f (x ∘ ⇑(Equiv.swap 0 2)) + 1 * f (x ∘ ⇑(Equiv.swap 1 2))))
  have e1 := form_swap E (fun x : X3 => f (x ∘ Equiv.swap 0 2) + 1 * f (x ∘ Equiv.swap 1 2)) 0 2
  --> e1 : (Form E (fun x => f ((x ∘ ⇑(Equiv.swap 0 2)) ∘ ⇑(Equiv.swap 0 2)) + 1 * f ((x ∘ ⇑(Equiv.swap 0 2)) ∘ ⇑(Equiv.swap 1 2))) fun x => f ((x ∘ ⇑(Equiv.swap 0 2)) ∘ ⇑(Equiv.swap 0 2)) + 1 * f ((x ∘ ⇑(Equiv.swap 0 2)) ∘ ⇑(Equiv.swap 1 2))) = Form E (fun x => f (x ∘ ⇑(Equiv.swap 0 2)) + 1 * f (x ∘ ⇑(Equiv.swap 1 2))) fun x => f (x ∘ ⇑(Equiv.swap 0 2)) + 1 * f (x ∘ ⇑(Equiv.swap 1 2))
  have e2 := form_swap E (fun x : X3 => f (x ∘ Equiv.swap 0 2) + 1 * f (x ∘ Equiv.swap 1 2)) 1 2
  --> e2 : (Form E (fun x => f ((x ∘ ⇑(Equiv.swap 1 2)) ∘ ⇑(Equiv.swap 0 2)) + 1 * f ((x ∘ ⇑(Equiv.swap 1 2)) ∘ ⇑(Equiv.swap 1 2))) fun x => f ((x ∘ ⇑(Equiv.swap 1 2)) ∘ ⇑(Equiv.swap 0 2)) + 1 * f ((x ∘ ⇑(Equiv.swap 1 2)) ∘ ⇑(Equiv.swap 1 2))) = Form E (fun x => f (x ∘ ⇑(Equiv.swap 0 2)) + 1 * f (x ∘ ⇑(Equiv.swap 1 2))) fun x => f (x ∘ ⇑(Equiv.swap 0 2)) + 1 * f (x ∘ ⇑(Equiv.swap 1 2))
  simp only [Function.comp_assoc, a3, a4, a5, Function.comp_id] at e1 e2
  --> e1 : (Form E (fun x => f x + 1 * -f (x ∘ ⇑(Equiv.swap 1 2))) fun x => f x + 1 * -f (x ∘ ⇑(Equiv.swap 1 2))) = …
  --> e2 : (Form E (fun x => -f (x ∘ ⇑(Equiv.swap 0 2)) + 1 * f x) fun x => -f (x ∘ ⇑(Equiv.swap 0 2)) + 1 * f x) = …
  simp only [show ∀ a b : ℝ, a + 1 * -b = a + (-1) * b from fun _ _ => by ring] at e1
  --> e1 : (Form E (fun x => f x + -1 * f (x ∘ ⇑(Equiv.swap 1 2))) fun x => f x + -1 * f (x ∘ ⇑(Equiv.swap 1 2))) = …
  simp only [show ∀ a b : ℝ, -b + 1 * a = a + (-1) * b from fun _ _ => by ring] at e2
  --> e2 : (Form E (fun x => f x + -1 * f (x ∘ ⇑(Equiv.swap 0 2))) fun x => f x + -1 * f (x ∘ ⇑(Equiv.swap 0 2))) = …
  refine upper_of_test tA (s.add (contDiff_const.mul ((s.comp (permL (Equiv.swap 0 2)).contDiff).add (contDiff_const.mul (s.comp (permL (Equiv.swap 1 2)).contDiff))))) ?_ ?_
  --> ⊢ Anti fun x => f x + -1 * (f (x ∘ ⇑(Equiv.swap 0 2)) + 1 * f (x ∘ ⇑(Equiv.swap 1 2)))
  · intro i j h x
    --> i j : Fin 3;  h : i ≠ j;  x : Fin 3 → Space
    --> ⊢ (fun x => …) (x ∘ ⇑(Equiv.swap i j)) = -(fun x => f x + -1 * (f (x ∘ ⇑(Equiv.swap 0 2)) + 1 * f (x ∘ ⇑(Equiv.swap 1 2)))) x
    have : Equiv.swap i j = Equiv.swap 0 1 ∨ Equiv.swap i j = Equiv.swap 0 2 ∨ Equiv.swap i j = Equiv.swap 1 2 := by
      revert i j; /-> ⊢ ∀ (i j : Fin 3), i ≠ j → … -/ decide
    rcases this with h | h | h <;> simp only [h, Function.comp_assoc, a0, a1, a2, a3, a4, a5, Function.comp_id] <;> ring
  --> ⊢ (Form E (fun x => f x + -1 * (f (x ∘ ⇑(Equiv.swap 0 2)) + 1 * f (x ∘ ⇑(Equiv.swap 1 2)))) fun x => f x + -1 * (f (x ∘ ⇑(Equiv.swap 0 2)) + 1 * f (x ∘ ⇑(Equiv.swap 1 2)))) < 0
  have bil : Form E f (fun x : X3 => f (x ∘ Equiv.swap 0 2) + 1 * f (x ∘ Equiv.swap 1 2)) =
      Form E f (fun x : X3 => f (x ∘ Equiv.swap 0 2)) + Form E f (fun x : X3 => f (x ∘ Equiv.swap 1 2)) := by
    rw [Form, Form, Form, ← integral_add (hf.dens E t1) (hf.dens E t2)]; congr 1; ext x
    --> x : Conf 3
    --> ⊢ dens E f (fun x => …) x = dens E f (fun x => f (x ∘ ⇑(Equiv.swap 0 2))) x + dens E f (fun x => f (x ∘ ⇑(Equiv.swap 1 2))) x
    simp only [one_mul, dens, Gam, grad_add (t1.d x) (t2.d x), dotProduct_add]; /-> ⊢ hbar ^ 2 / 2 * (grad f x ⬝ᵥ grad … x + grad f x ⬝ᵥ grad … x) + (potential x - E) * (f x * (f (x ∘ ⇑(Equiv.swap 0 2)) + f (x ∘ ⇑(Equiv.swap 1 2)))) = hbar ^ 2 / 2 * grad f x ⬝ᵥ grad (fun x => f (x ∘ ⇑(Equiv.swap 0 2))) x + (potential x - E) * (f x * f (x ∘ ⇑(Equiv.swap 0 2))) + (hbar ^ 2 / 2 * grad f x ⬝ᵥ grad (fun x => f (x ∘ ⇑(Equiv.swap 1 2))) x + (potential x - E) * (f x * f (x ∘ ⇑(Equiv.swap 1 2)))) -/ ring
  rw [form_add E hf ts] at pos ⊢
  --> pos : 0 ≤ ((Form E f f + 2 * (1 / 2) * Form E f fun x => f (x ∘ ⇑(Equiv.swap 0 2)) + 1 * f (x ∘ ⇑(Equiv.swap 1 2))) + (1 / 2) ^ 2 * Form E (fun x => f (x ∘ ⇑(Equiv.swap 0 2)) + 1 * f (x ∘ ⇑(Equiv.swap 1 2))) fun x => f (x ∘ ⇑(Equiv.swap 0 2)) + 1 * f (x ∘ ⇑(Equiv.swap 1 2))) + …
  --> ⊢ ((Form E f f + 2 * -1 * Form E f fun x => f (x ∘ ⇑(Equiv.swap 0 2)) + 1 * f (x ∘ ⇑(Equiv.swap 1 2))) + (-1) ^ 2 * Form E (fun x => f (x ∘ ⇑(Equiv.swap 0 2)) + 1 * f (x ∘ ⇑(Equiv.swap 1 2))) fun x => f (x ∘ ⇑(Equiv.swap 0 2)) + 1 * f (x ∘ ⇑(Equiv.swap 1 2))) < 0
  rw [form_add E hf t2, form_swap] at e1
  --> e1 : (Form E f f + 2 * -1 * Form E f fun x => f (x ∘ ⇑(Equiv.swap 1 2))) + (-1) ^ 2 * Form E f f = …
  rw [form_add E hf t1, form_swap] at e2
  --> e2 : (Form E f f + 2 * -1 * Form E f fun x => f (x ∘ ⇑(Equiv.swap 0 2))) + (-1) ^ 2 * Form E f f = …
  linarith

end W
end

/-! ## The triangle's sides, area and centre of mass -/
noncomputable section
open MeasureTheory Filter Topology Set
namespace W
abbrev R3 := Fin 3 → ℝ
variable {x : X3}

def rr (x : X3) : R3 := ![√(sd 0 1 x), √(sd 0 2 x), √(sd 1 2 x)]
/-- Twice the signed area. -/
def area (x : X3) : ℝ := (x 1 0 - x 0 0) * (x 2 1 - x 0 1) - (x 1 1 - x 0 1) * (x 2 0 - x 0 0)
def cm (x : X3) : ℝ := (x 0 0 + x 1 0 + x 2 0) ^ 2 + (x 0 1 + x 1 1 + x 2 1) ^ 2

lemma cm_nonneg (x) : 0 ≤ cm x := by unfold cm; /-> ⊢ 0 ≤ ((x 0).ofLp 0 + (x 1).ofLp 0 + (x 2).ofLp 0) ^ 2 + ((x 0).ofLp 1 + (x 1).ofLp 1 + (x 2).ofLp 1) ^ 2 -/ positivity
@[fun_prop] lemma cm_cont : Continuous cm := by unfold cm; /-> ⊢ Continuous fun x => ((x 0).ofLp 0 + (x 1).ofLp 0 + (x 2).ofLp 0) ^ 2 + ((x 0).ofLp 1 + (x 1).ofLp 1 + (x 2).ofLp 1) ^ 2 -/ fun_prop
@[fun_prop] lemma area_cont : Continuous area := by unfold area; /-> ⊢ Continuous fun x => ((x 1).ofLp 0 - (x 0).ofLp 0) * ((x 2).ofLp 1 - (x 0).ofLp 1) - ((x 1).ofLp 1 - (x 0).ofLp 1) * ((x 2).ofLp 0 - (x 0).ofLp 0) -/ fun_prop
@[fun_prop] lemma rr_cont : Continuous rr := by unfold rr sd; /-> ⊢ Continuous fun x => ![√(((x 0).ofLp 0 - (x 1).ofLp 0) ^ 2 + ((x 0).ofLp 1 - (x 1).ofLp 1) ^ 2), √(((x 0).ofLp 0 - (x 2).ofLp 0) ^ 2 + ((x 0).ofLp 1 - (x 2).ofLp 1) ^ 2), √(((x 1).ofLp 0 - (x 2).ofLp 0) ^ 2 + ((x 1).ofLp 1 - (x 2).ofLp 1) ^ 2)] -/ fun_prop
lemma rr_nonneg (x l) : 0 ≤ rr x l := by fin_cases l <;> exact Real.sqrt_nonneg _
lemma rr_pos (hx : x ∈ Om 3) (l) : 0 < rr x l := by fin_cases l <;> exact Real.sqrt_pos.2 (sd_pos hx (by decide))
lemma rr0 (x) : rr x 0 ^ 2 = sd 0 1 x := Real.sq_sqrt (sd_nonneg ..)
lemma rr1 (x) : rr x 1 ^ 2 = sd 0 2 x := Real.sq_sqrt (sd_nonneg ..)
lemma rr2 (x) : rr x 2 ^ 2 = sd 1 2 x := Real.sq_sqrt (sd_nonneg ..)
lemma nsq3 (x : X3) : nsq x = (cm x + rr x 0 ^ 2 + rr x 1 ^ 2 + rr x 2 ^ 2) / 3 := by
  simp only [rr0, rr1, rr2, nsq_eq, Fin.sum_univ_three, norm_sq2, cm, sd]; ring
def pair (r : ℝ) : ℝ := r ^ 2 / 6 + 1 / r
lemma pot_rr (x : X3) : potential x = cm x / 6 + (pair (rr x 0) + pair (rr x 1) + pair (rr x 2)) := by
  have := nsq3 x
  --> this : nsq x = (cm x + rr x 0 ^ 2 + rr x 1 ^ 2 + rr x 2 ^ 2) / 3
  rw [nsq_eq, Fin.sum_univ_three] at this
  --> this : ‖x 0‖ ^ 2 + ‖x 1‖ ^ 2 + ‖x 2‖ ^ 2 = (cm x + rr x 0 ^ 2 + rr x 1 ^ 2 + rr x 2 ^ 2) / 3
  rw [pot3, this]; simp [pair, rr, sd_eq]; /-> ⊢ ‖x 0 - x 1‖⁻¹ + ‖x 0 - x 2‖⁻¹ + ‖x 1 - x 2‖⁻¹ + (cm x + ‖x 0 - x 1‖ ^ 2 + ‖x 0 - x 2‖ ^ 2 + ‖x 1 - x 2‖ ^ 2) / 3 / 2 = cm x / 6 + (‖x 0 - x 1‖ ^ 2 / 6 + ‖x 0 - x 1‖⁻¹ + (‖x 0 - x 2‖ ^ 2 / 6 + ‖x 0 - x 2‖⁻¹) + (‖x 1 - x 2‖ ^ 2 / 6 + ‖x 1 - x 2‖⁻¹)) -/ ring
lemma heron (x : X3) : 4 * area x ^ 2 = (rr x 0 + rr x 1 + rr x 2) * (rr x 1 + rr x 2 - rr x 0) * (rr x 0 + rr x 2 - rr x 1) * (rr x 0 + rr x 1 - rr x 2) := by
  trans 4 * rr x 0 ^ 2 * rr x 1 ^ 2 - (rr x 0 ^ 2 + rr x 1 ^ 2 - rr x 2 ^ 2) ^ 2
  --> ⊢ 4 * area x ^ 2 = 4 * rr x 0 ^ 2 * rr x 1 ^ 2 - (rr x 0 ^ 2 + rr x 1 ^ 2 - rr x 2 ^ 2) ^ 2
  · simp only [rr0, rr1, rr2, sd, area]; ring
  --> ⊢ 4 * rr x 0 ^ 2 * rr x 1 ^ 2 - (rr x 0 ^ 2 + rr x 1 ^ 2 - rr x 2 ^ 2) ^ 2 = …
  · ring
lemma rr_swap (x : X3) : rr (x ∘ Equiv.swap 0 1) = ![rr x 0, rr x 2, rr x 1] := by
  simp [rr, sd_eq, Equiv.swap_apply_def, norm_sub_rev]
lemma cm_swap (x : X3) : cm (x ∘ Equiv.swap 0 1) = cm x := by simp [cm, Equiv.swap_apply_def]; /-> ⊢ ((x 1).ofLp 0 + (x 0).ofLp 0 + (x 2).ofLp 0) ^ 2 + ((x 1).ofLp 1 + (x 0).ofLp 1 + (x 2).ofLp 1) ^ 2 = ((x 0).ofLp 0 + (x 1).ofLp 0 + (x 2).ofLp 0) ^ 2 + ((x 0).ofLp 1 + (x 1).ofLp 1 + (x 2).ofLp 1) ^ 2 -/ ring
lemma area_swap (x : X3) : area (x ∘ Equiv.swap 0 1) = -area x := by simp [area, Equiv.swap_apply_def]; /-> ⊢ ((x 0).ofLp 0 - (x 1).ofLp 0) * ((x 2).ofLp 1 - (x 1).ofLp 1) - ((x 0).ofLp 1 - (x 1).ofLp 1) * ((x 2).ofLp 0 - (x 1).ofLp 0) = ((x 1).ofLp 1 - (x 0).ofLp 1) * ((x 2).ofLp 0 - (x 0).ofLp 0) - ((x 1).ofLp 0 - (x 0).ofLp 0) * ((x 2).ofLp 1 - (x 0).ofLp 1) -/ ring

/-- The metric on gradients, in terms of the sides. -/
def met (r u v : R3) : ℝ := 2 * (u 0 * v 0 + u 1 * v 1 + u 2 * v 2)
  + (r 0 ^ 2 + r 1 ^ 2 - r 2 ^ 2) / (2 * r 0 * r 1) * (u 0 * v 1 + u 1 * v 0)
  + (r 1 ^ 2 + r 2 ^ 2 - r 0 ^ 2) / (2 * r 1 * r 2) * (u 1 * v 2 + u 2 * v 1)
  + (r 2 ^ 2 + r 0 ^ 2 - r 1 ^ 2) / (2 * r 2 * r 0) * (u 2 * v 0 + u 0 * v 2)
def nv (x : X3) (u : R3) : Dir 3 → ℝ :=
  (u 0 / (2 * rr x 0)) • sv 0 1 x + (u 1 / (2 * rr x 1)) • sv 0 2 x + (u 2 / (2 * rr x 2)) • sv 1 2 x
lemma nv_add (u v : R3) : nv x u + nv x v = nv x (u + v) := by simp only [nv, Pi.add_apply]; /-> ⊢ (u 0 / (2 * rr x 0)) • sv 0 1 x + (u 1 / (2 * rr x 1)) • sv 0 2 x + (u 2 / (2 * rr x 2)) • sv 1 2 x + ((v 0 / (2 * rr x 0)) • sv 0 1 x + (v 1 / (2 * rr x 1)) • sv 0 2 x + (v 2 / (2 * rr x 2)) • sv 1 2 x) = ((u 0 + v 0) / (2 * rr x 0)) • sv 0 1 x + ((u 1 + v 1) / (2 * rr x 1)) • sv 0 2 x + ((u 2 + v 2) / (2 * rr x 2)) • sv 1 2 x -/ module
lemma nv_sub (u v : R3) : nv x u - nv x v = nv x (u - v) := by simp only [nv, Pi.sub_apply]; /-> ⊢ (u 0 / (2 * rr x 0)) • sv 0 1 x + (u 1 / (2 * rr x 1)) • sv 0 2 x + (u 2 / (2 * rr x 2)) • sv 1 2 x - ((v 0 / (2 * rr x 0)) • sv 0 1 x + (v 1 / (2 * rr x 1)) • sv 0 2 x + (v 2 / (2 * rr x 2)) • sv 1 2 x) = ((u 0 - v 0) / (2 * rr x 0)) • sv 0 1 x + ((u 1 - v 1) / (2 * rr x 1)) • sv 0 2 x + ((u 2 - v 2) / (2 * rr x 2)) • sv 1 2 x -/ module
lemma nv_smul (c : ℝ) (u : R3) : c • nv x u = nv x (c • u) := by simp only [nv, Pi.smul_apply, smul_eq_mul]; /-> ⊢ c • ((u 0 / (2 * rr x 0)) • sv 0 1 x + (u 1 / (2 * rr x 1)) • sv 0 2 x + (u 2 / (2 * rr x 2)) • sv 1 2 x) = (c * u 0 / (2 * rr x 0)) • sv 0 1 x + (c * u 1 / (2 * rr x 1)) • sv 0 2 x + (c * u 2 / (2 * rr x 2)) • sv 1 2 x -/ module
lemma nv_nv (hx : x ∈ Om 3) (u v : R3) : nv x u ⬝ᵥ nv x v = met (rr x) u v := by
  have a : sv 0 1 x ⬝ᵥ sv 0 2 x = 2 * (rr x 0 ^ 2 + rr x 1 ^ 2 - rr x 2 ^ 2) := by simp [rr0, rr1, rr2, sv, sd]; /-> ⊢ 2 * ((x 0).ofLp 0 - (x 2).ofLp 0) * (2 * ((x 0).ofLp 0 - (x 1).ofLp 0)) + 2 * ((x 0).ofLp 1 - (x 2).ofLp 1) * (2 * ((x 0).ofLp 1 - (x 1).ofLp 1)) = 2 * (((x 0).ofLp 0 - (x 1).ofLp 0) ^ 2 + ((x 0).ofLp 1 - (x 1).ofLp 1) ^ 2 + (((x 0).ofLp 0 - (x 2).ofLp 0) ^ 2 + ((x 0).ofLp 1 - (x 2).ofLp 1) ^ 2) - (((x 1).ofLp 0 - (x 2).ofLp 0) ^ 2 + ((x 1).ofLp 1 - (x 2).ofLp 1) ^ 2)) -/ ring
  have b : sv 0 2 x ⬝ᵥ sv 1 2 x = 2 * (rr x 1 ^ 2 + rr x 2 ^ 2 - rr x 0 ^ 2) := by simp [rr0, rr1, rr2, sv, sd]; /-> ⊢ 2 * ((x 1).ofLp 0 - (x 2).ofLp 0) * (2 * ((x 0).ofLp 0 - (x 2).ofLp 0)) + 2 * ((x 1).ofLp 1 - (x 2).ofLp 1) * (2 * ((x 0).ofLp 1 - (x 2).ofLp 1)) = 2 * (((x 0).ofLp 0 - (x 2).ofLp 0) ^ 2 + ((x 0).ofLp 1 - (x 2).ofLp 1) ^ 2 + (((x 1).ofLp 0 - (x 2).ofLp 0) ^ 2 + ((x 1).ofLp 1 - (x 2).ofLp 1) ^ 2) - (((x 0).ofLp 0 - (x 1).ofLp 0) ^ 2 + ((x 0).ofLp 1 - (x 1).ofLp 1) ^ 2)) -/ ring
  have c : sv 1 2 x ⬝ᵥ sv 0 1 x = 2 * (rr x 2 ^ 2 + rr x 0 ^ 2 - rr x 1 ^ 2) := by simp [rr0, rr1, rr2, sv, sd]; /-> ⊢ -(2 * ((x 0).ofLp 0 - (x 1).ofLp 0) * (2 * ((x 1).ofLp 0 - (x 2).ofLp 0))) + -(2 * ((x 0).ofLp 1 - (x 1).ofLp 1) * (2 * ((x 1).ofLp 1 - (x 2).ofLp 1))) = 2 * (((x 1).ofLp 0 - (x 2).ofLp 0) ^ 2 + ((x 1).ofLp 1 - (x 2).ofLp 1) ^ 2 + (((x 0).ofLp 0 - (x 1).ofLp 0) ^ 2 + ((x 0).ofLp 1 - (x 1).ofLp 1) ^ 2) - (((x 0).ofLp 0 - (x 2).ofLp 0) ^ 2 + ((x 0).ofLp 1 - (x 2).ofLp 1) ^ 2)) -/ ring
  have := rr_pos hx 0; have := rr_pos hx 1; have := rr_pos hx 2
  --> this✝¹ : 0 < rr x 0;  this✝ : 0 < rr x 1;  this : 0 < rr x 2
  simp (disch := decide) only [nv, met, add_dotProduct, dotProduct_add, smul_dotProduct, dotProduct_smul, smul_eq_mul, sv_sv, a, b, c,
    (dotProduct_comm _ _).trans a, (dotProduct_comm _ _).trans b, (dotProduct_comm _ _).trans c, ← rr0, ← rr1, ← rr2]
  field_simp; ring
lemma jet_rr (hx : x ∈ Om 3) (l : Fin 3) : Jet (fun y => rr y l) x (nv x (Pi.single l 1)) (2 / rr x l) := by
  have k {i j : Fin 3} (h : i ≠ j) : Jet (fun y => √(sd i j y)) x ((1 / (2 * √(sd i j x))) • sv i j x) (2 / √(sd i j x)) := by
    refine ((jet_sd h x).sqrt (sd_pos hx h)).conv (fun _ => rfl) rfl ?_
    --> ⊢ 8 / (2 * √(sd i j x)) - sv i j x ⬝ᵥ sv i j x / (4 * √(sd i j x) ^ 3) = 2 / √(sd i j x)
    have := Real.sqrt_pos.2 (sd_pos hx h)
    --> this : 0 < √(sd i j x)
    rw [sv_sv h]; field_simp; rw [Real.sq_sqrt (sd_nonneg ..)]; /-> ⊢ 8 * (sd i j x * 4 - 2 * sd i j x) = 2 ^ 2 * sd i j x * 4 -/ ring
  fin_cases l
  --> ⊢ Jet (fun y => rr y ((fun i => i) ⟨0, ⋯⟩)) x (nv x (Pi.single ((fun i => i) ⟨0, ⋯⟩) 1)) (2 / rr x ((fun i => i) ⟨0, ⋯⟩))
  · simpa [nv, rr] using k (i := 0) (j := 1) (by decide)
  --> ⊢ Jet (fun y => rr y ((fun i => i) ⟨1, ⋯⟩)) x (nv x (Pi.single ((fun i => i) ⟨1, ⋯⟩) 1)) (2 / rr x ((fun i => i) ⟨1, ⋯⟩))
  · simpa [nv, rr] using k (i := 0) (j := 2) (by decide)
  --> ⊢ Jet (fun y => rr y ((fun i => i) ⟨2, ⋯⟩)) x (nv x (Pi.single ((fun i => i) ⟨2, ⋯⟩) 1)) (2 / rr x ((fun i => i) ⟨2, ⋯⟩))
  · simpa [nv, rr] using k (i := 1) (j := 2) (by decide)

/-- The Laplacians of a function of the sides times a Gaussian in the centre of mass, with and without the area. -/
lemma jet_full (hx : x ∈ Om 3) {f : X3 → ℝ} {u : R3} {L : ℝ} (j : Jet f x (nv x u) L) (k : ℝ) :
    (∃ v, Jet (fun y => Real.exp (-k * cm y) * f y) x v (Real.exp (-k * cm x) * (L + (12 * k ^ 2 * cm x - 12 * k) * f x))) ∧
    ∃ v, Jet (fun y => area y * (Real.exp (-k * cm y) * f y)) x v (area x * Real.exp (-k * cm x) *
      (L + 4 * (u 0 / rr x 0 + u 1 / rr x 1 + u 2 / rr x 2) + (12 * k ^ 2 * cm x - 12 * k) * f x)) := by
  have c := Jet.coord x
  --> c : ∀ (i : Fin 3) (k : Fin 2), Jet (fun y => (y i).ofLp k) x (Pi.single (i, k) 1) 0
  obtain ⟨vc, va, jc, ja, cc, cn, ac, an⟩ : ∃ vc va, Jet cm x vc 12 ∧ Jet area x va 0 ∧ vc ⬝ᵥ vc = 12 * cm x ∧ vc ⬝ᵥ nv x u = 0 ∧ va ⬝ᵥ vc = 0 ∧
      va ⬝ᵥ nv x u = 2 * area x * (u 0 / rr x 0 + u 1 / rr x 1 + u 2 / rr x 2) := by
    refine ⟨_, _, ((((c 0 0).add (c 1 0)).add (c 2 0)).sq.add (((c 0 1).add (c 1 1)).add (c 2 1)).sq).conv (fun _ => rfl) rfl ?_,
      ((((c 1 0).sub (c 0 0)).mul ((c 2 1).sub (c 0 1))).sub (((c 1 1).sub (c 0 1)).mul ((c 2 0).sub (c 0 0)))).conv (fun _ => rfl) rfl ?_, ?_, ?_, ?_, ?_⟩
    --> ⊢ 2 * ((x 0).ofLp 0 + (x 1).ofLp 0 + (x 2).ofLp 0) * (0 + 0 + 0) + 2 * (Pi.single (0, 0) 1 + Pi.single (1, 0) 1 + Pi.single (2, 0) 1) ⬝ᵥ (Pi.single (0, 0) 1 + Pi.single (1, 0) 1 + Pi.single (2, 0) 1) + (2 * ((x 0).ofLp 1 + (x 1).ofLp 1 + (x 2).ofLp 1) * (0 + 0 + 0) + 2 * (Pi.single (0, 1) 1 + Pi.single (1, 1) 1 + Pi.single (2, 1) 1) ⬝ᵥ (Pi.single (0, 1) 1 + Pi.single (1, 1) 1 + Pi.single (2, 1) 1)) = 12
    all_goals simp [nv, sv, cm, area, sd] <;> ring
  have e := (jc.smul (-k)).exp.mul j
  --> e : Jet (fun y => Real.exp (-k * cm y) * f y) x (Real.exp (-k * cm x) • nv x u + f x • Real.exp (-k * cm x) • -k • vc) (Real.exp (-k * cm x) * L + f x * (Real.exp (-k * cm x) * (-k * 12 + -k • vc ⬝ᵥ -k • vc)) + 2 * Real.exp (-k * cm x) • -k • vc ⬝ᵥ nv x u)
  have := rr_pos hx 0; have := rr_pos hx 1; have := rr_pos hx 2
  --> this✝¹ : 0 < rr x 0;  this✝ : 0 < rr x 1;  this : 0 < rr x 2
  refine ⟨⟨_, e.conv (fun _ => rfl) rfl ?_⟩, _, (ja.mul e).conv (fun _ => rfl) rfl ?_⟩
  --> ⊢ Real.exp (-k * cm x) * L + f x * (Real.exp (-k * cm x) * (-k * 12 + -k • vc ⬝ᵥ -k • vc)) + 2 * Real.exp (-k * cm x) • -k • vc ⬝ᵥ nv x u = Real.exp (-k * cm x) * …
  all_goals
    simp only [dotProduct_add, smul_dotProduct, dotProduct_smul, smul_eq_mul, cc, cn, ac, an, ← rr0, ← rr1, ← rr2]
    field_simp; ring

/-! ## Coordinates: the centre of mass, an angle, and the sides -/
def Tri : Set R3 := {r | r 0 < r 1 + r 2 ∧ r 1 < r 0 + r 2 ∧ r 2 < r 0 + r 1}
def xi (r : R3) : ℝ := (r 0 ^ 2 + r 1 ^ 2 - r 2 ^ 2) / (2 * r 0)
def eta (r : R3) : ℝ := √(r 1 ^ 2 - xi r ^ 2)
def tri (r : R3) : R3 := ![r 0, xi r, eta r]
def Jac (r : R3) : ℝ := r 1 * r 2 / eta r
def toS (z : ℂ) : Space := !₂[z.re, z.im]
def lin (c z w : ℂ) : X3 := ![toS ((c - z - w) / 3), toS ((c + 2 * z - w) / 3), toS ((c - z + 2 * w) / 3)]
def cis (t : ℝ) : ℂ := Real.cos t + Real.sin t * Complex.I
@[simp] lemma cis_re (t) : (cis t).re = Real.cos t := by simp [cis, -Complex.ofReal_cos, -Complex.ofReal_sin]
@[simp] lemma cis_im (t) : (cis t).im = Real.sin t := by simp [cis, -Complex.ofReal_cos, -Complex.ofReal_sin]
def Psi (q : ℂ × ℝ) (s : R3) : X3 := lin q.1 (s 0 * cis q.2) (cis q.2 * (s 1 + s 2 * Complex.I))
abbrev Par := (ℂ × ℝ) × R3
def Phi (p : Par) : X3 := Psi p.1 (tri p.2)
def Dom : Set Par := (univ ×ˢ Ioo (-Real.pi) Real.pi) ×ˢ Tri

lemma Tri_meas : MeasurableSet Tri := by unfold Tri; measurability
lemma Dom_meas : MeasurableSet Dom := (MeasurableSet.univ.prod measurableSet_Ioo).prod Tri_meas
lemma Psi_cont : Continuous fun p : Par => Psi p.1 p.2 := by unfold Psi lin toS cis; fun_prop
@[fun_prop] lemma Phi_meas : Measurable Phi := by
  have : Measurable tri := measurable_pi_iff.2 fun i => by fin_cases i <;> simp [tri, eta, xi] <;> fun_prop
  exact Psi_cont.measurable.comp (f := fun p : Par => (p.1, tri p.2)) (by fun_prop)
@[fun_prop] lemma Jac_meas : Measurable Jac := by unfold Jac eta xi; /-> ⊢ Measurable fun r => r 1 * r 2 / √(r 1 ^ 2 - ((r 0 ^ 2 + r 1 ^ 2 - r 2 ^ 2) / (2 * r 0)) ^ 2) -/ fun_prop

lemma Psi_vals (q s) : sd 0 1 (Psi q s) = s 0 ^ 2 ∧ sd 0 2 (Psi q s) = s 1 ^ 2 + s 2 ^ 2 ∧
    sd 1 2 (Psi q s) = (s 1 - s 0) ^ 2 + s 2 ^ 2 ∧ area (Psi q s) = s 0 * s 2 := by
  have k (a b : ℝ) (h : a = b * (Real.sin q.2 ^ 2 + Real.cos q.2 ^ 2)) : a = b := by simpa using h
  refine ⟨k _ _ ?_, k _ _ ?_, k _ _ ?_, k _ _ ?_⟩ <;> simp [Psi, lin, toS, sd, area, -Real.sin_sq_add_cos_sq] <;> ring
lemma cm_Phi (p) : cm (Phi p) = p.1.1.re ^ 2 + p.1.1.im ^ 2 := by simp [Phi, Psi, lin, toS, cm]; ring
lemma Tri_pos {r : R3} (h : r ∈ Tri) : 0 < r 0 ∧ 0 < r 1 ∧ 0 < r 2 ∧ 0 < r 1 ^ 2 - xi r ^ 2 := by
  obtain ⟨a, b, c⟩ := h
  --> a : r 0 < r 1 + r 2;  b : r 1 < r 0 + r 2;  c : r 2 < r 0 + r 1
  have p0 : 0 < r 0 := by linarith
  have p1 : 0 < r 1 := by linarith
  have p2 : 0 < r 2 := by linarith
  rw [← sub_pos] at a b c
  --> a : 0 < r 1 + r 2 - r 0;  b : 0 < r 0 + r 2 - r 1;  c : 0 < r 0 + r 1 - r 2
  refine ⟨p0, p1, p2, lt_of_lt_of_eq (b := (r 0 + r 1 + r 2) * (r 1 + r 2 - r 0) * (r 0 + r 2 - r 1) * (r 0 + r 1 - r 2) / (4 * r 0 ^ 2)) (by positivity) ?_⟩
  --> ⊢ (r 0 + r 1 + r 2) * (r 1 + r 2 - r 0) * (r 0 + r 2 - r 1) * (r 0 + r 1 - r 2) / (4 * r 0 ^ 2) = r 1 ^ 2 - xi r ^ 2
  unfold xi; field_simp; /-> ⊢ … * 2 ^ 2 = 4 * (r 0 ^ 2 * r 1 ^ 2 * 2 ^ 2 - (r 0 ^ 2 + r 1 ^ 2 - r 2 ^ 2) ^ 2) -/ ring
lemma tri_inv {r : R3} (h : r ∈ Tri) : xi r ^ 2 + eta r ^ 2 = r 1 ^ 2 ∧ (xi r - r 0) ^ 2 + eta r ^ 2 = r 2 ^ 2 := by
  obtain ⟨a, b, c, d⟩ := Tri_pos h
  --> a : 0 < r 0;  b : 0 < r 1;  c : 0 < r 2;  d : 0 < r 1 ^ 2 - xi r ^ 2
  rw [eta, Real.sq_sqrt d.le, xi]; /-> ⊢ ((r 0 ^ 2 + r 1 ^ 2 - r 2 ^ 2) / (2 * r 0)) ^ 2 + (r 1 ^ 2 - ((r 0 ^ 2 + r 1 ^ 2 - r 2 ^ 2) / (2 * r 0)) ^ 2) = r 1 ^ 2 ∧ ((r 0 ^ 2 + r 1 ^ 2 - r 2 ^ 2) / (2 * r 0) - r 0) ^ 2 + (r 1 ^ 2 - ((r 0 ^ 2 + r 1 ^ 2 - r 2 ^ 2) / (2 * r 0)) ^ 2) = r 2 ^ 2 -/ constructor <;> field_simp <;> ring
lemma rr_Phi {p : Par} (h : p.2 ∈ Tri) : rr (Phi p) = p.2 := by
  obtain ⟨a, b, c, -⟩ := Tri_pos h
  --> a : 0 < p.2 0;  b : 0 < p.2 1;  c : 0 < p.2 2
  obtain ⟨e0, e1, e2, -⟩ := Psi_vals p.1 (tri p.2)
  --> e0 : sd 0 1 (Psi p.1 (tri p.2)) = tri p.2 0 ^ 2
  --> e1 : sd 0 2 (Psi p.1 (tri p.2)) = tri p.2 1 ^ 2 + tri p.2 2 ^ 2
  --> e2 : sd 1 2 (Psi p.1 (tri p.2)) = (tri p.2 1 - tri p.2 0) ^ 2 + tri p.2 2 ^ 2
  rw [rr, Phi, e0, e1, e2]
  --> ⊢ ![√(tri p.2 0 ^ 2), √(tri p.2 1 ^ 2 + tri p.2 2 ^ 2), √((tri p.2 1 - tri p.2 0) ^ 2 + tri p.2 2 ^ 2)] = p.2
  ext l; /-> l : Fin (Nat.succ 2)  ⊢ … l = p.2 l -/ fin_cases l <;> simp [tri, tri_inv h, a.le, b.le, c.le]
lemma area_Phi (p : Par) : area (Phi p) = p.2 0 * eta p.2 := (Psi_vals p.1 (tri p.2)).2.2.2

lemma line_deriv (r v : R3) (i) (t : ℝ) : HasDerivAt (fun t : ℝ => (r + t • v) i) (v i) t := by
  simpa using ((hasDerivAt_id' t).mul_const (v i)).const_add (r i)
def dxi (r v : R3) : ℝ := ((r 0 - xi r) * v 0 + r 1 * v 1 - r 2 * v 2) / r 0
def deta (r v : R3) : ℝ := (r 1 * v 1 - xi r * dxi r v) / eta r
lemma tri_deriv (r v : R3) (t : ℝ) (h : r + t • v ∈ Tri) :
    HasDerivAt (fun t : ℝ => xi (r + t • v)) (dxi (r + t • v) v) t ∧ HasDerivAt (fun t : ℝ => eta (r + t • v)) (deta (r + t • v) v) t := by
  obtain ⟨a, b, c, d⟩ := Tri_pos h
  --> a : 0 < (r + t • v) 0;  b : 0 < (r + t • v) 1;  c : 0 < (r + t • v) 2
  --> d : 0 < (r + t • v) 1 ^ 2 - xi (r + t • v) ^ 2
  have l := fun i => line_deriv r v i t
  --> l : ∀ (i : Fin 3), HasDerivAt (fun t => (r + t • v) i) (v i) t
  have e : HasDerivAt (fun t : ℝ => xi (r + t • v)) (dxi (r + t • v) v) t := by
    refine (((((l 0).fun_pow 2).fun_add ((l 1).fun_pow 2)).fun_sub ((l 2).fun_pow 2)).fun_div ((l 0).const_mul 2) (by positivity)).congr_deriv ?_
    --> ⊢ ((↑2 * (r + t • v) 0 ^ (2 - 1) * v 0 + ↑2 * (r + t • v) 1 ^ (2 - 1) * v 1 - ↑2 * (r + t • v) 2 ^ (2 - 1) * v 2) * (2 * (r + t • v) 0) - ((r + t • v) 0 ^ 2 + (r + t • v) 1 ^ 2 - (r + t • v) 2 ^ 2) * (2 * v 0)) / (2 * (r + t • v) 0) ^ 2 = dxi (r + t • v) v
    generalize r + t • v = s at *
    --> s : R3;  h : s ∈ Tri;  a : 0 < s 0;  b : 0 < s 1;  c : 0 < s 2;  d : 0 < s 1 ^ 2 - xi s ^ 2
    --> ⊢ ((↑2 * s 0 ^ (2 - 1) * v 0 + ↑2 * s 1 ^ (2 - 1) * v 1 - ↑2 * s 2 ^ (2 - 1) * v 2) * (2 * s 0) - (s 0 ^ 2 + s 1 ^ 2 - s 2 ^ 2) * (2 * v 0)) / (2 * s 0) ^ 2 = dxi s v
    simp [dxi, xi]; field_simp; /-> ⊢ 2 * s 0 * (s 0 * v 0 + s 1 * v 1 - s 2 * v 2) - v 0 * (s 0 ^ 2 + s 1 ^ 2 - s 2 ^ 2) = v 0 * (2 * s 0 ^ 2 - (s 0 ^ 2 + s 1 ^ 2 - s 2 ^ 2)) + 2 * s 0 * s 1 * v 1 - 2 * s 0 * s 2 * v 2 -/ ring
  refine ⟨e, ((((l 1).fun_pow 2).fun_sub (e.fun_pow 2)).sqrt d.ne').congr_deriv ?_⟩
  --> ⊢ (↑2 * (r + t • v) 1 ^ (2 - 1) * v 1 - ↑2 * xi (r + t • v) ^ (2 - 1) * dxi (r + t • v) v) / (2 * √((r + t • v) 1 ^ 2 - xi (r + t • v) ^ 2)) = deta (r + t • v) v
  generalize r + t • v = s at *
  --> s : R3;  h : s ∈ Tri;  a : 0 < s 0;  b : 0 < s 1;  c : 0 < s 2;  d : 0 < s 1 ^ 2 - xi s ^ 2
  --> e : HasDerivAt (fun t => xi (r + t • v)) (dxi s v) t
  --> ⊢ (↑2 * s 1 ^ (2 - 1) * v 1 - ↑2 * xi s ^ (2 - 1) * dxi s v) / (2 * √(s 1 ^ 2 - xi s ^ 2)) = deta s v
  simp [deta, eta]; /-> ⊢ (2 * s 1 * v 1 - 2 * xi s * dxi s v) / (2 * √(s 1 ^ 2 - xi s ^ 2)) = (s 1 * v 1 - xi s * dxi s v) / √(s 1 ^ 2 - xi s ^ 2) -/ ring

lemma cv3 {f : R3 → R3} {s t : Set R3} (J : R3 → ℝ) (hs : MeasurableSet s) (bij : BijOn f s t)
    (hd : ∀ p ∈ s, DifferentiableAt ℝ f p ∧ ∃ D : R3 → R3, (∀ v i, HasDerivAt (fun t : ℝ => f (p + t • v) i) (D v i) 0) ∧
      J p = |(Matrix.of fun i j => D (Pi.single j 1) i).det|) (g : R3 → ENNReal) :
    ∫⁻ p in t, g p = ∫⁻ p in s, ENNReal.ofReal (J p) * g (f p) := by
  rw [← bij.image_eq, lintegral_image_eq_lintegral_abs_det_fderiv_mul volume hs (fun p h => (hd p h).1.hasFDerivAt.hasFDerivWithinAt) bij.injOn]
  --> ⊢ ∫⁻ (x : R3) in s, ENNReal.ofReal |(fderiv ℝ f x).det| * g (f x) = …
  refine setLIntegral_congr_fun hs fun p h => ?_
  --> p : R3;  h : p ∈ s  ⊢ ENNReal.ofReal |(fderiv ℝ f p).det| * g (f p) = ENNReal.ofReal (J p) * g (f p)
  obtain ⟨d, D, a, b⟩ := hd p h
  --> d : DifferentiableAt ℝ f p;  D : R3 → R3
  --> a : ∀ (v : R3) (i : Fin 3), HasDerivAt (fun t => f (p + t • v) i) (D v i) 0
  --> b : J p = |(Matrix.of fun i j => D (Pi.single j 1) i).det|
  simp only [b, ContinuousLinearMap.det, ← LinearMap.det_toMatrix']
  --> ⊢ ENNReal.ofReal |(LinearMap.toMatrix' ↑(fderiv ℝ f p)).det| * g (f p) = ENNReal.ofReal |(Matrix.of fun i j => D (Pi.single j 1) i).det| * g (f p)
  congr 4; ext i j
  --> i j : Fin 3
  --> ⊢ LinearMap.toMatrix' (↑(fderiv ℝ f p)) i j = Matrix.of (fun i j => D (Pi.single j 1) i) i j
  exact (hasDerivAt_pi.1 (d.hasFDerivAt.hasLineDerivAt (Pi.single j 1)) i).unique (a _ i)

lemma cv_tri (g : R3 → ENNReal) : ∫⁻ s in {s : R3 | 0 < s 0 ∧ 0 < s 2}, g s = ∫⁻ r in Tri, ENNReal.ofReal (Jac r / r 0) * g (tri r) := by
  refine cv3 (f := tri) (t := {s : R3 | 0 < s 0 ∧ 0 < s 2}) _ Tri_meas ⟨fun r h => ⟨(Tri_pos h).1, Real.sqrt_pos.2 (Tri_pos h).2.2.2⟩, fun r h s k e => ?_, fun s ⟨a, b⟩ => ?_⟩ (fun r h => ?_) g
  --> r : R3;  h : r ∈ Tri;  s : R3;  k : s ∈ Tri;  e : tri r = tri s  ⊢ r = s
  · have a := rr_Phi (p := (0, r)) h; have b := rr_Phi (p := (0, s)) k
    --> a : rr (Phi (0, r)) = (0, r).2;  b : rr (Phi (0, s)) = (0, s).2
    simp only [Phi, e] at a b; /-> b : rr (Psi 0 (tri s)) = s;  a : rr (Psi 0 (tri s)) = r -/ rw [← a, b]
  --> s : R3;  x✝ : s ∈ {s | 0 < s 0 ∧ 0 < s 2};  a : 0 < s 0;  b : 0 < s 2  ⊢ s ∈ tri '' Tri
  · obtain ⟨u, u0, u1⟩ : ∃ u, 0 < u ∧ u ^ 2 = s 1 ^ 2 + s 2 ^ 2 := ⟨√_, by positivity, Real.sq_sqrt (by positivity)⟩
    obtain ⟨v, v0, v1⟩ : ∃ v, 0 < v ∧ v ^ 2 = (s 1 - s 0) ^ 2 + s 2 ^ 2 := ⟨√_, by positivity, Real.sq_sqrt (by positivity)⟩
    obtain ⟨p1, p2⟩ := abs_lt_of_sq_lt_sq' (a := s 1) (by nlinarith) u0.le
    --> p1 : -u < s 1;  p2 : s 1 < u
    obtain ⟨q1, q2⟩ := abs_lt_of_sq_lt_sq' (a := s 1 - s 0) (by nlinarith) v0.le
    --> q1 : -v < s 1 - s 0;  q2 : s 1 - s 0 < v
    have x : xi ![s 0, u, v] = s 1 := by simp [xi, u1, v1]; field_simp; /-> ⊢ s 0 ^ 2 + (s 1 ^ 2 + s 2 ^ 2) - ((s 1 - s 0) ^ 2 + s 2 ^ 2) = s 0 * s 1 * 2 -/ ring
    refine ⟨![s 0, u, v], ⟨show s 0 < u + v by linarith, show u < s 0 + v from ?_, show v < s 0 + u from ?_⟩, ?_⟩
    --> ⊢ u < s 0 + v
    · exact lt_of_pow_lt_pow_left₀ 2 (by positivity) (by nlinarith)
    --> ⊢ v < s 0 + u
    · exact lt_of_pow_lt_pow_left₀ 2 (by positivity) (by nlinarith)
    --> ⊢ tri ![s 0, u, v] = s
    · ext l; /-> l : Fin 3  ⊢ tri ![s 0, u, v] l = s l -/ fin_cases l <;> simp [tri, eta, x, u1, b.le]
  --> r : R3;  h : r ∈ Tri
  --> ⊢ DifferentiableAt ℝ tri r ∧ ∃ D, (∀ (v : R3) (i : Fin 3), HasDerivAt (fun t => tri (r + t • v) i) (D v i) 0) ∧ Jac r / r 0 = |(Matrix.of fun i j => D (Pi.single j 1) i).det|
  obtain ⟨a, b, c, d⟩ := Tri_pos h
  --> a : 0 < r 0;  b : 0 < r 1;  c : 0 < r 2;  d : 0 < r 1 ^ 2 - xi r ^ 2
  have e : 0 < eta r := Real.sqrt_pos.2 d
  have dx : DifferentiableAt ℝ xi r := by unfold xi; simp only [div_eq_mul_inv]; /-> ⊢ DifferentiableAt ℝ (fun r => (r 0 ^ 2 + r 1 ^ 2 - r 2 ^ 2) * (2 * r 0)⁻¹) r -/ fun_prop (disch := positivity)
  have de : DifferentiableAt ℝ eta r := DifferentiableAt.sqrt (by fun_prop) d.ne'
  refine ⟨differentiableAt_pi.2 fun i => by fin_cases i; exacts [differentiableAt_apply 0 r, dx, de], fun v => ![v 0, dxi r v, deta r v], fun v i => ?_, ?_⟩
  --> v : R3;  i : Fin 3
  --> ⊢ HasDerivAt (fun t => tri (r + t • v) i) ((fun v => ![v 0, dxi r v, deta r v]) v i) 0
  · have := tri_deriv r v 0 (by simpa using h); simp only [zero_smul, add_zero] at this
    --> this : HasDerivAt (fun t => xi (r + t • v)) (dxi r v) 0 ∧ HasDerivAt (fun t => eta (r + t • v)) (deta r v) 0
    fin_cases i; /-> ⊢ HasDerivAt (fun t => tri (r + t • v) ((fun i => i) ⟨0, ⋯⟩)) (… v ((fun i => i) ⟨0, ⋯⟩)) 0 -/ exacts [line_deriv r v 0 0, this.1, this.2]
  --> ⊢ Jac r / r 0 = |(Matrix.of fun i j => (fun v => ![v 0, dxi r v, deta r v]) (Pi.single j 1) i).det|
  rw [← abs_of_pos (show 0 < Jac r / r 0 by unfold Jac; positivity)]; congr 1
  --> ⊢ Jac r / r 0 = (Matrix.of fun i j => (fun v => ![v 0, dxi r v, deta r v]) (Pi.single j 1) i).det
  rw [Matrix.det_fin_three]; simp [deta, dxi, Jac]; field_simp; /-> ⊢ r 0 = xi r - -(r 0 - xi r) -/ ring

def linE : (ℂ × ℂ × ℂ) ≃ₗ[ℝ] X3 where
  toFun p := lin p.1 p.2.1 p.2.2
  invFun x := (⟨x 0 0 + x 1 0 + x 2 0, x 0 1 + x 1 1 + x 2 1⟩, ⟨x 1 0 - x 0 0, x 1 1 - x 0 1⟩, ⟨x 2 0 - x 0 0, x 2 1 - x 0 1⟩)
  map_add' p q := by ext i k; /-> i : Fin 3;  k : Fin 2  ⊢ (lin (p + q).1 (p + q).2.1 (p + q).2.2 i).ofLp k = ((lin p.1 p.2.1 p.2.2 + lin q.1 q.2.1 q.2.2) i).ofLp k -/ fin_cases i <;> fin_cases k <;> simp [lin, toS] <;> ring
  map_smul' p q := by ext i k; /-> i : Fin 3;  k : Fin 2  ⊢ (lin (p • q).1 (p • q).2.1 (p • q).2.2 i).ofLp k = (((RingHom.id ℝ) p • lin q.1 q.2.1 q.2.2) i).ofLp k -/ fin_cases i <;> fin_cases k <;> simp [lin, toS] <;> ring
  left_inv p := by ext <;> apply Complex.ext <;> simp [lin, toS] <;> ring
  right_inv x := by ext i k; /-> i : Fin 3;  k : Fin 2  ⊢ ((fun p => lin p.1 p.2.1 p.2.2) ((fun x => ({ re := (x 0).ofLp 0 + (x 1).ofLp 0 + (x 2).ofLp 0, im := (x 0).ofLp 1 + (x 1).ofLp 1 + (x 2).ofLp 1 }, { re := (x 1).ofLp 0 - (x 0).ofLp 0, im := (x 1).ofLp 1 - (x 0).ofLp 1 }, { re := (x 2).ofLp 0 - (x 0).ofLp 0, im := (x 2).ofLp 1 - (x 0).ofLp 1 })) x) i).ofLp k = (x i).ofLp k -/ fin_cases i <;> fin_cases k <;> simp [lin, toS] <;> ring

lemma lint3 (g : R3 → ENNReal) (hg : Measurable g) : ∫⁻ s, g s = ∫⁻ a : ℝ, ∫⁻ w : ℂ, g ![a, w.re, w.im] := by
  have m := ((volume_preserving_piFinSuccAbove (fun _ : Fin 3 => ℝ) 0).symm _).comp ((MeasurePreserving.id (volume : Measure ℝ)).prod Complex.volume_preserving_equiv_pi)
  --> m : MeasurePreserving (⇑(MeasurableEquiv.piFinSuccAbove (fun x => ℝ) 0).symm ∘ Prod.map id ⇑Complex.measurableEquivPi) (volume.prod volume) volume
  rw [← m.lintegral_comp hg, lintegral_prod _ (by exact (hg.comp m.measurable).aemeasurable)]
  --> ⊢ ∫⁻ (x : ℝ), ∫⁻ (y : ℂ), g ((⇑(MeasurableEquiv.piFinSuccAbove (fun x => ℝ) 0).symm ∘ Prod.map id ⇑Complex.measurableEquivPi) (x, y)) ∂volume = …
  congr 1; ext a; congr 1; ext w; congr 1
  --> a : ℝ;  w : ℂ  ⊢ … (a, w) = ![a, w.re, w.im]
  simp [MeasurableEquiv.piFinSuccAbove_symm_apply, Fin.insertNthEquiv]

instance : (volume : Measure (ℂ × ℂ)).IsAddHaarMeasure := Measure.prod.instIsAddHaarMeasure _ _
instance : (volume : Measure (ℂ × ℂ × ℂ)).IsAddHaarMeasure := Measure.prod.instIsAddHaarMeasure _ _
instance : (volume : Measure (ℂ × ℝ)).IsAddHaarMeasure := Measure.prod.instIsAddHaarMeasure _ _
instance : (volume : Measure Par).IsAddHaarMeasure := Measure.prod.instIsAddHaarMeasure _ _

lemma cv_half : ∃ c : NNReal, 0 < c ∧ ∀ F : X3 → ENNReal, Measurable F → (∀ x, area x ≤ 0 → F x = 0) →
    ∫⁻ x, F x = c * ∫⁻ p in Dom, ENNReal.ofReal (Jac p.2) * F (Phi p) := by
  let T := linE.toContinuousLinearEquiv
  refine ⟨Measure.addHaarScalarFactor volume (Measure.map T volume), Measure.addHaarScalarFactor_pos_of_isAddHaarMeasure _ _, fun F m z => ?_⟩
  --> F : X3 → ENNReal;  m : Measurable F;  z : ∀ (x : X3), area x ≤ 0 → F x = 0
  --> ⊢ ∫⁻ (x : X3), F x = ↑(volume.addHaarScalarFactor (Measure.map (⇑T) volume)) * …
  conv_lhs => rw [Measure.isAddLeftInvariant_eq_smul volume (Measure.map T volume)]
  --> ⊢ ∫⁻ (x : X3), F x ∂volume.addHaarScalarFactor (Measure.map (⇑T) volume) • Measure.map (⇑T) volume = …
  rw [lintegral_smul_measure, lintegral_map m T.continuous.measurable, ENNReal.smul_def, smul_eq_mul]
  --> ⊢ … * ∫⁻ (a : ℂ × ℂ × ℂ), F (T a) ∂volume = ↑(volume.addHaarScalarFactor (Measure.map (⇑T) volume)) * …
  congr 1
  --> ⊢ ∫⁻ (a : ℂ × ℂ × ℂ), F (T a) ∂volume = ∫⁻ (p : Par) in Dom, ENNReal.ofReal (Jac p.2) * F (Phi p)
  have mT : Measurable fun p => F (T p) := m.comp T.continuous.measurable
  have mP : Measurable fun p : Par => ENNReal.ofReal (Jac p.2) * F (Phi p) := by fun_prop
  rw [Dom, Measure.volume_eq_prod, lintegral_prod _ mT.aemeasurable, Measure.volume_eq_prod (ℂ × ℝ), setLIntegral_prod _ mP.aemeasurable,
    Measure.volume_eq_prod ℂ ℝ, setLIntegral_prod _ mP.lintegral_prod_right'.aemeasurable, Measure.restrict_univ]
  --> ⊢ ∫⁻ (x : ℂ), ∫⁻ (y : ℂ × ℂ), F (T (x, y)) ∂volume ∂volume = ∫⁻ (x : ℂ), ∫⁻ (y : ℝ) in Ioo (-Real.pi) Real.pi, ∫⁻ (y_1 : R3) in Tri, ENNReal.ofReal (Jac ((x, y), y_1).2) * F (Phi ((x, y), y_1)) ∂volume ∂volume ∂volume
  congr 1; ext c
  --> c : ℂ
  --> ⊢ ∫⁻ (y : ℂ × ℂ), F (T (c, y)) ∂volume = ∫⁻ (y : ℝ) in Ioo (-Real.pi) Real.pi, ∫⁻ (y_1 : R3) in Tri, ENNReal.ofReal (Jac ((c, y), y_1).2) * F (Phi ((c, y), y_1)) ∂volume ∂volume
  have m2 : Measurable fun p : ℂ × ℂ => F (T (c, p)) := mT.comp (by fun_prop)
  rw [Measure.volume_eq_prod, lintegral_prod _ m2.aemeasurable, ← Complex.lintegral_comp_polarCoord_symm, polarCoord_target, Measure.volume_eq_prod,
    setLIntegral_prod_symm]
  swap
  --> ⊢ AEMeasurable (fun p => ENNReal.ofReal p.1 • ∫⁻ (y : ℂ), F (T (c, ↑Complex.polarCoord.symm p, y)) ∂volume) ((volume.prod volume).restrict (Ioi 0 ×ˢ Ioo (-Real.pi) Real.pi))
  · simp only [Complex.polarCoord_symm_apply]
    --> ⊢ AEMeasurable (fun p => ENNReal.ofReal p.1 • ∫⁻ (y : ℂ), F (T (c, ↑p.1 * (↑(Real.cos p.2) + ↑(Real.sin p.2) * Complex.I), y)) ∂volume) …
    exact (measurable_fst.ennreal_ofReal.mul (m2.lintegral_prod_right'.comp (by fun_prop))).aemeasurable
  --> ⊢ ∫⁻ (y : ℝ) in Ioo (-Real.pi) Real.pi, ∫⁻ (x : ℝ) in Ioi 0, ENNReal.ofReal (x, y).1 • ∫⁻ (y_1 : ℂ), F (T (c, ↑Complex.polarCoord.symm (x, y), y_1)) ∂volume = …
  congr 1; ext t
  --> t : ℝ
  --> ⊢ ∫⁻ (x : ℝ) in Ioi 0, ENNReal.ofReal (x, t).1 • ∫⁻ (y : ℂ), F (T (c, ↑Complex.polarCoord.symm (x, t), y)) ∂volume = ∫⁻ (y : R3) in Tri, ENNReal.ofReal (Jac ((c, t), y).2) * F (Phi ((c, t), y)) ∂volume
  have m3 : Measurable fun s : R3 => ENNReal.ofReal (s 0) * F (Psi (c, t) s) :=
    Measurable.mul (by fun_prop) (m.comp (Psi_cont.measurable.comp (f := fun s => ((c, t), s)) (by fun_prop)))
  trans ∫⁻ s : R3, ENNReal.ofReal (s 0) * F (Psi (c, t) s)
  --> ⊢ … = ∫⁻ (s : R3), ENNReal.ofReal (s 0) * F (Psi (c, t) s)
  · rw [lint3 _ m3, setLIntegral_eq_of_support_subset (fun a ha => by by_contra h; simp at h; /-> a : ℝ;  ha : a ∈ Function.support fun x => ENNReal.ofReal (x, t).1 • ∫⁻ (y : ℂ), F (T (c, ↑Complex.polarCoord.symm (x, t), y)) ∂volume;  h : a ≤ 0  ⊢ False -/ simp [h] at ha)]
    --> ⊢ ∫⁻ (x : ℝ), … = ∫⁻ (a : ℝ) (w : ℂ), ENNReal.ofReal (![a, w.re, w.im] 0) * F (Psi (c, t) ![a, w.re, w.im])
    congr 1; ext a
    --> a : ℝ
    --> ⊢ ENNReal.ofReal (a, t).1 • ∫⁻ (y : ℂ), F (T (c, ↑Complex.polarCoord.symm (a, t), y)) ∂volume = ∫⁻ (w : ℂ), …
    simp only [Matrix.cons_val_zero]
    --> ⊢ ENNReal.ofReal a • … = ∫⁻ (w : ℂ), ENNReal.ofReal a * F (Psi (c, t) ![a, w.re, w.im])
    rw [lintegral_const_mul' _ _ ENNReal.ofReal_ne_top, smul_eq_mul,
      ← (rotation (Circle.exp t)).measurePreserving.lintegral_comp_emb (rotation (Circle.exp t)).toHomeomorph.measurableEmbedding]
    --> ⊢ ENNReal.ofReal a * ∫⁻ (a_1 : ℂ), F (T (c, ↑Complex.polarCoord.symm (a, t), (rotation (Circle.exp t)) a_1)) ∂volume = ENNReal.ofReal a * ∫⁻ (a_1 : ℂ), F (Psi (c, t) ![a, a_1.re, a_1.im])
    congr 2; ext w; congr 1
    --> w : ℂ
    --> ⊢ T (c, ↑Complex.polarCoord.symm (a, t), (rotation (Circle.exp t)) w) = Psi (c, t) ![a, w.re, w.im]
    show lin _ _ _ = lin _ _ _
    --> ⊢ lin ….1 (c, ↑Complex.polarCoord.symm (a, t), (rotation (Circle.exp t)) w).2.1 (c, ↑Complex.polarCoord.symm (a, t), (rotation (Circle.exp t)) w).2.2 = lin (c, t).1 (↑(![a, w.re, w.im] 0) * cis (c, t).2) (cis (c, t).2 * (↑(![a, w.re, w.im] 1) + ↑(![a, w.re, w.im] 2) * Complex.I))
    simp [cis, Complex.exp_mul_I]
  --> ⊢ ∫⁻ (s : R3), ENNReal.ofReal (s 0) * F (Psi (c, t) s) = …
  rw [← setLIntegral_eq_of_support_subset (s := {s : R3 | 0 < s 0 ∧ 0 < s 2}), cv_tri]
  --> ⊢ ∫⁻ (r : R3) in Tri, ENNReal.ofReal (Jac r / r 0) * (ENNReal.ofReal (tri r 0) * F (Psi (c, t) (tri r))) = …
  · refine setLIntegral_congr_fun Tri_meas fun r h => ?_
    --> r : R3;  h : r ∈ Tri  ⊢ … = ENNReal.ofReal (Jac ((c, t), r).2) * F (Phi ((c, t), r))
    have := (Tri_pos h).1
    --> this : 0 < r 0
    show _ * (ENNReal.ofReal (r 0) * _) = _
    --> ⊢ ENNReal.ofReal (Jac r / r 0) * (ENNReal.ofReal (r 0) * F (Psi (c, t) (tri r))) = …
    rw [← mul_assoc, ← ENNReal.ofReal_mul' this.le, div_mul_cancel₀ _ this.ne']; /-> ⊢ ENNReal.ofReal (Jac r) * F (Psi (c, t) (tri r)) = ENNReal.ofReal (Jac ((c, t), r).2) * F (Phi ((c, t), r)) -/ rfl
  --> ⊢ (Function.support fun s => ENNReal.ofReal (s 0) * F (Psi (c, t) s)) ⊆ {s | 0 < s 0 ∧ 0 < s 2}
  intro s hs
  --> s : R3;  hs : s ∈ Function.support fun s => ENNReal.ofReal (s 0) * F (Psi (c, t) s)
  --> ⊢ s ∈ {s | 0 < s 0 ∧ 0 < s 2}
  simp only [Function.mem_support, ne_eq, mul_eq_zero, ENNReal.ofReal_eq_zero, not_or, not_le] at hs
  --> hs : 0 < s 0 ∧ ¬F (Psi (c, t) s) = 0
  have := not_le.1 (mt (z _) hs.2); rw [(Psi_vals _ _).2.2.2] at this
  --> this : 0 < s 0 * s 2
  exact ⟨hs.1, pos_of_mul_pos_right this hs.1.le⟩

theorem cv_even : ∃ c : NNReal, 0 < c ∧ ∀ F : X3 → ENNReal, Measurable F → (∀ x, area x = 0 → F x = 0) → (∀ x, F (x ∘ Equiv.swap 0 1) = F x) →
    ∫⁻ x, F x = c * ∫⁻ p in Dom, ENNReal.ofReal (Jac p.2) * F (Phi p) := by
  obtain ⟨c, c0, h⟩ := cv_half
  --> c : NNReal;  c0 : 0 < c
  --> h : ∀ (F : X3 → ENNReal), Measurable F → (∀ (x : X3), area x ≤ 0 → F x = 0) → ∫⁻ (x : X3), F x = ↑c * ∫⁻ (p : Par) in Dom, ENNReal.ofReal (Jac p.2) * F (Phi p)
  refine ⟨c + c, by positivity, fun F m z e => ?_⟩
  --> F : X3 → ENNReal;  m : Measurable F;  z : ∀ (x : X3), area x = 0 → F x = 0
  --> e : ∀ (x : Fin 3 → Space), F (x ∘ ⇑(Equiv.swap 0 1)) = F x
  --> ⊢ ∫⁻ (x : X3), F x = ↑(c + c) * ∫⁻ (p : Par) in Dom, ENNReal.ofReal (Jac p.2) * F (Phi p)
  let G (x : X3) := if 0 < area x then F x else 0
  have mG : Measurable G := Measurable.ite (measurableSet_lt measurable_const area_cont.measurable) m measurable_const
  have s (x : X3) : F x = G x + G (x ∘ Equiv.swap 0 1) := by
    rcases lt_trichotomy (area x) 0 with h | h | h
    --> h : area x < 0
    · simp [G, area_swap, e, h, h.not_gt]
    --> h : area x = 0
    · simp [G, area_swap, h, z x h]
    --> h : 0 < area x
    · simp [G, area_swap, e, h, h.not_gt]
  rw [lintegral_congr s, lintegral_add_left mG, lintegral_perm _ G, h G mG fun x h => if_neg h.not_gt, ← add_mul]
  --> ⊢ (↑c + ↑c) * ∫⁻ (p : Par) in Dom, ENNReal.ofReal (Jac p.2) * G (Phi p) = …
  congr 1
  --> ⊢ ∫⁻ (p : Par) in Dom, ENNReal.ofReal (Jac p.2) * G (Phi p) = ∫⁻ (p : Par) in Dom, ENNReal.ofReal (Jac p.2) * F (Phi p)
  refine setLIntegral_congr_fun Dom_meas fun p h => ?_
  --> p : Par;  h : p ∈ Dom  ⊢ ENNReal.ofReal (Jac p.2) * G (Phi p) = ENNReal.ofReal (Jac p.2) * F (Phi p)
  have : 0 < area (Phi p) := by rw [area_Phi]; /-> ⊢ 0 < p.2 0 * eta p.2 -/ exact mul_pos (Tri_pos h.2).1 (Real.sqrt_pos.2 (Tri_pos h.2).2.2.2)
  simp only [G, if_pos this]

end W
end

/-! ## Poincaré's inequality on the ring of nearly equilateral triangles -/
noncomputable section
open MeasureTheory Filter Topology Set ENNReal
namespace W

lemma rank_par : Module.finrank ℝ Par = 6 := by simp [Module.finrank_prod]

lemma seg_bound {K : Set Par} (cv : Convex ℝ K) (mK : MeasurableSet K) {G : Par → ℝ≥0∞} (mG : Measurable G)
    {t : ℝ} (t0 : 1 / 2 ≤ t) (t1 : t ≤ 1) :
    ∫⁻ p in K, ∫⁻ q in K, G (p + t • (q - p)) ≤ .ofReal (t ^ 6)⁻¹ * ((∫⁻ p in K, G p) * volume K) := by
  rw [← mul_assoc, ← setLIntegral_const]
  --> ⊢ … ≤ ∫⁻ (x : Par) in K, ENNReal.ofReal (t ^ 6)⁻¹ * ∫⁻ (p : Par) in K, G p
  refine setLIntegral_mono' mK fun p hp => ?_
  --> p : Par;  hp : p ∈ K
  --> ⊢ ∫⁻ (q : Par) in K, G (p + t • (q - p)) ≤ ENNReal.ofReal (t ^ 6)⁻¹ * ∫⁻ (p : Par) in K, G p
  have tp : 0 < t := by linarith
  calc _ = ∫⁻ q in K, K.indicator G (t • q + (p - t • p)) := setLIntegral_congr_fun mK fun q hq => by
        --> q : Par;  hq : q ∈ K  ⊢ G (p + t • (q - p)) = K.indicator G (t • q + (p - t • p))
        rw [show t • q + (p - t • p) = p + t • (q - p) by module, indicator_of_mem (cv.add_smul_sub_mem hp hq ⟨tp.le, t1⟩)]
    _ ≤ ∫⁻ q, K.indicator G (t • q + (p - t • p)) := setLIntegral_le_lintegral _ _
    _ = _ := by
      rw [← lintegral_map (f := fun q => K.indicator G (q + (p - t • p))) ((mG.indicator mK).comp (measurable_add_const _)) (measurable_const_smul t),
        Measure.map_addHaar_smul _ tp.ne', lintegral_smul_measure, lintegral_add_right_eq_self, lintegral_indicator mK, rank_par, abs_of_pos (by positivity)]; /-> ⊢ ENNReal.ofReal (t ^ 6)⁻¹ • ∫⁻ (a : Par) in K, G a ∂volume = ENNReal.ofReal (t ^ 6)⁻¹ * ∫⁻ (p : Par) in K, G p -/ rfl

lemma seg_total {K : Set Par} (cv : Convex ℝ K) (mK : MeasurableSet K) {G : Par → ℝ≥0∞} (mG : Measurable G) :
    ∫⁻ p in K, ∫⁻ q in K, ∫⁻ t in Ioc (0:ℝ) 1, G (p + t • (q - p)) ≤ .ofReal 12.4 * ((∫⁻ p in K, G p) * volume K) := by
  have e (p : Par) := lintegral_lintegral_swap (μ := volume.restrict K) (ν := volume.restrict (Ioc (0:ℝ) 1))
    (f := fun q t => G (p + t • (q - p))) (Measurable.aemeasurable (mG.comp (Continuous.measurable (by fun_prop))))
  --> e : ∀ (p : Par), ∫⁻ (x : Par) in K, ∫⁻ (y : ℝ) in Ioc 0 1, G (p + y • (x - p)) = ∫⁻ (y : ℝ) in Ioc 0 1, ∫⁻ (x : Par) in K, G (p + y • (x - p))
  simp only [e]
  --> ⊢ ∫⁻ (p : Par) in K, ∫⁻ (y : ℝ) in Ioc 0 1, ∫⁻ (x : Par) in K, G (p + y • (x - p)) ≤ …
  rw [lintegral_lintegral_swap (Measurable.lintegral_prod_right' (f := fun z : (Par × ℝ) × Par => G (z.1.1 + z.1.2 • (z.2 - z.1.1)))
    (mG.comp (by fun_prop))).aemeasurable]
  --> ⊢ ∫⁻ (y : ℝ) in Ioc 0 1, ∫⁻ (x : Par) (x_1 : Par) in K, G (x + y • (x_1 - x)) ≤ …
  have cw : Continuous fun t : ℝ => (max t (1 - t) ^ 6)⁻¹ := Continuous.inv₀ (by fun_prop) fun t => (pow_pos (by linarith [le_max_left t (1 - t), le_max_right t (1 - t)]) 6).ne'
  have half : ∫ t in (1 / 2 : ℝ)..1, (max t (1 - t) ^ 6)⁻¹ = 6.2 := by
    rw [intervalIntegral.integral_congr (g := fun t => t ^ (-6 : ℤ)) fun t ht => ?_, integral_zpow (.inr ⟨by decide, by norm_num⟩)]
    --> ⊢ (1 ^ (-6 + 1) - (1 / 2) ^ (-6 + 1)) / (↑(-6) + 1) = 6.2
    · norm_num
    --> t : ℝ;  ht : t ∈ uIcc (1 / 2) 1  ⊢ (max t (1 - t) ^ 6)⁻¹ = (fun t => t ^ (-6)) t
    rw [uIcc_of_le (by norm_num)] at ht
    --> ht : t ∈ Icc (1 / 2) 1
    simp only [max_eq_left (show 1 - t ≤ t by linarith [ht.1]), zpow_neg]; /-> ⊢ (t ^ 6)⁻¹ = (t ^ 6)⁻¹ -/ rfl
  have all : ∫⁻ t in Ioc (0:ℝ) 1, .ofReal (max t (1 - t) ^ 6)⁻¹ = .ofReal 12.4 := by
    have := intervalIntegral.integral_comp_sub_left (a := 0) (b := 1 / 2) (fun t : ℝ => (max t (1 - t) ^ 6)⁻¹) 1
    --> this : ∫ (x : ℝ) in 0..1 / 2, (max (1 - x) (1 - (1 - x)) ^ 6)⁻¹ = ∫ (x : ℝ) in 1 - 1 / 2..1 - 0, (max x (1 - x) ^ 6)⁻¹
    simp only [_root_.sub_sub_cancel, _root_.sub_zero, _root_.sub_half, show ∀ t : ℝ, max (1 - t) t = max t (1 - t) from fun _ => max_comm ..] at this
    --> this : ∫ (x : ℝ) in 0..1 / 2, (max x (1 - x) ^ 6)⁻¹ = ∫ (x : ℝ) in 1 / 2..1, (max x (1 - x) ^ 6)⁻¹
    rw [← ofReal_integral_eq_lintegral_ofReal cw.integrableOn_Ioc (.of_forall fun _ => by positivity), ← intervalIntegral.integral_of_le zero_le_one,
      ← intervalIntegral.integral_add_adjacent_intervals (b := 1 / 2) (cw.intervalIntegrable _ _) (cw.intervalIntegrable _ _), this, half]; /-> ⊢ ENNReal.ofReal (6.2 + 6.2) = ENNReal.ofReal 12.4 -/ norm_num
  rw [← all, ← lintegral_mul_const _ cw.measurable.ennreal_ofReal]
  --> ⊢ … ≤ ∫⁻ (a : ℝ) in Ioc 0 1, ENNReal.ofReal (max a (1 - a) ^ 6)⁻¹ * … ∂volume
  refine setLIntegral_mono' measurableSet_Ioc fun t ht => ?_
  --> t : ℝ;  ht : t ∈ Ioc 0 1
  --> ⊢ ∫⁻ (x : Par) (x_1 : Par) in K, G (x + t • (x_1 - x)) ≤ ENNReal.ofReal (max t (1 - t) ^ 6)⁻¹ * …
  rcases le_total (1 / 2) t with h | h
  --> h : 1 / 2 ≤ t
  · rw [max_eq_left (by linarith)]; /-> ⊢ … ≤ ENNReal.ofReal (t ^ 6)⁻¹ * … -/ exact seg_bound cv mK mG h ht.2
  --> h : t ≤ 1 / 2
  rw [lintegral_lintegral_swap (f := fun p q : Par => G (p + t • (q - p))) (Measurable.aemeasurable (mG.comp (Continuous.measurable (by fun_prop)))), max_eq_right (by linarith)]
  --> ⊢ ∫⁻ (y : Par) in K, ∫⁻ (x : Par) in K, G (x + t • (y - x)) ∂volume ∂volume ≤ ENNReal.ofReal ((1 - t) ^ 6)⁻¹ * …
  refine le_trans (le_of_eq ?_) (seg_bound cv mK mG (t := 1 - t) (by linarith) (by linarith [ht.1]))
  --> ⊢ … = ∫⁻ (p : Par) (q : Par) in K, G (p + (1 - t) • (q - p))
  congr 1; ext p; congr 1; ext q; congr 1; /-> p q : Par  ⊢ q + t • (p - q) = p + (1 - t) • (q - p) -/ module

lemma mean_sq {α} [MeasurableSpace α] {μ : Measure α} [IsFiniteMeasure μ] {g : α → ℝ} (h : MemLp g 2 μ) (c : ℝ) :
    ∫ q, (g q - c) ^ 2 ∂μ = ∫ q, g q ^ 2 ∂μ - 2 * c * ∫ q, g q ∂μ + μ.real univ * c ^ 2 := by
  have i := (h.integrable (by norm_num)).const_mul (2 * c)
  --> i : Integrable (fun x => 2 * c * g x) μ
  simp only [show ∀ q, (g q - c) ^ 2 = g q ^ 2 - 2 * c * g q + c ^ 2 from fun q => by ring]
  --> ⊢ ∫ (q : α), g q ^ 2 - 2 * c * g q + c ^ 2 ∂μ = …
  rw [integral_add (h.integrable_sq.sub' i) (integrable_const _), integral_sub h.integrable_sq i, integral_const_mul, integral_const]; /-> ⊢ ∫ (a : α), g a ^ 2 ∂μ - 2 * c * ∫ (a : α), g a ∂μ + μ.real univ • c ^ 2 = … -/ rfl

lemma line_sq {h : ℝ → ℝ} {G : ℝ → ℝ} (c : ∀ t ∈ Icc (0:ℝ) 1, ContDiffAt ℝ 1 h t) (b : ∀ t ∈ Icc (0:ℝ) 1, deriv h t ^ 2 ≤ G t) :
    ENNReal.ofReal ((h 1 - h 0) ^ 2) ≤ ∫⁻ t in Ioc (0:ℝ) 1, .ofReal (G t) := by
  have cd : ContinuousOn (deriv h) (Icc 0 1) := fun t ht =>
    (((c t ht).fderiv_right (m := 0) (by norm_num)).clm_apply (contDiffAt_const (c := 1))).continuousAt.continuousWithinAt
  have i1 : IntegrableOn (deriv h) (Ioc 0 1) := cd.integrableOn_Icc.mono_set Ioc_subset_Icc_self
  have i2 : IntegrableOn (fun t => deriv h t ^ 2) (Ioc 0 1) := (cd.pow 2).integrableOn_Icc.mono_set Ioc_subset_Icc_self
  have f : ∫ t in Ioc (0:ℝ) 1, deriv h t = h 1 - h 0 := by
    rw [← intervalIntegral.integral_of_le zero_le_one]
    --> ⊢ ∫ (x : ℝ) in 0..1, deriv h x = h 1 - h 0
    exact intervalIntegral.integral_deriv_eq_sub (fun t ht => (c t (by simpa using ht)).differentiableAt (by simp)) (cd.intervalIntegrable_of_Icc zero_le_one)
  have m := mean_sq ((memLp_two_iff_integrable_sq i1.1).2 i2) (h 1 - h 0)
  --> m : ∫ (q : ℝ) in Ioc 0 1, (deriv h q - (h 1 - h 0)) ^ 2 = ((∫ (q : ℝ) in Ioc 0 1, deriv h q ^ 2) - 2 * (h 1 - h 0) * ∫ (q : ℝ) in Ioc 0 1, deriv h q) + (volume.restrict (Ioc 0 1)).real univ * (h 1 - h 0) ^ 2
  have p : 0 ≤ ∫ t in Ioc (0:ℝ) 1, (deriv h t - (h 1 - h 0)) ^ 2 := integral_nonneg fun _ => sq_nonneg _
  rw [m, f] at p; simp at p
  --> p : 0 ≤ (∫ (q : ℝ) in Ioc 0 1, deriv h q ^ 2) - 2 * (h 1 - h 0) * (h 1 - h 0) + (h 1 - h 0) ^ 2
  refine le_trans ?_ (setLIntegral_mono' measurableSet_Ioc fun t ht => ofReal_le_ofReal (b t (Ioc_subset_Icc_self ht)))
  --> ⊢ ENNReal.ofReal ((h 1 - h 0) ^ 2) ≤ ∫⁻ (x : ℝ) in Ioc 0 1, ENNReal.ofReal (deriv h x ^ 2)
  rw [← ofReal_integral_eq_lintegral_ofReal i2 (.of_forall fun _ => sq_nonneg _)]
  --> ⊢ ENNReal.ofReal ((h 1 - h 0) ^ 2) ≤ ENNReal.ofReal (∫ (x : ℝ) in Ioc 0 1, deriv h x ^ 2)
  exact ofReal_le_ofReal (by linarith)

lemma fderiv_sq {N} (u : Conf N → ℝ) (x v : Conf N) : fderiv ℝ u x v ^ 2 ≤ nsq v * Gam u u x := by
  have : v = ∑ e : Dir N, v e.1 e.2 • ee e := by
    ext i k; /-> i : Fin N;  k : Fin 2  ⊢ (v i).ofLp k = ((∑ e, (v e.1).ofLp e.2 • ee e) i).ofLp k -/ fin_cases k <;> simp [ee, Fintype.sum_prod_type, Finset.sum_apply, Pi.single_apply, Finset.sum_add_distrib]
  conv_lhs => rw [this]
  --> ⊢ (fderiv ℝ u x) (∑ e, (v e.1).ofLp e.2 • ee e) ^ 2 ≤ nsq v * Gam u u x
  simpa [nsq, Gam, dotProduct, grad, sq] using Finset.sum_mul_sq_le_sq_mul_sq Finset.univ (fun e : Dir N => v e.1 e.2) (grad u x)

def Near (r : R3) : Prop := ∀ l, 1.28 ≤ r l ∧ r l ≤ 1.6
lemma Near.tri {r} (h : Near r) : r ∈ Tri := by
  have a := h 0; have b := h 1; have c := h 2
  --> a : 1.28 ≤ r 0 ∧ r 0 ≤ 1.6;  b : 1.28 ≤ r 1 ∧ r 1 ≤ 1.6;  c : 1.28 ≤ r 2 ∧ r 2 ≤ 1.6
  refine ⟨?_, ?_, ?_⟩ <;> linarith
lemma Near.xi {r} (h : Near r) : 0 ≤ xi r ∧ xi r ≤ 0.8 * r 1 ∧ 0.6 * r 1 ≤ eta r ∧ eta r ≤ r 1 := by
  obtain ⟨a0, a1⟩ := h 0; obtain ⟨b0, b1⟩ := h 1; obtain ⟨c0, c1⟩ := h 2
  --> a0 : 1.28 ≤ r 0;  a1 : r 0 ≤ 1.6;  b0 : 1.28 ≤ r 1;  b1 : r 1 ≤ 1.6;  c0 : 1.28 ≤ r 2;  c1 : r 2 ≤ 1.6
  have p : 0 ≤ W.xi r := div_nonneg (by nlinarith) (by linarith)
  have q : W.xi r ≤ 0.8 * r 1 := by rw [W.xi, div_le_iff₀ (by linarith)]; /-> ⊢ r 0 ^ 2 + r 1 ^ 2 - r 2 ^ 2 ≤ 0.8 * r 1 * (2 * r 0) -/ nlinarith
  exact ⟨p, q, Real.le_sqrt_of_sq_le (by nlinarith), Real.sqrt_le_iff.2 ⟨by linarith, by nlinarith⟩⟩
lemma Near.jac {r} (h : Near r) : 1.28 ≤ Jac r ∧ Jac r ≤ 2.7 := by
  obtain ⟨-, -, p, q⟩ := h.xi; obtain ⟨b0, b1⟩ := h 1; obtain ⟨c0, c1⟩ := h 2
  --> p : 0.6 * r 1 ≤ eta r;  q : eta r ≤ r 1;  b0 : 1.28 ≤ r 1;  b1 : r 1 ≤ 1.6;  c0 : 1.28 ≤ r 2
  --> c1 : r 2 ≤ 1.6
  rw [Jac, le_div_iff₀ (by linarith), div_le_iff₀ (by linarith)]; /-> ⊢ 1.28 * eta r ≤ r 1 * r 2 ∧ r 1 * r 2 ≤ 2.7 * eta r -/ constructor <;> nlinarith

lemma speed (p v : Par) (t : ℝ) (h : Near (p + t • v).2) (hv : ∀ l, |v.2 l| ≤ 0.32) (hθ : v.1.2 ^ 2 ≤ 40)
    (hc : v.1.1.re ^ 2 + v.1.1.im ^ 2 ≤ 4) :
    ContDiffAt ℝ 1 (fun t : ℝ => Phi (p + t • v)) t ∧ ∃ w, HasDerivAt (fun t : ℝ => Phi (p + t • v)) w t ∧ nsq w ≤ 145 := by
  obtain ⟨⟨c, θ⟩, r⟩ := p; obtain ⟨⟨c', θ'⟩, v⟩ := v
  --> r : R3;  c : ℂ;  θ : ℝ;  v : R3;  c' : ℂ;  θ' : ℝ;  hv : ∀ (l : Fin 3), |((c', θ'), v).2 l| ≤ 0.32
  --> hθ : ((c', θ'), v).1.2 ^ 2 ≤ 40;  hc : ((c', θ'), v).1.1.re ^ 2 + ((c', θ'), v).1.1.im ^ 2 ≤ 4
  --> h : Near (((c, θ), r) + t • ((c', θ'), v)).2
  --> ⊢ ContDiffAt ℝ 1 (fun t => Phi (((c, θ), r) + t • ((c', θ'), v))) t ∧ ∃ w, HasDerivAt (fun t => Phi (((c, θ), r) + t • ((c', θ'), v))) w t ∧ nsq w ≤ 145
  simp only [Prod.smul_mk, Prod.mk_add_mk, smul_eq_mul] at *
  --> hv : ∀ (l : Fin 3), |v l| ≤ 0.32;  hθ : θ' ^ 2 ≤ 40;  hc : c'.re ^ 2 + c'.im ^ 2 ≤ 4
  --> h : Near (r + t • v)
  --> ⊢ ContDiffAt ℝ 1 (fun t => Phi ((c + t • c', θ + t * θ'), r + t • v)) t ∧ ∃ w, HasDerivAt (fun t => Phi ((c + t • c', θ + t * θ'), r + t • v)) w t ∧ nsq w ≤ 145
  obtain ⟨p0, -, -, p3⟩ := Tri_pos h.tri
  --> p0 : 0 < (r + t • v) 0;  p3 : 0 < (r + t • v) 1 ^ 2 - xi (r + t • v) ^ 2
  let T := linE.toContinuousLinearEquiv
  let z (t : ℝ) : ℂ × ℂ × ℂ := (c + t • c', ((r + t • v) 0 : ℝ) * cis (θ + t * θ'), cis (θ + t * θ') * (xi (r + t • v) + eta (r + t • v) * Complex.I))
  show ContDiffAt ℝ 1 (T ∘ z) t ∧ ∃ w, HasDerivAt (T ∘ z) w t ∧ _
  --> ⊢ ContDiffAt ℝ 1 (⇑T ∘ z) t ∧ ∃ w, HasDerivAt (⇑T ∘ z) w t ∧ nsq w ≤ 145
  constructor
  --> ⊢ ContDiffAt ℝ 1 (⇑T ∘ z) t
  · have cx : ContDiffAt ℝ 1 (fun t : ℝ => xi (r + t • v)) t := ContDiffAt.div (by simp; fun_prop) (by simp; fun_prop) (by positivity)
    have ce : ContDiffAt ℝ 1 (fun t : ℝ => eta (r + t • v)) t := ContDiffAt.sqrt (.sub (by simp; fun_prop) (cx.pow 2)) p3.ne'
    have o {f : ℝ → ℝ} (h : ContDiffAt ℝ 1 f t) : ContDiffAt ℝ 1 (fun t => (f t : ℂ)) t := Complex.ofRealCLM.contDiff.contDiffAt.comp t h
    have cc : ContDiffAt ℝ 1 (fun t : ℝ => cis (θ + t * θ')) t := (o (by fun_prop)).add ((o (by fun_prop)).mul contDiffAt_const)
    exact T.contDiff.contDiffAt.comp t (.prodMk (by fun_prop) (.prodMk ((o (by simp; fun_prop)).mul cc) (cc.mul ((o cx).add ((o ce).mul contDiffAt_const)))))
  --> ⊢ ∃ w, HasDerivAt (⇑T ∘ z) w t ∧ nsq w ≤ 145
  obtain ⟨dx, de⟩ := tri_deriv r v t h.tri
  --> dx : HasDerivAt (fun t => xi (r + t • v)) (dxi (r + t • v) v) t
  --> de : HasDerivAt (fun t => eta (r + t • v)) (deta (r + t • v) v) t
  have dθ := ((hasDerivAt_id' t).mul_const θ').const_add θ
  --> dθ : HasDerivAt (fun x => θ + x * θ') (1 * θ') t
  have dc : HasDerivAt (fun t => cis (θ + t * θ')) _ t := dθ.cos.ofReal_comp.fun_add (dθ.sin.ofReal_comp.mul_const Complex.I)
  --> dc : HasDerivAt (fun t => cis (θ + t * θ')) (↑(-Real.sin (θ + t * θ') * (1 * θ')) + ↑(Real.cos (θ + t * θ') * (1 * θ')) * Complex.I) t
  set s := r + t • v with hs
  have dz : HasDerivAt z (c', cis (θ + t * θ') * ⟨v 0, s 0 * θ'⟩, cis (θ + t * θ') * ⟨dxi s v - eta s * θ', deta s v + xi s * θ'⟩) t := by
    refine ((((hasDerivAt_id' t).smul_const c').const_add c).prodMk (((line_deriv r v 0 t).ofReal_comp.fun_mul dc).prodMk
      (dc.fun_mul (dx.ofReal_comp.fun_add (de.ofReal_comp.mul_const Complex.I))))).congr_deriv ?_
    --> ⊢ (1 • c', ↑(v 0) * cis (θ + t * θ') + ↑((r + t • v) 0) * (↑(-Real.sin (θ + t * θ') * (1 * θ')) + ↑(Real.cos (θ + t * θ') * (1 * θ')) * Complex.I), (↑(-Real.sin (θ + t * θ') * (1 * θ')) + ↑(Real.cos (θ + t * θ') * (1 * θ')) * Complex.I) * (↑(xi (r + t • v)) + ↑(eta (r + t • v)) * Complex.I) + cis (θ + t * θ') * (↑(dxi s v) + ↑(deta s v) * Complex.I)) = …
    rw [← hs]
    --> ⊢ (1 • c', ↑(v 0) * cis (θ + t * θ') + ↑(s 0) * …, … * (↑(xi s) + ↑(eta s) * Complex.I) + …) = …
    refine Prod.ext (by simp) (Prod.ext ?_ ?_) <;> apply Complex.ext <;> simp [-Complex.ofReal_cos, -Complex.ofReal_sin] <;> ring
  refine ⟨_, T.hasFDerivAt.comp_hasDerivAt t dz, ?_⟩
  --> ⊢ nsq (↑T (c', cis (θ + t * θ') * { re := v 0, im := s 0 * θ' }, cis (θ + t * θ') * { re := dxi s v - eta s * θ', im := deta s v + xi s * θ' })) ≤ 145
  have l (c z w : ℂ) : nsq (lin c z w) = (Complex.normSq c + Complex.normSq z + Complex.normSq w + Complex.normSq (w - z)) / 3 := by
    simp [nsq, Fintype.sum_prod_type, Fin.sum_univ_three, lin, toS, Complex.normSq_apply]; /-> ⊢ ((c.re - z.re - w.re) / 3) ^ 2 + ((c.im - z.im - w.im) / 3) ^ 2 + (((c.re + 2 * z.re - w.re) / 3) ^ 2 + ((c.im + 2 * z.im - w.im) / 3) ^ 2) + (((c.re - z.re + 2 * w.re) / 3) ^ 2 + ((c.im - z.im + 2 * w.im) / 3) ^ 2) = (c.re * c.re + c.im * c.im + (z.re * z.re + z.im * z.im) + (w.re * w.re + w.im * w.im) + ((w.re - z.re) * (w.re - z.re) + (w.im - z.im) * (w.im - z.im))) / 3 -/ ring
  have n (a) : Complex.normSq (cis a) = 1 := by simp [Complex.normSq_apply, ← sq]
  refine (l _ _ _).trans_le ?_
  simp only [← mul_sub, map_mul, n, one_mul]; simp only [Complex.normSq_apply, Complex.sub_re, Complex.sub_im]
  --> ⊢ (c'.re * c'.re + c'.im * c'.im + (v 0 * v 0 + s 0 * θ' * (s 0 * θ')) + ((dxi s v - eta s * θ') * (dxi s v - eta s * θ') + (deta s v + xi s * θ') * (deta s v + xi s * θ')) + ((dxi s v - eta s * θ' - v 0) * (dxi s v - eta s * θ' - v 0) + (deta s v + xi s * θ' - s 0 * θ') * (deta s v + xi s * θ' - s 0 * θ'))) / 3 ≤ 145
  have e := (tri_inv h.tri).1
  --> e : xi s ^ 2 + eta s ^ 2 = s 1 ^ 2
  obtain ⟨x0, x1, e0, -⟩ := h.xi
  --> x0 : 0 ≤ xi s;  x1 : xi s ≤ 0.8 * s 1;  e0 : 0.6 * s 1 ≤ eta s
  obtain ⟨a0, a1⟩ := h 0; obtain ⟨b0, b1⟩ := h 1; obtain ⟨c0, c1⟩ := h 2
  --> a0 : 1.28 ≤ s 0;  a1 : s 0 ≤ 1.6;  b0 : 1.28 ≤ s 1;  b1 : s 1 ≤ 1.6;  c0 : 1.28 ≤ s 2;  c1 : s 2 ≤ 1.6
  clear_value s
  have m {a b B : ℝ} (p : 0 ≤ a) (q : |b| ≤ B) : -(a * B) ≤ a * b ∧ a * b ≤ a * B := by
    obtain ⟨q1, q2⟩ := abs_le.1 q; /-> q1 : -B ≤ b;  q2 : b ≤ B -/ constructor <;> nlinarith only [p, q1, q2]
  have m0 := m (a := s 0 - xi s) (by linarith) (hv 0); have m1 := m (a := s 1) (by linarith) (hv 1); have m2 := m (a := s 2) (by linarith) (hv 2)
  --> m0 : -((s 0 - xi s) * 0.32) ≤ (s 0 - xi s) * v 0 ∧ (s 0 - xi s) * v 0 ≤ (s 0 - xi s) * 0.32
  --> m1 : -(s 1 * 0.32) ≤ s 1 * v 1 ∧ s 1 * v 1 ≤ s 1 * 0.32
  --> m2 : -(s 2 * 0.32) ≤ s 2 * v 2 ∧ s 2 * v 2 ≤ s 2 * 0.32
  have X : |dxi s v| ≤ 1.2 := by rw [abs_le, dxi, le_div_iff₀ p0, div_le_iff₀ p0]; /-> ⊢ -1.2 * s 0 ≤ (s 0 - xi s) * v 0 + s 1 * v 1 - s 2 * v 2 ∧ (s 0 - xi s) * v 0 + s 1 * v 1 - s 2 * v 2 ≤ 1.2 * s 0 -/ constructor <;> linarith
  have m3 := m x0 X
  --> m3 : -(xi s * 1.2) ≤ xi s * dxi s v ∧ xi s * dxi s v ≤ xi s * 1.2
  have Y : |deta s v| ≤ 2.2 := by rw [abs_le, deta, le_div_iff₀ (by linarith), div_le_iff₀ (by linarith)]; /-> ⊢ -2.2 * eta s ≤ s 1 * v 1 - xi s * dxi s v ∧ s 1 * v 1 - xi s * dxi s v ≤ 2.2 * eta s -/ constructor <;> linarith
  have X2 := sq_le_sq' (abs_le.1 X).1 (abs_le.1 X).2; have Y2 := sq_le_sq' (abs_le.1 Y).1 (abs_le.1 Y).2
  --> X2 : dxi s v ^ 2 ≤ 1.2 ^ 2;  Y2 : deta s v ^ 2 ≤ 2.2 ^ 2
  have V2 := sq_le_sq' (abs_le.1 (hv 0)).1 (abs_le.1 (hv 0)).2
  --> V2 : v 0 ^ 2 ≤ 0.32 ^ 2
  have A : s 0 ^ 2 * θ' ^ 2 ≤ 1.6 ^ 2 * 40 := by gcongr
  have B : s 1 ^ 2 * θ' ^ 2 ≤ 1.6 ^ 2 * 40 := by gcongr
  rw [← e] at B
  --> B : (xi s ^ 2 + eta s ^ 2) * θ' ^ 2 ≤ 1.6 ^ 2 * 40
  have C : s 2 ^ 2 * θ' ^ 2 ≤ 1.6 ^ 2 * 40 := by gcongr
  rw [← (tri_inv h.tri).2] at C
  --> C : ((xi s - s 0) ^ 2 + eta s ^ 2) * θ' ^ 2 ≤ 1.6 ^ 2 * 40
  linarith [sq_nonneg (4 * dxi s v + eta s * θ'), sq_nonneg (4 * deta s v - xi s * θ'), sq_nonneg (4 * (dxi s v - v 0) + eta s * θ'),
    sq_nonneg (4 * deta s v - (xi s - s 0) * θ'), sq_nonneg (dxi s v + v 0)]

theorem poincare {K : Set Par} (cv : Convex ℝ K) (mK : MeasurableSet K) (sub : ∀ p ∈ K, p ∈ Dom ∧ Near p.2 ∧ cm (Phi p) ≤ 1)
    {u : X3 → ℝ} (hu : Test u) (z : ∫ p in K, u (Phi p) = 0) :
    ∫⁻ p in K, .ofReal (u (Phi p) ^ 2) ≤ .ofReal 12.4 * ∫⁻ p in K, .ofReal (145 * Gam u u (Phi p)) := by
  have fin : volume K < ⊤ := by
    refine (isBounded_iff_forall_norm_le.2 ⟨4, fun p hp => ?_⟩).measure_lt_top
    --> p : Par;  hp : p ∈ K  ⊢ ‖p‖ ≤ 4
    obtain ⟨⟨⟨-, a, b⟩, -⟩, n, c⟩ := sub p hp
    --> a : -Real.pi < p.1.2;  b : p.1.2 < Real.pi;  n : Near p.2;  c : cm (Phi p) ≤ 1
    rw [cm_Phi] at c
    --> c : p.1.1.re ^ 2 + p.1.1.im ^ 2 ≤ 1
    refine max_le (max_le (Real.sqrt_le_iff.2 ⟨by norm_num, by rw [Complex.normSq_apply]; linarith⟩) (abs_le.2 ⟨?_, ?_⟩))
      ((pi_norm_le_iff_of_nonneg (by norm_num)).2 fun l => abs_le.2 ⟨by linarith [n l], by linarith [n l]⟩) <;> linarith [Real.pi_lt_four]
  rcases eq_or_ne (volume K) 0 with v0 | v0
  --> v0 : volume K = 0
  · simp [setLIntegral_measure_zero _ _ v0]
  --> v0 : volume K ≠ 0
  have : IsFiniteMeasure (volume.restrict K) := isFiniteMeasure_restrict.2 fin.ne
  obtain ⟨C, hC⟩ := hu.c1.continuous.bounded_above_of_compact_support hu.cs
  --> C : ℝ;  hC : ∀ (x : Conf 3), ‖u x‖ ≤ C
  have l2 : MemLp (fun p => u (Phi p)) 2 (volume.restrict K) := .of_bound (hu.c1.continuous.measurable.comp Phi_meas).aestronglyMeasurable C (.of_forall fun p => hC _)
  have mG : Measurable (Gam u u) := (continuous_iff_continuousAt.2 fun x => Gam_cont (hu.at x) (hu.at x)).measurable
  rw [← ENNReal.mul_le_mul_iff_left v0 fin.ne, mul_assoc, ← setLIntegral_const]
  --> ⊢ ∫⁻ (x : Par) (p : Par) in K, ENNReal.ofReal (u (Phi p) ^ 2) ≤ ENNReal.ofReal 12.4 * ((∫⁻ (p : Par) in K, …) * volume K)
  refine le_trans (setLIntegral_mono' mK fun p hp => ?_) (seg_total cv mK (G := fun p => .ofReal (145 * Gam u u (Phi p))) (by fun_prop))
  --> p : Par;  hp : p ∈ K
  --> ⊢ ∫⁻ (p : Par) in K, ENNReal.ofReal (u (Phi p) ^ 2) ≤ ∫⁻ (q : Par) in K, ∫⁻ (t : ℝ) in Ioc 0 1, ENNReal.ofReal (145 * Gam u u (Phi (p + t • (q - p))))
  trans ∫⁻ q in K, .ofReal ((u (Phi q) - u (Phi p)) ^ 2)
  --> ⊢ … ≤ ∫⁻ (q : Par) in K, ENNReal.ofReal ((u (Phi q) - u (Phi p)) ^ 2)
  · rw [← ofReal_integral_eq_lintegral_ofReal l2.integrable_sq (.of_forall fun _ => sq_nonneg _),
      ← ofReal_integral_eq_lintegral_ofReal (f := fun q => (u (Phi q) - u (Phi p)) ^ 2) (l2.sub (memLp_const _)).integrable_sq (.of_forall fun _ => sq_nonneg _), mean_sq l2, z]
    --> ⊢ ENNReal.ofReal (∫ (x : Par) in K, u (Phi x) ^ 2) ≤ ENNReal.ofReal ((∫ (q : Par) in K, u (Phi q) ^ 2) - 2 * u (Phi p) * 0 + (volume.restrict K).real univ * u (Phi p) ^ 2)
    refine ofReal_le_ofReal ?_
    --> ⊢ ∫ (x : Par) in K, u (Phi x) ^ 2 ≤ … + …
    rw [mul_zero, sub_zero]; /-> ⊢ ∫ (x : Par) in K, u (Phi x) ^ 2 ≤ (∫ (q : Par) in K, u (Phi q) ^ 2) + … -/ exact le_add_of_nonneg_right (by positivity)
  --> ⊢ ∫⁻ (q : Par) in K, ENNReal.ofReal ((u (Phi q) - u (Phi p)) ^ 2) ≤ …
  refine setLIntegral_mono' mK fun q hq => ?_
  --> q : Par;  hq : q ∈ K
  --> ⊢ ENNReal.ofReal ((u (Phi q) - u (Phi p)) ^ 2) ≤ ∫⁻ (t : ℝ) in Ioc 0 1, ENNReal.ofReal (145 * Gam u u (Phi (p + t • (q - p))))
  obtain ⟨⟨⟨-, a, b⟩, -⟩, n, c⟩ := sub p hp; obtain ⟨⟨⟨-, a', b'⟩, -⟩, n', c'⟩ := sub q hq
  --> a : -Real.pi < p.1.2;  b : p.1.2 < Real.pi;  n : Near p.2;  c : cm (Phi p) ≤ 1;  a' : -Real.pi < q.1.2
  --> b' : q.1.2 < Real.pi;  n' : Near q.2;  c' : cm (Phi q) ≤ 1
  rw [cm_Phi] at c c'
  --> c : p.1.1.re ^ 2 + p.1.1.im ^ 2 ≤ 1;  c' : q.1.1.re ^ 2 + q.1.1.im ^ 2 ≤ 1
  have s (t : ℝ) (ht : t ∈ Icc (0:ℝ) 1) := speed p (q - p) t (sub _ (cv.add_smul_sub_mem hp hq ht)).2.1
    (fun l => by show |q.2 l - p.2 l| ≤ _; rw [abs_le]; /-> t : ℝ;  ht : t ∈ Icc 0 1;  l : Fin 3  ⊢ -0.32 ≤ q.2 l - p.2 l ∧ q.2 l - p.2 l ≤ 0.32 -/ constructor <;> linarith [n l, n' l])
    ((sq_le_sq' (a := q.1.2 - p.1.2) (b := 6.3) (by linarith [Real.pi_lt_d2]) (by linarith [Real.pi_lt_d2])).trans (by norm_num))
    (by simp; /-> t : ℝ;  ht : t ∈ Icc 0 1  ⊢ (q.1.1.re - p.1.1.re) ^ 2 + (q.1.1.im - p.1.1.im) ^ 2 ≤ 4 -/ linarith [sq_nonneg (p.1.1.re + q.1.1.re), sq_nonneg (p.1.1.im + q.1.1.im)])
  --> s : ∀ t ∈ Icc 0 1, ContDiffAt ℝ 1 (fun t => Phi (p + t • (q - p))) t ∧ ∃ w, HasDerivAt (fun t => Phi (p + t • (q - p))) w t ∧ nsq w ≤ 145
  have := line_sq (h := fun t => u (Phi (p + t • (q - p)))) (G := fun t => 145 * Gam u u (Phi (p + t • (q - p))))
    (fun t ht => (hu.at _).comp t (s t ht).1) fun t ht => by
      --> t : ℝ;  ht : t ∈ Icc 0 1
      --> ⊢ deriv (fun t => u (Phi (p + t • (q - p)))) t ^ 2 ≤ 145 * Gam u u (Phi (p + t • (q - p)))
      obtain ⟨w, d, le⟩ := (s t ht).2
      --> w : X3;  d : HasDerivAt (fun t => Phi (p + t • (q - p))) w t;  le : nsq w ≤ 145
      have : HasDerivAt (fun t : ℝ => u (Phi (p + t • (q - p)))) _ t := (hu.d _).hasFDerivAt.comp_hasDerivAt t d
      --> this : HasDerivAt (fun t => u (Phi (p + t • (q - p)))) ((fderiv ℝ u (Phi (p + t • (q - p)))) w) t
      rw [this.deriv]
      --> ⊢ (fderiv ℝ u (Phi (p + t • (q - p)))) w ^ 2 ≤ 145 * Gam u u (Phi (p + t • (q - p)))
      exact (fderiv_sq ..).trans (mul_le_mul_of_nonneg_right le (Gam_nonneg ..))
  --> this : ENNReal.ofReal ((u (Phi (p + 1 • (q - p))) - u (Phi (p + 0 • (q - p)))) ^ 2) ≤ ∫⁻ (t : ℝ) in Ioc 0 1, ENNReal.ofReal (145 * Gam u u (Phi (p + t • (q - p))))
  simpa only [one_smul, zero_smul, add_zero, add_sub_cancel] using this

end W
end

/-! ## IMS localization in the well, and the gap above the lowest level -/
noncomputable section
open MeasureTheory Filter Topology Set
namespace W
variable {x : X3} {f φ : X3 → ℝ}

/-- The side of the classical triangle. -/
def r0 : ℝ := Real.exp (Real.log 3 / 3)
lemma r0_pos : 0 < r0 := Real.exp_pos _
lemma r0_cube : r0 ^ 3 = 3 := by
  rw [r0, ← Real.exp_nat_mul, Nat.cast_ofNat, mul_div_cancel₀ _ three_ne_zero, Real.exp_log three_pos]
lemma r0_near : 1.44 < r0 ∧ r0 < 1.445 :=
  ⟨lt_of_pow_lt_pow_left₀ 3 r0_pos.le (by rw [r0_cube]; norm_num), lt_of_pow_lt_pow_left₀ 3 (by norm_num) (by rw [r0_cube]; /-> ⊢ 3 < 1.445 ^ 3 -/ norm_num)⟩
def Vmin : ℝ := 3 / 2 * r0 ^ 2
def Dd (r : R3) : ℝ := (r 0 - r0) ^ 2 + (r 1 - r0) ^ 2 + (r 2 - r0) ^ 2
lemma Dd_nonneg (r) : 0 ≤ Dd r := by unfold Dd; /-> ⊢ 0 ≤ (r 0 - r0) ^ 2 + (r 1 - r0) ^ 2 + (r 2 - r0) ^ 2 -/ positivity
@[fun_prop] lemma Dd_cont : Continuous Dd := by unfold Dd; /-> ⊢ Continuous fun r => (r 0 - r0) ^ 2 + (r 1 - r0) ^ 2 + (r 2 - r0) ^ 2 -/ fun_prop
lemma Dd_le {r : R3} {R : ℝ} (R0 : 0 ≤ R) (h : Dd r ≤ R ^ 2) (l) : r0 - R ≤ r l ∧ r l ≤ r0 + R := by
  have : (r l - r0) ^ 2 ≤ R ^ 2 := (Finset.single_le_sum (f := fun l => (r l - r0) ^ 2) (fun _ _ => sq_nonneg _) (Finset.mem_univ l)).trans
    (by rwa [Fin.sum_univ_three])
  have := abs_le_of_sq_le_sq' this R0
  --> this : -R ≤ r l - r0 ∧ r l - r0 ≤ R
  constructor <;> linarith
lemma pair_ge {r v : ℝ} (p : 0 < r) (h : 6 * v * r ≤ r + 2 * r0) : r0 ^ 2 / 2 + v * (r - r0) ^ 2 ≤ pair r := by
  rw [← sub_nonneg] at h ⊢
  --> h : 0 ≤ r + 2 * r0 - 6 * v * r  ⊢ 0 ≤ pair r - (r0 ^ 2 / 2 + v * (r - r0) ^ 2)
  refine le_of_le_of_eq (b := (r - r0) ^ 2 * (r + 2 * r0 - 6 * v * r) / (6 * r)) (by positivity) ?_
  --> ⊢ (r - r0) ^ 2 * (r + 2 * r0 - 6 * v * r) / (6 * r) = pair r - (r0 ^ 2 / 2 + v * (r - r0) ^ 2)
  unfold pair; field_simp; /-> ⊢ (r - r0) ^ 2 * 2 * (r + r0 * 2 - r * 6 * v) = 2 * (r ^ 3 + 6) - r * 6 * (r0 ^ 2 + (r - r0) ^ 2 * 2 * v) -/ linear_combination 4 * r0_cube
lemma pot_ge (hx : x ∈ Om 3) {v : ℝ} (h : ∀ l, 6 * v * rr x l ≤ rr x l + 2 * r0) : Vmin + v * Dd (rr x) ≤ potential x := by
  have a := fun l => pair_ge (rr_pos hx l) (h l)
  --> a : ∀ (l : Fin 3), r0 ^ 2 / 2 + v * (rr x l - r0) ^ 2 ≤ pair (rr x l)
  rw [pot_rr, Vmin, Dd]; /-> ⊢ 3 / 2 * r0 ^ 2 + v * ((rr x 0 - r0) ^ 2 + (rr x 1 - r0) ^ 2 + (rr x 2 - r0) ^ 2) ≤ cm x / 6 + (pair (rr x 0) + pair (rr x 1) + pair (rr x 2)) -/ linarith [a 0, a 1, a 2, cm_nonneg x]
lemma pot_min : ∃ x : X3, Function.Injective x ∧ potential x = Vmin := by
  have p := r0_pos
  --> p : 0 < r0
  have e := rr_Phi (p := (0, fun _ => r0)) (by simp [Tri, p])
  --> e : rr (Phi (0, fun x => r0)) = (0, fun x => r0).2
  refine ⟨Phi (0, fun _ => r0), fun i j h => ?_, ?_⟩
  --> i j : Fin 3;  h : Phi (0, fun x => r0) i = Phi (0, fun x => r0) j  ⊢ i = j
  · generalize Phi _ = x at *
    --> x : X3;  e : rr x = (0, fun x => r0).2;  h : x i = x j
    have a := congrFun e 0; have b := congrFun e 1; have c := congrFun e 2
    --> a : rr x 0 = (0, fun x => r0).2 0;  b : rr x 1 = (0, fun x => r0).2 1
    --> c : rr x 2 = (0, fun x => r0).2 2
    fin_cases i <;> fin_cases j <;> simp at h <;> simp [rr, sd, h, p.ne] at a b c ⊢
  --> ⊢ potential (Phi (0, fun x => r0)) = Vmin
  rw [pot_rr, e, cm_Phi]; simp [pair, Vmin]; field_simp; /-> ⊢ (r0 ^ 3 + 6) * (1 + 1 + 1) * 2 = r0 ^ 3 * 6 * 3 -/ linear_combination -12 * r0_cube

theorem claim_of {b : ℝ} (H : ∀ f : X3 → ℝ, Test f → Anti f → 0 ≤ Form (Vmin + b) f f) : Claim b := fun ψ s => by
  --> ⊢ ∃ x, Function.Injective x ∧ potential x + b ≤ energy ψ
  obtain ⟨x, i, e⟩ := pot_min
  --> x : X3;  i : Function.Injective x;  e : potential x = Vmin
  exact ⟨x, i, e ▸ lower_of_test H s⟩
theorem not_claim {b : ℝ} (H : ∃ ψ, IsState 3 3 ψ ∧ energy ψ < Vmin + b) : ¬Claim b := fun c => by
  --> ⊢ False
  obtain ⟨ψ, s, e⟩ := H
  --> ψ : (Fin 3 → Space) → ℝ;  s : IsState 3 3 ψ;  e : energy ψ < Vmin + b
  obtain ⟨x, i, le⟩ := c ψ s
  --> x : Fin electrons → Space;  i : Function.Injective x;  le : potential x + b ≤ energy ψ
  have := pot_ge (x := x) i (v := 0) fun l => by linarith [rr_nonneg x l, r0_pos]
  --> this : Vmin + 0 * Dd (rr x) ≤ potential x
  linarith

lemma met_le (hx : x ∈ Om 3) (u : R3) : met (rr x) u u ≤ 3 * (u 0 ^ 2 + u 1 ^ 2 + u 2 ^ 2) := by
  have := rr_pos hx 0; have := rr_pos hx 1; have := rr_pos hx 2
  --> this✝¹ : 0 < rr x 0;  this✝ : 0 < rr x 1;  this : 0 < rr x 2
  have k (a b c : ℝ) : 0 ≤ rr x 0 ^ 2 * (a - b) * (a - c) + rr x 1 ^ 2 * (b - a) * (b - c) + rr x 2 ^ 2 * (c - a) * (c - b) := by
    have s (k) := sq_nonneg (a * (x 1 k - x 0 k) + b * (x 0 k - x 2 k) + c * (x 2 k - x 1 k))
    --> s : ∀ (k : Fin 2), 0 ≤ (a * ((x 1).ofLp k - (x 0).ofLp k) + b * ((x 0).ofLp k - (x 2).ofLp k) + c * ((x 2).ofLp k - (x 1).ofLp k)) ^ 2
    simp only [rr0, rr1, rr2, sd]; /-> ⊢ 0 ≤ (((x 0).ofLp 0 - (x 1).ofLp 0) ^ 2 + ((x 0).ofLp 1 - (x 1).ofLp 1) ^ 2) * (a - b) * (a - c) + (((x 0).ofLp 0 - (x 2).ofLp 0) ^ 2 + ((x 0).ofLp 1 - (x 2).ofLp 1) ^ 2) * (b - a) * (b - c) + (((x 1).ofLp 0 - (x 2).ofLp 0) ^ 2 + ((x 1).ofLp 1 - (x 2).ofLp 1) ^ 2) * (c - a) * (c - b) -/ linarith [s 0, s 1]
  rw [← sub_nonneg]
  --> ⊢ 0 ≤ 3 * (u 0 ^ 2 + u 1 ^ 2 + u 2 ^ 2) - met (rr x) u u
  refine (k (u 0 / rr x 0) (u 1 / rr x 1) (u 2 / rr x 2)).trans_eq ?_
  --> ⊢ rr x 0 ^ 2 * (u 0 / rr x 0 - u 1 / rr x 1) * (u 0 / rr x 0 - u 2 / rr x 2) + rr x 1 ^ 2 * (u 1 / rr x 1 - u 0 / rr x 0) * (u 1 / rr x 1 - u 2 / rr x 2) + rr x 2 ^ 2 * (u 2 / rr x 2 - u 0 / rr x 0) * (u 2 / rr x 2 - u 1 / rr x 1) = …
  unfold met; field_simp; ring
lemma jet_Y (hx : x ∈ Om 3) (l) : Jet (fun y => rr y l - r0) x (nv x (Pi.single l 1)) (2 / rr x l) := by
  simpa using (jet_rr hx l).sub (Jet.const x r0)
lemma Dd_gam (hx : x ∈ Om 3) : ContDiffAt ℝ 1 (fun y => Dd (rr y)) x ∧ Gam (fun y => Dd (rr y)) (fun y => Dd (rr y)) x ≤ 12 * Dd (rr x) := by
  have j : Jet (fun y => Dd (rr y)) x _ _ := ((jet_Y hx 0).sq.add (jet_Y hx 1).sq).add (jet_Y hx 2).sq
  refine ⟨c21 j.c2, ?_⟩
  --> ⊢ Gam (fun y => Dd (rr y)) (fun y => Dd (rr y)) x ≤ 12 * Dd (rr x)
  simp only [Gam, j.gr, nv_smul, nv_add, nv_nv hx]
  --> ⊢ met (rr x) ((2 * (rr x 0 - r0)) • Pi.single 0 1 + (2 * (rr x 1 - r0)) • Pi.single 1 1 + (2 * (rr x 2 - r0)) • Pi.single 2 1) ((2 * (rr x 0 - r0)) • Pi.single 0 1 + (2 * (rr x 1 - r0)) • Pi.single 1 1 + (2 * (rr x 2 - r0)) • Pi.single 2 1) ≤ 12 * Dd (rr x)
  refine (met_le hx _).trans_eq ?_
  --> ⊢ 3 * (… 0 ^ 2 + … 1 ^ 2 + ((2 * (rr x 0 - r0)) • Pi.single 0 1 + (2 * (rr x 1 - r0)) • Pi.single 1 1 + (2 * (rr x 2 - r0)) • Pi.single 2 1) 2 ^ 2) = 12 * Dd (rr x)
  simp [Dd]; /-> ⊢ 3 * ((2 * (rr x 0 - r0)) ^ 2 + (2 * (rr x 1 - r0)) ^ 2 + (2 * (rr x 2 - r0)) ^ 2) = 12 * ((rr x 0 - r0) ^ 2 + (rr x 1 - r0) ^ 2 + (rr x 2 - r0) ^ 2) -/ ring

lemma pos_deriv (n : ℕ) (t : ℝ) : HasDerivAt (fun t : ℝ => max t 0 ^ (n + 2)) ((n + 2) * max t 0 ^ (n + 1)) t := …  -- left out, as it's proved elsewhere
lemma c1_of {u u' : ℝ → ℝ} (h : ∀ t, HasDerivAt u (u' t) t) (c : Continuous u') : ContDiff ℝ 1 u :=
  contDiff_one_iff_deriv.2 ⟨fun t => (h t).differentiableAt, by rwa [funext fun t => (h t).deriv]⟩

/-- The partition of unity. The outer function grows exponentially, so that the potential pays for its gradient. -/
lemma partition (lam R2 : ℝ) (l0 : 0 < lam) : ∃ a b : ℝ → ℝ, ContDiff ℝ 1 a ∧ ContDiff ℝ 1 b ∧ ∀ D, a D * a D + b D * b D = 1 ∧
    (R2 ≤ D → a D = 0 ∧ deriv a D ^ 2 + deriv b D ^ 2 = 0) ∧
    (D ≤ R2 → deriv a D ^ 2 + deriv b D ^ 2 ≤ lam ^ 2 * b D ^ 2 ∧ b D ^ 2 ≤ (4 * Real.exp (lam * (D - R2))) ^ 2) := by
  obtain ⟨g, eg⟩ : ∃ g : ℝ → ℝ, g = fun D => 1 - max (1 - Real.exp (lam * (D - R2))) 0 ^ 2 := ⟨_, rfl⟩
  obtain ⟨g', eg'⟩ : ∃ g : ℝ → ℝ, g = fun D => 2 * lam * max (1 - Real.exp (lam * (D - R2))) 0 * Real.exp (lam * (D - R2)) := ⟨_, rfl⟩
  have d (D) : HasDerivAt g (g' D) D := by
    rw [eg, eg']
    --> ⊢ HasDerivAt (fun D => 1 - max (1 - Real.exp (lam * (D - R2))) 0 ^ 2) ((fun D => 2 * lam * max (1 - Real.exp (lam * (D - R2))) 0 * Real.exp (lam * (D - R2))) D) D
    exact (((pos_deriv 0 _).comp D ((((hasDerivAt_id' D).sub_const R2).const_mul lam).exp.const_sub 1)).const_sub 1).congr_deriv (by simp; /-> ⊢ 2 * … * (Real.exp (lam * (D - R2)) * lam) = … -/ ring)
  have c := c1_of d (by rw [eg']; /-> ⊢ Continuous fun D => 2 * lam * max (1 - Real.exp (lam * (D - R2))) 0 * Real.exp (lam * (D - R2)) -/ fun_prop)
  --> c : ContDiff ℝ 1 g
  have n (D) : 1 + g D ^ 2 ≠ 0 := by positivity
  refine ⟨fun D => (1 - g D ^ 2) / (1 + g D ^ 2), fun D => 2 * g D / (1 + g D ^ 2), .div (by fun_prop) (by fun_prop) n, .div (by fun_prop) (by fun_prop) n, fun D => ?_⟩
  --> D : ℝ  ⊢ (long)
  have e : deriv (fun D => (1 - g D ^ 2) / (1 + g D ^ 2)) D ^ 2 + deriv (fun D => 2 * g D / (1 + g D ^ 2)) D ^ 2 = (2 * g' D / (1 + g D ^ 2)) ^ 2 := by
    rw [((((d D).fun_pow 2).const_sub 1).fun_div (((d D).fun_pow 2).const_add 1) (n D)).deriv, (((d D).const_mul 2).fun_div (((d D).fun_pow 2).const_add 1) (n D)).deriv]
    --> ⊢ ((-(↑2 * g D ^ (2 - 1) * g' D) * (1 + g D ^ 2) - (1 - g D ^ 2) * (↑2 * g D ^ (2 - 1) * g' D)) / (1 + g D ^ 2) ^ 2) ^ 2 + ((2 * g' D * (1 + g D ^ 2) - 2 * g D * (↑2 * g D ^ (2 - 1) * g' D)) / (1 + g D ^ 2) ^ 2) ^ 2 = (2 * g' D / (1 + g D ^ 2)) ^ 2
    norm_num; field_simp; /-> ⊢ g' D ^ 2 * (g D ^ 2 * (-(1 + g D ^ 2) - (1 - g D ^ 2)) ^ 2 + (1 + g D ^ 2 - 2 * g D ^ 2) ^ 2) = g' D ^ 2 * (1 + g D ^ 2) ^ 2 -/ ring
  rw [e]
  refine ⟨by field_simp; ring, fun h => ?_, fun h => ?_⟩
  --> h : R2 ≤ D  ⊢ (fun D => (1 - g D ^ 2) / (1 + g D ^ 2)) D = 0 ∧ (2 * g' D / (1 + g D ^ 2)) ^ 2 = 0
  · have : max (1 - Real.exp (lam * (D - R2))) 0 = 0 := max_eq_right (sub_nonpos.2 (Real.one_le_exp (by nlinarith)))
    simp [eg, eg', this]
  --> h : D ≤ R2
  --> ⊢ (2 * g' D / (1 + g D ^ 2)) ^ 2 ≤ lam ^ 2 * (fun D => 2 * g D / (1 + g D ^ 2)) D ^ 2 ∧ (fun D => 2 * g D / (1 + g D ^ 2)) D ^ 2 ≤ (4 * Real.exp (lam * (D - R2))) ^ 2
  have s1 : Real.exp (lam * (D - R2)) ≤ 1 := Real.exp_le_one_iff.2 (by nlinarith)
  have s0 := Real.exp_pos (lam * (D - R2))
  --> s0 : 0 < Real.exp (lam * (D - R2))
  have a := congrFun eg D; have b := congrFun eg' D
  --> a : g D = 1 - max (1 - Real.exp (lam * (D - R2))) 0 ^ 2
  --> b : g' D = 2 * lam * max (1 - Real.exp (lam * (D - R2))) 0 * Real.exp (lam * (D - R2))
  simp only [max_eq_left (sub_nonneg.2 s1)] at a b ⊢
  --> a : g D = 1 - (1 - Real.exp (lam * (D - R2))) ^ 2
  --> b : g' D = 2 * lam * (1 - Real.exp (lam * (D - R2))) * Real.exp (lam * (D - R2))
  --> ⊢ (2 * g' D / (1 + g D ^ 2)) ^ 2 ≤ lam ^ 2 * (2 * g D / (1 + g D ^ 2)) ^ 2 ∧ (2 * g D / (1 + g D ^ 2)) ^ 2 ≤ (4 * Real.exp (lam * (D - R2))) ^ 2
  generalize Real.exp (lam * (D - R2)) = s at *
  --> s : ℝ;  s1 : s ≤ 1;  s0 : 0 < s;  a : g D = 1 - (1 - s) ^ 2;  b : g' D = 2 * lam * (1 - s) * s
  --> ⊢ … ∧ (2 * g D / (1 + g D ^ 2)) ^ 2 ≤ (4 * s) ^ 2
  have g0 : 0 ≤ g D := by nlinarith
  have g1 : 0 ≤ g' D := by have := sub_nonneg.2 s1; rw [b]; /-> this : 0 ≤ 1 - s  ⊢ 0 ≤ 2 * lam * (1 - s) * s -/ positivity
  constructor
  --> ⊢ (2 * g' D / (1 + g D ^ 2)) ^ 2 ≤ lam ^ 2 * (2 * g D / (1 + g D ^ 2)) ^ 2
  · rw [← mul_pow, ← mul_div_assoc]; gcongr (?_ / _) ^ 2
    --> ⊢ 2 * g' D ≤ lam * (2 * g D)
    rw [a, b]; /-> ⊢ 2 * (2 * lam * (1 - s) * s) ≤ lam * (2 * (1 - (1 - s) ^ 2)) -/ nlinarith [mul_pos l0 (mul_pos s0 s0)]
  --> ⊢ (2 * g D / (1 + g D ^ 2)) ^ 2 ≤ (4 * s) ^ 2
  · gcongr ?_ ^ 2
    --> ⊢ 2 * g D / (1 + g D ^ 2) ≤ 4 * s
    exact (div_le_self (by positivity) (by nlinarith)).trans (by nlinarith)

/-- What the partition of unity needs: `R` is its radius, `lam` its steepness, and `δ` the localization error left in the well. -/
structure Cutoff (e R lam v δ : ℝ) : Prop where
  R0 : 0 ≤ R
  l0 : 0 < lam
  v0 : 0 < v
  out : 6 * e ≤ R ^ 2
  pot : 6 * (v + 6 * hbar ^ 2 * lam ^ 2) * (r0 + R) ≤ 3 * r0 + R
  err : 8 * v / lam * Real.exp (2 * lam * ((e + δ) / v - R ^ 2) - 1) ≤ δ

theorem localize {e R lam v δ : ℝ} (C : Cutoff e R lam v δ) (hφ : ∀ x ∈ Om 3, ContDiffAt ℝ 2 φ x) (pos : ∀ x, 0 < φ x)
    {U : X3 → ℝ} (cU : Continuous U) (loc : ∀ x ∈ Om 3, Dd (rr x) ≤ R ^ 2 → (U x + δ) * φ x ≤ Ham (Vmin + e) φ x) :
    ∃ a : ℝ → ℝ, ∀ f, Test f → ∀ u, u = (fun x => f x * (a (Dd (rr x)) / φ x)) → Test u ∧
      (∫ x, u x ^ 2 * (φ x ^ 2 * U x)) + hbar ^ 2 / 2 * ∫ x, Gam u u x * φ x ^ 2 ≤ Form (Vmin + e) f f := by
  obtain ⟨a, b, ca, cb, H⟩ := partition lam (R ^ 2) C.l0
  --> a b : ℝ → ℝ;  ca : ContDiff ℝ 1 a;  cb : ContDiff ℝ 1 b
  --> H : ∀ (D : ℝ), a D * a D + b D * b D = 1 ∧ (R ^ 2 ≤ D → a D = 0 ∧ deriv a D ^ 2 + deriv b D ^ 2 = 0) ∧ (D ≤ R ^ 2 → deriv a D ^ 2 + deriv b D ^ 2 ≤ lam ^ 2 * b D ^ 2 ∧ b D ^ 2 ≤ (4 * Real.exp (lam * (D - R ^ 2))) ^ 2)
  refine ⟨a, fun f hf u eu => ?_⟩
  --> f : Conf 3 → ℝ;  hf : Test f;  u : Conf 3 → ℝ;  eu : u = fun x => f x * (a (Dd (rr x)) / φ x)
  have c1 {a : ℝ → ℝ} (c : ContDiff ℝ 1 a) (x) (hx : x ∈ Om 3) : ContDiffAt ℝ 1 (fun x => a (Dd (rr x))) x := c.contDiffAt.comp x (Dd_gam hx).1
  have tu : Test u := eu ▸ hf.mul fun x hx => (c1 ca x hx).div (c21 (hφ x hx)) (pos x).ne'
  have uφ (x) : f x * a (Dd (rr x)) = u x * φ x := by have := pos x; rw [eu]; /-> this : 0 < φ x  ⊢ f x * a (Dd (rr x)) = (fun x => f x * (a (Dd (rr x)) / φ x)) x * φ x -/ field_simp
  have tb := hf.mul (c1 cb)
  --> tb : Test fun x => f x * b (Dd (rr x))
  refine ⟨tu, ?_⟩
  --> ⊢ (∫ (x : Conf 3), u x ^ 2 * (φ x ^ 2 * U x)) + hbar ^ 2 / 2 * ∫ (x : Conf 3), Gam u u x * φ x ^ 2 ≤ Form (Vmin + e) f f
  rw [ims _ hf (c1 ca) (c1 cb) fun x => (H _).1]
  --> ⊢ … ≤ ((Form (Vmin + e) (fun x => f x * a (Dd (rr x))) fun x => f x * a (Dd (rr x))) + Form (Vmin + e) (fun x => f x * b (Dd (rr x))) fun x => f x * b (Dd (rr x))) - ∫ (x : Conf 3), f x ^ 2 * (hbar ^ 2 / 2 * (Gam (fun x => a (Dd (rr x))) (fun x => a (Dd (rr x))) x + Gam (fun x => b (Dd (rr x))) (fun x => b (Dd (rr x))) x))
  simp only [uφ]
  --> ⊢ … ≤ ((Form (Vmin + e) (fun x => u x * φ x) fun x => u x * φ x) + …) - …
  rw [ims_one _ tu hφ]
  --> ⊢ … ≤ (((∫ (x : Conf 3), u x ^ 2 * (φ x * Ham (Vmin + e) φ x)) + hbar ^ 2 / 2 * ∫ (x : Conf 3), Gam u u x * φ x ^ 2) + …) - …
  have i1 := tu.isq (g := fun x => φ x ^ 2 * U x) fun x hx => ((hφ x hx).continuousAt.pow 2).mul cU.continuousAt
  --> i1 : Integrable (fun x => u x ^ 2 * (φ x ^ 2 * U x)) volume
  have i2 := hf.isq (g := fun x => hbar ^ 2 / 2 * (Gam (fun x => a (Dd (rr x))) (fun x => a (Dd (rr x))) x + Gam (fun x => b (Dd (rr x))) (fun x => b (Dd (rr x))) x))
    fun x hx => continuousAt_const.mul ((Gam_cont (c1 ca x hx) (c1 ca x hx)).add (Gam_cont (c1 cb x hx) (c1 cb x hx)))
  --> i2 : Integrable (fun x => f x ^ 2 * (hbar ^ 2 / 2 * (Gam (fun x => a (Dd (rr x))) (fun x => a (Dd (rr x))) x + Gam (fun x => b (Dd (rr x))) (fun x => b (Dd (rr x))) x))) volume
  have i3 := tu.isq (g := fun x => φ x * Ham (Vmin + e) φ x) fun x hx => (hφ x hx).continuousAt.mul (Ham_cont hx (hφ x hx))
  --> i3 : Integrable (fun x => u x ^ 2 * (φ x * Ham (Vmin + e) φ x)) volume
  have i4 := tb.dens (Vmin + e) tb
  --> i4 : Integrable (dens (Vmin + e) (fun x => f x * b (Dd (rr x))) fun x => f x * b (Dd (rr x))) volume
  have key := integral_mono (i1.fun_add i2) (i3.fun_add i4) fun x => ?_
  --> key : ∫ (x : Conf 3), u x ^ 2 * (φ x ^ 2 * U x) + f x ^ 2 * (hbar ^ 2 / 2 * (Gam (fun x => a (Dd (rr x))) (fun x => a (Dd (rr x))) x + Gam (fun x => b (Dd (rr x))) (fun x => b (Dd (rr x))) x)) ≤ ∫ (x : Conf 3), u x ^ 2 * (φ x * Ham (Vmin + e) φ x) + dens (Vmin + e) (fun x => f x * b (Dd (rr x))) (fun x => f x * b (Dd (rr x))) x
  · rw [integral_add i1 i2, integral_add i3 i4] at key; rw [Form]; linarith
  --> x : Conf 3
  --> ⊢ u x ^ 2 * (φ x ^ 2 * U x) + … ≤ u x ^ 2 * (φ x * Ham (Vmin + e) φ x) + dens (Vmin + e) (fun x => f x * b (Dd (rr x))) (fun x => f x * b (Dd (rr x))) x
  have h2 : 0 ≤ hbar ^ 2 / 2 := by positivity
  have G := mul_nonneg h2 (Gam_nonneg (fun x => f x * b (Dd (rr x))) x)
  --> G : 0 ≤ hbar ^ 2 / 2 * Gam (fun x => f x * b (Dd (rr x))) (fun x => f x * b (Dd (rr x))) x
  by_cases hs : x ∈ tsupport f
  swap; /-> hs : x ∉ tsupport f -/ · simpa [dens, eu, image_eq_zero_of_notMem_tsupport hs] using G
  --> hs : x ∈ tsupport f
  have hx := hf.sub hs
  --> hx : x ∈ Om 3
  have ga {a : ℝ → ℝ} (c : ContDiff ℝ 1 a) : Gam (fun x => a (Dd (rr x))) (fun x => a (Dd (rr x))) x =
      deriv a (Dd (rr x)) ^ 2 * Gam (fun y => Dd (rr y)) (fun y => Dd (rr y)) x := by
    simp only [Gam, grad_comp (f := fun y => Dd (rr y)) (c.differentiable (by simp) _).hasDerivAt (d1 (Dd_gam hx).1), smul_dotProduct, dotProduct_smul, smul_eq_mul]; /-> ⊢ deriv a (Dd (rr x)) * (deriv a (Dd (rr x)) * grad (fun y => Dd (rr y)) x ⬝ᵥ grad (fun y => Dd (rr y)) x) = deriv a (Dd (rr x)) ^ 2 * grad (fun y => Dd (rr y)) x ⬝ᵥ grad (fun y => Dd (rr y)) x -/ ring
  simp only [dens, ga ca, ga cb, ← add_mul]
  --> ⊢ u x ^ 2 * (φ x ^ 2 * U x) + f x ^ 2 * (hbar ^ 2 / 2 * ((deriv a (Dd (rr x)) ^ 2 + deriv b (Dd (rr x)) ^ 2) * Gam (fun y => Dd (rr y)) (fun y => Dd (rr y)) x)) ≤ … + (hbar ^ 2 / 2 * Gam (fun x => f x * b (Dd (rr x))) (fun x => f x * b (Dd (rr x))) x + (potential x - (Vmin + e)) * (f x * b (Dd (rr x)) * (f x * b (Dd (rr x)))))
  obtain ⟨one, far, near⟩ := H (Dd (rr x))
  --> one : a (Dd (rr x)) * a (Dd (rr x)) + b (Dd (rr x)) * b (Dd (rr x)) = 1
  --> far : R ^ 2 ≤ Dd (rr x) → a (Dd (rr x)) = 0 ∧ deriv a (Dd (rr x)) ^ 2 + deriv b (Dd (rr x)) ^ 2 = 0
  --> near : Dd (rr x) ≤ R ^ 2 → deriv a (Dd (rr x)) ^ 2 + deriv b (Dd (rr x)) ^ 2 ≤ lam ^ 2 * b (Dd (rr x)) ^ 2 ∧ b (Dd (rr x)) ^ 2 ≤ (4 * Real.exp (lam * (Dd (rr x) - R ^ 2))) ^ 2
  rcases le_total (R ^ 2) (Dd (rr x)) with h | h
  --> h : R ^ 2 ≤ Dd (rr x)
  · have V := pot_ge hx (v := 1 / 6) fun l => by linarith [r0_pos]
    --> V : Vmin + 1 / 6 * Dd (rr x) ≤ potential x
    have := mul_nonneg (show 0 ≤ potential x - (Vmin + e) by linarith [C.out]) (mul_self_nonneg (f x * b (Dd (rr x))))
    --> this : 0 ≤ (potential x - (Vmin + e)) * (f x * b (Dd (rr x)) * (f x * b (Dd (rr x))))
    simp only [eu, (far h).1, (far h).2, zero_div]; /-> ⊢ (f x * 0) ^ 2 * (φ x ^ 2 * U x) + f x ^ 2 * (hbar ^ 2 / 2 * (0 * …)) ≤ (f x * 0) ^ 2 * (φ x * Ham (Vmin + e) φ x) + … -/ linarith
  --> h : Dd (rr x) ≤ R ^ 2
  obtain ⟨n1, n2⟩ := near h
  --> n1 : deriv a (Dd (rr x)) ^ 2 + deriv b (Dd (rr x)) ^ 2 ≤ lam ^ 2 * b (Dd (rr x)) ^ 2
  --> n2 : b (Dd (rr x)) ^ 2 ≤ (4 * Real.exp (lam * (Dd (rr x) - R ^ 2))) ^ 2
  have V := pot_ge hx (v := v + 6 * hbar ^ 2 * lam ^ 2) fun l => by
    --> l : Fin 3  ⊢ 6 * (v + 6 * hbar ^ 2 * lam ^ 2) * rr x l ≤ rr x l + 2 * r0
    have := C.pot; have := (Dd_le C.R0 h l).2; have := rr_nonneg x l; have := r0_pos
    --> this✝² : 6 * (v + 6 * hbar ^ 2 * lam ^ 2) * (r0 + R) ≤ 3 * r0 + R;  this✝¹ : rr x l ≤ r0 + R
    --> this✝ : 0 ≤ rr x l;  this : 0 < r0
    generalize v + 6 * hbar ^ 2 * lam ^ 2 = w at *
    --> w : ℝ;  this : 6 * w * (r0 + R) ≤ 3 * r0 + R  ⊢ 6 * w * rr x l ≤ rr x l + 2 * r0
    rcases le_total (6 * w) 1 with k | k
    --> k : 6 * w ≤ 1
    · linarith [mul_le_mul_of_nonneg_right k (rr_nonneg x l)]
    --> k : 1 ≤ 6 * w
    · linarith [mul_le_mul_of_nonneg_left (Dd_le C.R0 h l).2 (sub_nonneg.2 k)]
  --> V : Vmin + (v + 6 * hbar ^ 2 * lam ^ 2) * Dd (rr x) ≤ potential x
  have l0 := C.l0; have v0 := C.v0
  --> l0 : 0 < lam;  v0 : 0 < v
  have er : b (Dd (rr x)) ^ 2 * (e + δ - v * Dd (rr x)) ≤ δ := by
    generalize Dd (rr x) = D at *
    --> D : ℝ;  ga : ∀ {a : ℝ → ℝ}, ContDiff ℝ 1 a → … = deriv a D ^ 2 * …;  one : a D * a D + b D * b D = 1
    --> far : R ^ 2 ≤ D → a D = 0 ∧ deriv a D ^ 2 + deriv b D ^ 2 = 0
    --> near : D ≤ R ^ 2 → deriv a D ^ 2 + deriv b D ^ 2 ≤ lam ^ 2 * b D ^ 2 ∧ b D ^ 2 ≤ (4 * Real.exp (lam * (D - R ^ 2))) ^ 2
    --> h : D ≤ R ^ 2;  n1 : deriv a D ^ 2 + deriv b D ^ 2 ≤ lam ^ 2 * b D ^ 2
    --> n2 : b D ^ 2 ≤ (4 * Real.exp (lam * (D - R ^ 2))) ^ 2
    --> V : Vmin + (v + 6 * hbar ^ 2 * lam ^ 2) * D ≤ potential x  ⊢ b D ^ 2 * (e + δ - v * D) ≤ δ
    calc _ = b D ^ 2 * (v / (2 * lam) * (2 * lam * ((e + δ) / v - D) - 1 + 1)) := by field_simp; /-> ⊢ b D ^ 2 * (e + δ - v * D) * 2 * lam = b D ^ 2 * ((e + δ - v * D) * 2 * lam - v + v) -/ ring
      _ ≤ b D ^ 2 * (v / (2 * lam) * Real.exp (2 * lam * ((e + δ) / v - D) - 1)) := by gcongr; /-> ⊢ 2 * lam * ((e + δ) / v - D) - 1 + 1 ≤ Real.exp (2 * lam * ((e + δ) / v - D) - 1) -/ exact Real.add_one_le_exp _
      _ ≤ (4 * Real.exp (lam * (D - R ^ 2))) ^ 2 * (v / (2 * lam) * Real.exp (2 * lam * ((e + δ) / v - D) - 1)) := by gcongr ?_ * _
      _ = _ := by
        rw [show 2 * lam * ((e + δ) / v - R ^ 2) - 1 = lam * (D - R ^ 2) + lam * (D - R ^ 2) + (2 * lam * ((e + δ) / v - D) - 1) by ring, Real.exp_add, Real.exp_add]; /-> ⊢ … = 8 * v / lam * (Real.exp (lam * (D - R ^ 2)) * Real.exp (lam * (D - R ^ 2)) * Real.exp (2 * lam * ((e + δ) / v - D) - 1)) -/ ring
      _ ≤ δ := C.err
  have g2 := mul_le_mul_of_nonneg_left (mul_le_mul n1 (Dd_gam hx).2 (Gam_nonneg ..) (by positivity)) (mul_nonneg (sq_nonneg (f x)) h2)
  --> g2 : f x ^ 2 * (hbar ^ 2 / 2) * ((deriv a (Dd (rr x)) ^ 2 + deriv b (Dd (rr x)) ^ 2) * Gam (fun y => Dd (rr y)) (fun y => Dd (rr y)) x) ≤ f x ^ 2 * (hbar ^ 2 / 2) * (lam ^ 2 * b (Dd (rr x)) ^ 2 * (12 * Dd (rr x)))
  have lo := mul_le_mul_of_nonneg_left (loc x hx h) (mul_nonneg (sq_nonneg (u x)) (pos x).le)
  --> lo : u x ^ 2 * φ x * ((U x + δ) * φ x) ≤ u x ^ 2 * φ x * Ham (Vmin + e) φ x
  have sp : δ * (u x * φ x) ^ 2 = δ * f x ^ 2 * (1 - b (Dd (rr x)) ^ 2) := by rw [← uφ, ← one]; /-> ⊢ δ * (f x * a (Dd (rr x))) ^ 2 = δ * f x ^ 2 * (a (Dd (rr x)) * a (Dd (rr x)) + b (Dd (rr x)) * b (Dd (rr x)) - b (Dd (rr x)) ^ 2) -/ ring
  linarith [mul_le_mul_of_nonneg_left er (sq_nonneg (f x)), mul_le_mul_of_nonneg_left V (sq_nonneg (f x * b (Dd (rr x))))]

lemma real_of_lint {α β} [MeasurableSpace α] [MeasurableSpace β] {μ : Measure α} {ν : Measure β} {F : α → ℝ} {G : β → ℝ} {c : NNReal} (c0 : 0 < c)
    (mF : Measurable F) (mG : Measurable G) (h : ∀ s : ℝ, ∫⁻ x, .ofReal (s * F x) ∂μ = c * ∫⁻ x, .ofReal (s * G x) ∂ν) :
    (Integrable F μ ↔ Integrable G ν) ∧ ∫ x, F x ∂μ = c * ∫ x, G x ∂ν := by
  have p := h 1; have n := h (-1); simp only [neg_mul, one_mul] at p n
  --> p : ∫⁻ (x : α), ENNReal.ofReal (F x) ∂μ = ↑c * ∫⁻ (x : β), ENNReal.ofReal (G x) ∂ν
  --> n : ∫⁻ (x : α), ENNReal.ofReal (-F x) ∂μ = ↑c * ∫⁻ (x : β), ENNReal.ofReal (-G x) ∂ν
  have e (r : ℝ) : ‖r‖ₑ = .ofReal r + .ofReal (-r) := by
    rw [Real.enorm_eq_ofReal_abs]
    --> ⊢ ENNReal.ofReal |r| = ENNReal.ofReal r + ENNReal.ofReal (-r)
    rcases le_total 0 r with h | h
    --> h : 0 ≤ r
    · rw [abs_of_nonneg h, ENNReal.ofReal_of_nonpos (neg_nonpos.2 h), add_zero]
    --> h : r ≤ 0
    · rw [abs_of_nonpos h, ENNReal.ofReal_of_nonpos h, zero_add]
  have i : Integrable F μ ↔ Integrable G ν := by
    simp only [Integrable, mF.aestronglyMeasurable, mG.aestronglyMeasurable, true_and, HasFiniteIntegral, e]
    --> ⊢ ∫⁻ (a : α), ENNReal.ofReal (F a) + ENNReal.ofReal (-F a) ∂μ < ⊤ ↔ ∫⁻ (a : β), ENNReal.ofReal (G a) + ENNReal.ofReal (-G a) ∂ν < ⊤
    rw [lintegral_add_left mF.ennreal_ofReal, lintegral_add_left mG.ennreal_ofReal, p, n, ← mul_add]
    --> ⊢ ↑c * (∫⁻ (x : β), ENNReal.ofReal (G x) ∂ν + ∫⁻ (x : β), ENNReal.ofReal (-G x) ∂ν) < ⊤ ↔ ∫⁻ (a : β), ENNReal.ofReal (G a) ∂ν + ∫⁻ (a : β), ENNReal.ofReal (-G a) ∂ν < ⊤
    simp [lt_top_iff_ne_top, ENNReal.mul_eq_top, c0.ne']
  refine ⟨i, ?_⟩
  --> ⊢ ∫ (x : α), F x ∂μ = ↑c * ∫ (x : β), G x ∂ν
  by_cases k : Integrable G ν
  --> k : Integrable G ν
  · rw [integral_eq_lintegral_pos_part_sub_lintegral_neg_part k, integral_eq_lintegral_pos_part_sub_lintegral_neg_part (i.2 k), p, n]; /-> ⊢ (↑c * ∫⁻ (x : β), ENNReal.ofReal (G x) ∂ν).toReal - (↑c * ∫⁻ (x : β), ENNReal.ofReal (-G x) ∂ν).toReal = ↑c * ((∫⁻ (a : β), ENNReal.ofReal (G a) ∂ν).toReal - (∫⁻ (a : β), ENNReal.ofReal (-G a) ∂ν).toReal) -/ simp [mul_sub]
  --> k : ¬Integrable G ν
  · rw [integral_undef k, integral_undef (mt i.1 k), mul_zero]

def Ring (μ D₀ : ℝ) : Set X3 := {x | Dd (rr x) + μ * cm x ≤ D₀}
lemma Ring_meas (μ D₀) : MeasurableSet (Ring μ D₀) := (isClosed_le (by fun_prop) continuous_const).measurableSet
def curv (x : X3) : ℝ := area x / (rr x 0 * rr x 1 * rr x 2)
lemma curv_cont (hx : x ∈ Om 3) : ContinuousAt curv x := by
  have := rr_pos hx 0; have := rr_pos hx 1; have := rr_pos hx 2
  --> this✝¹ : 0 < rr x 0;  this✝ : 0 < rr x 1;  this : 0 < rr x 2
  exact area_cont.continuousAt.div (Continuous.continuousAt (by fun_prop)) (by positivity)
def Sym (g : R3 → ℝ) : Prop := ∀ a b c, g ![b, a, c] = g ![a, b, c] ∧ g ![a, c, b] = g ![a, b, c]
lemma swap_all {i j : Fin 3} (h : i ≠ j) (x : X3) : cm (x ∘ Equiv.swap i j) = cm x ∧ area (x ∘ Equiv.swap i j) = -area x ∧
    ∀ g, Sym g → g (rr (x ∘ Equiv.swap i j)) = g (rr x) := by
  have : Equiv.swap i j = Equiv.swap 0 1 ∨ Equiv.swap i j = Equiv.swap 0 2 ∨ Equiv.swap i j = Equiv.swap 1 2 := by revert i j; /-> ⊢ ∀ {i j : Fin 3}, i ≠ j → … -/ decide
  rcases this with h | h | h <;> rw [h] <;> refine ⟨by simp [cm, Equiv.swap_apply_def]; ring, by simp [area, Equiv.swap_apply_def]; ring, fun g s => ?_⟩ <;>
    simp [rr, sd_eq, Equiv.swap_apply_def, norm_sub_rev (x 1) (x 0), norm_sub_rev (x 2) (x 0), norm_sub_rev (x 2) (x 1)]
  --> h : Equiv.swap i j = Equiv.swap 0 1;  g : R3 → ℝ;  s : Sym g
  --> ⊢ g ![‖x 0 - x 1‖, ‖x 1 - x 2‖, ‖x 0 - x 2‖] = g ![‖x 0 - x 1‖, ‖x 0 - x 2‖, ‖x 1 - x 2‖]
  · exact (s ..).2
  --> h : Equiv.swap i j = Equiv.swap 0 2;  g : R3 → ℝ;  s : Sym g
  --> ⊢ g ![‖x 1 - x 2‖, ‖x 0 - x 2‖, ‖x 0 - x 1‖] = g ![‖x 0 - x 1‖, ‖x 0 - x 2‖, ‖x 1 - x 2‖]
  · exact (s ..).1.trans ((s ..).2.trans (s ..).1)
  --> h : Equiv.swap i j = Equiv.swap 1 2;  g : R3 → ℝ;  s : Sym g
  --> ⊢ g ![‖x 0 - x 2‖, ‖x 0 - x 1‖, ‖x 1 - x 2‖] = g ![‖x 0 - x 1‖, ‖x 0 - x 2‖, ‖x 1 - x 2‖]
  · exact (s ..).1
lemma Dd_swap {i j : Fin 3} (h : i ≠ j) (x : X3) : Dd (rr (x ∘ Equiv.swap i j)) = Dd (rr x) :=
  (swap_all h x).2.2 Dd fun a b c => by simp [Dd]; /-> ⊢ (b - r0) ^ 2 + (a - r0) ^ 2 = (a - r0) ^ 2 + (b - r0) ^ 2 ∧ (a - r0) ^ 2 + (c - r0) ^ 2 + (b - r0) ^ 2 = (a - r0) ^ 2 + (b - r0) ^ 2 + (c - r0) ^ 2 -/ constructor <;> ring
lemma curv_swap {i j : Fin 3} (h : i ≠ j) (x : X3) : curv (x ∘ Equiv.swap i j) = -curv x := by
  have := (swap_all h x).2.2 (fun r => r 0 * r 1 * r 2) fun a b c => ⟨show b * a * c = a * b * c by ring, show a * c * b = a * b * c by ring⟩
  --> this : rr (x ∘ ⇑(Equiv.swap i j)) 0 * rr (x ∘ ⇑(Equiv.swap i j)) 1 * rr (x ∘ ⇑(Equiv.swap i j)) 2 = rr x 0 * rr x 1 * rr x 2
  rw [curv, curv, this, (swap_all h x).2.1, neg_div]
lemma Ring_swap {i j : Fin 3} (h : i ≠ j) (μ D₀) (x : X3) : x ∘ Equiv.swap i j ∈ Ring μ D₀ ↔ x ∈ Ring μ D₀ := by
  simp only [Ring, mem_setOf_eq, Dd_swap h, (swap_all h x).1]

theorem ring_poincare {μ D₀ : ℝ} (m0 : 0 < μ) (d1 : D₀ ≤ 0.024) (d2 : D₀ ≤ μ) {u : X3 → ℝ} (hu : Test u) (odd : Odd01 u)
    (z : ∫ x in Ring μ D₀, u x * curv x = 0) : ∫ x in Ring μ D₀, u x ^ 2 ≤ 3793 * ∫ x in Ring μ D₀, Gam u u x := by
  classical
  obtain ⟨c, c0, cv⟩ := cv_even
  --> c : NNReal;  c0 : 0 < c
  --> cv : ∀ (F : X3 → ENNReal), Measurable F → (∀ (x : X3), area x = 0 → F x = 0) → (∀ (x : Fin 3 → Space), F (x ∘ ⇑(Equiv.swap 0 1)) = F x) → ∫⁻ (x : X3), F x = ↑c * ∫⁻ (p : Par) in Dom, ENNReal.ofReal (Jac p.2) * F (Phi p)
  have mB := Ring_meas μ D₀
  --> mB : MeasurableSet (Ring μ D₀)
  have near (x) (hx : x ∈ Ring μ D₀) : Near (rr x) ∧ cm x ≤ 1 := by
    have a := Dd_nonneg (rr x); have b := mul_nonneg m0.le (cm_nonneg x); have : _ ≤ D₀ := hx
    --> a : 0 ≤ Dd (rr x);  b : 0 ≤ μ * cm x;  this : Dd (rr x) + μ * cm x ≤ D₀
    refine ⟨fun l => ?_, by nlinarith⟩
    --> l : Fin 3  ⊢ 1.28 ≤ rr x l ∧ rr x l ≤ 1.6
    have := Dd_le (r := rr x) (R := 0.155) (by norm_num) (by linarith) l; have := r0_near
    --> this✝ : r0 - 0.155 ≤ rr x l ∧ rr x l ≤ r0 + 0.155;  this : 1.44 < r0 ∧ r0 < 1.445
    constructor <;> linarith
  let K := Phi ⁻¹' Ring μ D₀ ∩ Dom
  have mK : MeasurableSet K := (Phi_meas mB).inter Dom_meas
  have sub (p) (hp : p ∈ K) : p ∈ Dom ∧ Near p.2 ∧ cm (Phi p) ≤ 1 := ⟨hp.2, rr_Phi hp.2.2 ▸ near _ hp.1⟩
  have conv : Convex ℝ K := by
    intro p hp q hq a b a0 b0 ab
    --> p : Par;  hp : p ∈ K;  q : Par;  hq : q ∈ K;  a b : ℝ;  a0 : 0 ≤ a;  b0 : 0 ≤ b;  ab : a + b = 1
    --> ⊢ a • p + b • q ∈ K
    have n : Near (a • p + b • q).2 := fun l => convex_Icc (1.28 : ℝ) 1.6 ((sub p hp).2.1 l) ((sub q hq).2.1 l) a0 b0 ab
    refine ⟨?_, ⟨trivial, convex_Ioo _ _ hp.2.1.2 hq.2.1.2 a0 b0 ab⟩, n.tri⟩
    --> ⊢ a • p + b • q ∈ Phi ⁻¹' Ring μ D₀
    have P : _ ≤ D₀ := hp.1; have Q : _ ≤ D₀ := hq.1; show _ ≤ D₀
    --> P : Dd (rr (Phi p)) + μ * cm (Phi p) ≤ D₀;  Q : Dd (rr (Phi q)) + μ * cm (Phi q) ≤ D₀
    --> ⊢ Dd (rr (Phi (a • p + b • q))) + μ * cm (Phi (a • p + b • q)) ≤ D₀
    rw [rr_Phi hp.2.2] at P; rw [rr_Phi hq.2.2] at Q; rw [rr_Phi n.tri]
    --> P : Dd p.2 + μ * cm (Phi p) ≤ D₀;  Q : Dd q.2 + μ * cm (Phi q) ≤ D₀
    --> ⊢ Dd (a • p + b • q).2 + μ * cm (Phi (a • p + b • q)) ≤ D₀
    have s : 0 ≤ a * b * ((p.2 0 - q.2 0) ^ 2 + (p.2 1 - q.2 1) ^ 2 + (p.2 2 - q.2 2) ^ 2 + μ * ((p.1.1.re - q.1.1.re) ^ 2 + (p.1.1.im - q.1.1.im) ^ 2)) := by positivity
    replace P := mul_le_mul_of_nonneg_left P a0; replace Q := mul_le_mul_of_nonneg_left Q b0
    --> P : a * (Dd p.2 + μ * cm (Phi p)) ≤ a * D₀;  Q : b * (Dd q.2 + μ * cm (Phi q)) ≤ b * D₀
    simp [cm_Phi, Dd] at P Q ⊢
    --> P : a * ((p.2 0 - r0) ^ 2 + (p.2 1 - r0) ^ 2 + (p.2 2 - r0) ^ 2 + μ * (p.1.1.re ^ 2 + p.1.1.im ^ 2)) ≤ a * D₀
    --> Q : b * ((q.2 0 - r0) ^ 2 + (q.2 1 - r0) ^ 2 + (q.2 2 - r0) ^ 2 + μ * (q.1.1.re ^ 2 + q.1.1.im ^ 2)) ≤ b * D₀
    --> ⊢ (a * p.2 0 + b * q.2 0 - r0) ^ 2 + (a * p.2 1 + b * q.2 1 - r0) ^ 2 + (a * p.2 2 + b * q.2 2 - r0) ^ 2 + μ * ((a * p.1.1.re + b * q.1.1.re) ^ 2 + (a * p.1.1.im + b * q.1.1.im) ^ 2) ≤ D₀
    obtain rfl : b = 1 - a := by linarith
    --> ⊢ (a * p.2 0 + (1 - a) * q.2 0 - r0) ^ 2 + (a * p.2 1 + (1 - a) * q.2 1 - r0) ^ 2 + (a * p.2 2 + (1 - a) * q.2 2 - r0) ^ 2 + μ * ((a * p.1.1.re + (1 - a) * q.1.1.re) ^ 2 + (a * p.1.1.im + (1 - a) * q.1.1.im) ^ 2) ≤ D₀
    linarith
  have tr (F : X3 → ℝ) (m : Measurable F) (ev : ∀ x, F (x ∘ Equiv.swap 0 1) = F x) :
      ∫⁻ x in Ring μ D₀, .ofReal (F x) = c * ∫⁻ p in K, .ofReal (Jac p.2 * F (Phi p)) := by
    rw [← lintegral_indicator mB, cv _ (m.ennreal_ofReal.indicator mB), ← setLIntegral_indicator (Phi_meas mB)]
    --> ⊢ ↑c * ∫⁻ (p : Par) in Dom, ENNReal.ofReal (Jac p.2) * (Ring μ D₀).indicator (fun x => ENNReal.ofReal (F x)) (Phi p) = ↑c * ∫⁻ (a : Par) in Dom, (Phi ⁻¹' Ring μ D₀).indicator (fun p => …) a ∂volume
    · congr 1; refine setLIntegral_congr_fun Dom_meas fun p hp => ?_
      --> p : Par;  hp : p ∈ Dom  ⊢ … = (Phi ⁻¹' Ring μ D₀).indicator … p
      by_cases h : Phi p ∈ Ring μ D₀
      --> h : Phi p ∈ Ring μ D₀
      · simp [h, ENNReal.ofReal_mul (show 0 ≤ Jac p.2 by linarith [(sub p ⟨h, hp⟩).2.1.jac])]
      --> h : Phi p ∉ Ring μ D₀
      · simp [h]
    --> ⊢ ∀ (x : X3), area x = 0 → (Ring μ D₀).indicator (fun x => ENNReal.ofReal (F x)) x = 0
    · refine fun x a => indicator_of_notMem (fun h => ?_) _
      --> x : X3;  a : area x = 0;  h : x ∈ Ring μ D₀  ⊢ False
      have n := (near x h).1; have n0 := n 0; have n1 := n 1; have n2 := n 2
      --> n : Near (rr x);  n0 : 1.28 ≤ rr x 0 ∧ rr x 0 ≤ 1.6;  n1 : 1.28 ≤ rr x 1 ∧ rr x 1 ≤ 1.6
      --> n2 : 1.28 ≤ rr x 2 ∧ rr x 2 ≤ 1.6
      have : 0 < 4 * area x ^ 2 := by rw [heron]; /-> ⊢ 0 < (rr x 0 + rr x 1 + rr x 2) * (rr x 1 + rr x 2 - rr x 0) * (rr x 0 + rr x 2 - rr x 1) * (rr x 0 + rr x 1 - rr x 2) -/ refine mul_pos (mul_pos (mul_pos ?_ ?_) ?_) ?_ <;> linarith
      simp [a] at this
    --> ⊢ ∀ (x : Fin 3 → Space), (Ring μ D₀).indicator (fun x => ENNReal.ofReal (F x)) (x ∘ ⇑(Equiv.swap 0 1)) = (Ring μ D₀).indicator (fun x => ENNReal.ofReal (F x)) x
    · intro x; /-> x : Fin 3 → Space -/ simp only [indicator_apply, Ring_swap (show (0 : Fin 3) ≠ 1 by decide), ev]
  have mu := hu.c1.continuous.measurable
  --> mu : Measurable u
  have mG : Measurable (Gam u u) := (continuous_iff_continuousAt.2 fun x => Gam_cont (hu.at x) (hu.at x)).measurable
  have mc : Measurable curv := area_cont.measurable.div (Continuous.measurable (by fun_prop))
  have z' := (real_of_lint (μ := volume.restrict (Ring μ D₀)) (ν := volume.restrict K) (F := fun x => u x * curv x) (G := fun p => u (Phi p)) c0 (by fun_prop) (by fun_prop) fun s => by
    --> s : ℝ
    --> ⊢ ∫⁻ (x : X3) in Ring μ D₀, ENNReal.ofReal (s * (u x * curv x)) = ↑c * ∫⁻ (x : Par) in K, ENNReal.ofReal (s * u (Phi x))
    rw [tr _ (by fun_prop) fun x => by rw [odd x, curv_swap (by decide)]; /-> x : Fin 3 → Space  ⊢ s * (-u x * -curv x) = s * (u x * curv x) -/ ring]
    --> ⊢ ↑c * ∫⁻ (p : Par) in K, ENNReal.ofReal (Jac p.2 * (s * (u (Phi p) * curv (Phi p)))) = …
    congr 1; refine setLIntegral_congr_fun mK fun p hp => ?_
    --> p : Par;  hp : p ∈ K
    --> ⊢ ENNReal.ofReal (Jac p.2 * (s * (u (Phi p) * curv (Phi p)))) = ENNReal.ofReal (s * u (Phi p))
    obtain ⟨a, b, c, d⟩ := Tri_pos hp.2.2
    --> c0 : 0 < c✝
    --> cv : ∀ (F : X3 → ENNReal), Measurable F → (∀ (x : X3), area x = 0 → F x = 0) → … → ∫⁻ (x : X3), F x = ↑c✝ * …
    --> tr : ∀ (F : X3 → ℝ), Measurable F → … → … = ↑c✝ * …;  a : 0 < p.2 0;  b : 0 < p.2 1;  c : 0 < p.2 2
    --> d : 0 < p.2 1 ^ 2 - xi p.2 ^ 2
    have : 0 < eta p.2 := Real.sqrt_pos.2 d
    simp only [curv, rr_Phi hp.2.2, area_Phi, Jac]; congr 1; field_simp).2
  --> z' : ∫ (x : X3) in Ring μ D₀, u x * curv x = ↑c * ∫ (x : Par) in K, u (Phi x)
  have P := poincare conv mK sub hu (by simpa [z, c0.ne'] using z')
  --> P : ∫⁻ (p : Par) in K, ENNReal.ofReal (u (Phi p) ^ 2) ≤ ENNReal.ofReal 12.4 * ∫⁻ (p : Par) in K, ENNReal.ofReal (145 * Gam u u (Phi p))
  have iG : Integrable (Gam u u) := by simpa using hu.igam (g := fun _ => 1) fun _ _ => continuousAt_const
  have iu : Integrable fun x => u x ^ 2 := by simpa using hu.isq (g := fun _ => 1) fun _ _ => continuousAt_const
  have G0 (x) : 0 ≤ 3793 * Gam u u x := mul_nonneg (by norm_num) (Gam_nonneg ..)
  rw [← integral_const_mul, ← ENNReal.ofReal_le_ofReal_iff (integral_nonneg G0), ofReal_integral_eq_lintegral_ofReal iu.restrict (.of_forall fun _ => sq_nonneg _),
    ofReal_integral_eq_lintegral_ofReal (iG.const_mul _).restrict (.of_forall G0), tr _ (by fun_prop) fun x => by simp [odd x], tr _ (by fun_prop) fun x => ?_]
  swap
  --> x : Fin 3 → Space  ⊢ 3793 * Gam u u (x ∘ ⇑(Equiv.swap 0 1)) = 3793 * Gam u u x
  · rw [← Gam_perm, funext odd]; /-> ⊢ 3793 * Gam (fun x => -u x) (fun x => -u x) x = 3793 * Gam u u x -/ simp [Gam, grad, dotProduct]
  --> ⊢ ↑c * ∫⁻ (p : Par) in K, ENNReal.ofReal (Jac p.2 * u (Phi p) ^ 2) ≤ ↑c * ∫⁻ (p : Par) in K, ENNReal.ofReal (Jac p.2 * (3793 * Gam u u (Phi p)))
  gcongr _ * ?_
  --> ⊢ ∫⁻ (p : Par) in K, ENNReal.ofReal (Jac p.2 * u (Phi p) ^ 2) ≤ ∫⁻ (p : Par) in K, ENNReal.ofReal (Jac p.2 * (3793 * Gam u u (Phi p)))
  calc _ ≤ ∫⁻ p in K, .ofReal 2.7 * .ofReal (u (Phi p) ^ 2) := setLIntegral_mono' mK fun p hp => by
        --> p : Par;  hp : p ∈ K
        --> ⊢ ENNReal.ofReal (Jac p.2 * u (Phi p) ^ 2) ≤ ENNReal.ofReal 2.7 * ENNReal.ofReal (u (Phi p) ^ 2)
        rw [← ENNReal.ofReal_mul (by norm_num)]; gcongr; /-> ⊢ Jac p.2 ≤ 2.7 -/ exact (sub p hp).2.1.jac.2
    _ ≤ .ofReal 2.7 * (.ofReal 12.4 * ∫⁻ p in K, .ofReal (145 * Gam u u (Phi p))) := by
        rw [lintegral_const_mul' _ _ ENNReal.ofReal_ne_top]; /-> ⊢ ENNReal.ofReal 2.7 * ∫⁻ (a : Par) in K, ENNReal.ofReal (u (Phi a) ^ 2) ≤ … -/ gcongr
    _ ≤ _ := by
        simp only [← lintegral_const_mul' _ _ ENNReal.ofReal_ne_top]
        --> ⊢ ∫⁻ (a : Par) in K, ENNReal.ofReal 2.7 * (ENNReal.ofReal 12.4 * ENNReal.ofReal (145 * Gam u u (Phi a))) ≤ …
        refine setLIntegral_mono' mK fun p hp => ?_
        --> p : Par;  hp : p ∈ K
        --> ⊢ ENNReal.ofReal 2.7 * (ENNReal.ofReal 12.4 * ENNReal.ofReal (145 * Gam u u (Phi p))) ≤ …
        rw [← ENNReal.ofReal_mul (by norm_num), ← ENNReal.ofReal_mul (by norm_num)]
        --> ⊢ ENNReal.ofReal (2.7 * (12.4 * (145 * Gam u u (Phi p)))) ≤ ENNReal.ofReal (Jac p.2 * (3793 * Gam u u (Phi p)))
        exact ENNReal.ofReal_le_ofReal (by nlinarith only [(sub p hp).2.1.jac.1, Gam_nonneg u (Phi p)])

def comp (k : ℝ) (S : R3 → ℝ) (x : X3) : ℝ := Real.exp (-k * cm x) * Real.exp (-1 * S (rr x))

theorem gap_of {e R lam v δ k η μ D₀ lo hi : ℝ} {S : R3 → ℝ} (C : Cutoff e R lam v δ) (sy : Sym S) (hφ : ∀ x ∈ Om 3, ContDiffAt ℝ 2 (comp k S) x)
    (loc : ∀ x ∈ Om 3, Dd (rr x) ≤ R ^ 2 → (η * (Dd (rr x) + μ * cm x - D₀) + δ) * comp k S x ≤ Ham (Vmin + e) (comp k S) x)
    (m0 : 0 < μ) (d1 : D₀ ≤ 0.024) (d2 : D₀ ≤ μ) (d0 : 0 ≤ D₀) (e0 : 0 ≤ η)
    (osc : ∀ x ∈ Ring μ D₀, lo ≤ k * cm x + S (rr x) ∧ k * cm x + S (rr x) ≤ hi)
    (small : η * D₀ * Real.exp (-lo) ^ 2 * 3793 ≤ hbar ^ 2 / 2 * Real.exp (-hi) ^ 2) : Gap (Vmin + e) := by
  obtain ⟨a, H⟩ := localize C hφ (fun x => by unfold comp; positivity) (by fun_prop) loc
  --> a : ℝ → ℝ
  --> H : ∀ (f : Conf 3 → ℝ), Test f → ∀ (u : Conf 3 → ℝ), (u = fun x => f x * (a (Dd (rr x)) / comp k S x)) → Test u ∧ (∫ (x : Conf 3), u x ^ 2 * (comp k S x ^ 2 * (η * (Dd (rr x) + μ * cm x - D₀)))) + hbar ^ 2 / 2 * ∫ (x : Conf 3), Gam u u x * comp k S x ^ 2 ≤ Form (Vmin + e) f f
  have ws {i j : Fin 3} (h : i ≠ j) (x : X3) : a (Dd (rr (x ∘ Equiv.swap i j))) / comp k S (x ∘ Equiv.swap i j) = a (Dd (rr x)) / comp k S x := by
    simp only [comp, Dd_swap h, (swap_all h x).1, (swap_all h x).2.2 S sy]
  have mB := Ring_meas μ D₀
  --> mB : MeasurableSet (Ring μ D₀)
  refine ⟨fun f => ∫ x in Ring μ D₀, f x * (a (Dd (rr x)) / comp k S x) * curv x, fun f g t hf hg => ?_, fun f => ?_, fun f hf odd z => ?_⟩
  --> f g : Conf 3 → ℝ;  t : ℝ;  hf : Test f;  hg : Test g
  --> ⊢ ((fun f => ∫ (x : X3) in Ring μ D₀, f x * (a (Dd (rr x)) / comp k S x) * curv x) fun x => f x + t * g x) = (fun f => ∫ (x : X3) in Ring μ D₀, f x * (a (Dd (rr x)) / comp k S x) * curv x) f + t * (fun f => ∫ (x : X3) in Ring μ D₀, f x * (a (Dd (rr x)) / comp k S x) * curv x) g
  · have i (f) (hf : Test f) := ((H f hf _ rfl).1.imul fun _ => curv_cont).restrict (s := Ring μ D₀)
    --> i : ∀ (f : Conf 3 → ℝ), Test f → Integrable (fun x => f x * (a (Dd (rr x)) / comp k S x) * curv x) (volume.restrict (Ring μ D₀))
    simp only; rw [← integral_const_mul, ← integral_add (i f hf) ((i g hg).const_mul t)]
    --> ⊢ ∫ (x : X3) in Ring μ D₀, (f x + t * g x) * (a (Dd (rr x)) / comp k S x) * curv x = ∫ (a_1 : Conf 3) in Ring μ D₀, f a_1 * (a (Dd (rr a_1)) / comp k S a_1) * curv a_1 + t * (g a_1 * (a (Dd (rr a_1)) / comp k S a_1) * curv a_1)
    congr 1; ext x; /-> x : X3  ⊢ … = f x * (a (Dd (rr x)) / comp k S x) * curv x + t * (g x * (a (Dd (rr x)) / comp k S x) * curv x) -/ ring
  --> f : X3 → ℝ
  --> ⊢ ((fun f => ∫ (x : X3) in Ring μ D₀, f x * (a (Dd (rr x)) / comp k S x) * curv x) fun x => f (x ∘ ⇑(Equiv.swap 0 2))) = -(fun f => ∫ (x : X3) in Ring μ D₀, f x * (a (Dd (rr x)) / comp k S x) * curv x) f ∧ ((fun f => ∫ (x : X3) in Ring μ D₀, f x * (a (Dd (rr x)) / comp k S x) * curv x) fun x => f (x ∘ ⇑(Equiv.swap 1 2))) = -(fun f => ∫ (x : X3) in Ring μ D₀, f x * (a (Dd (rr x)) / comp k S x) * curv x) f
  · have {i j : Fin 3} (h : i ≠ j) : ∫ x in Ring μ D₀, f (x ∘ Equiv.swap i j) * (a (Dd (rr x)) / comp k S x) * curv x =
        -∫ x in Ring μ D₀, f x * (a (Dd (rr x)) / comp k S x) * curv x := by
      classical
      rw [← integral_neg, ← integral_indicator mB, ← integral_indicator mB]; symm
      --> ⊢ ∫ (x : X3), (Ring μ D₀).indicator (fun a_1 => -(f a_1 * (a (Dd (rr a_1)) / comp k S a_1) * curv a_1)) x ∂volume = ∫ (x : X3), (Ring μ D₀).indicator (fun x => …) x ∂volume
      rw [← integral_perm (Equiv.swap i j)]
      --> ⊢ ∫ (x : Conf 3), (Ring μ D₀).indicator … (x ∘ ⇑(Equiv.swap i j)) = …
      simp only [indicator_apply, Ring_swap h, ws h, curv_swap h, mul_neg, neg_neg]
    exact ⟨this (by decide), this (by decide)⟩
  --> f : Conf 3 → ℝ;  hf : Test f;  odd : Odd01 f
  --> z : (fun f => ∫ (x : X3) in Ring μ D₀, f x * (a (Dd (rr x)) / comp k S x) * curv x) f = 0
  --> ⊢ 0 ≤ Form (Vmin + e) f f
  obtain ⟨tu, le⟩ := H f hf _ rfl
  --> tu : Test fun x => f x * (a (Dd (rr x)) / comp k S x)
  --> le : (∫ (x : Conf 3), (f x * (a (Dd (rr x)) / comp k S x)) ^ 2 * (comp k S x ^ 2 * (η * (Dd (rr x) + μ * cm x - D₀)))) + hbar ^ 2 / 2 * ∫ (x : Conf 3), Gam (fun x => f x * (a (Dd (rr x)) / comp k S x)) (fun x => f x * (a (Dd (rr x)) / comp k S x)) x * comp k S x ^ 2 ≤ Form (Vmin + e) f f
  have P := ring_poincare m0 d1 d2 tu (fun x => by simp only [odd x, ws (show (0 : Fin 3) ≠ 1 by decide), neg_mul]) z
  --> P : ∫ (x : X3) in Ring μ D₀, (f x * (a (Dd (rr x)) / comp k S x)) ^ 2 ≤ 3793 * ∫ (x : X3) in Ring μ D₀, Gam (fun x => f x * (a (Dd (rr x)) / comp k S x)) (fun x => f x * (a (Dd (rr x)) / comp k S x)) x
  revert tu le P
  generalize eu : (fun x => f x * (a (Dd (rr x)) / comp k S x)) = u
  --> u : Conf 3 → ℝ;  eu : (fun x => f x * (a (Dd (rr x)) / comp k S x)) = u
  --> ⊢ Test u → (∫ (x : Conf 3), (f x * (a (Dd (rr x)) / comp k S x)) ^ 2 * (comp k S x ^ 2 * (η * (Dd (rr x) + μ * cm x - D₀)))) + hbar ^ 2 / 2 * ∫ (x : Conf 3), Gam u u x * comp k S x ^ 2 ≤ Form (Vmin + e) f f → ∫ (x : X3) in Ring μ D₀, (f x * (a (Dd (rr x)) / comp k S x)) ^ 2 ≤ 3793 * ∫ (x : X3) in Ring μ D₀, Gam u u x → 0 ≤ Form (Vmin + e) f f
  simp only [congrFun eu]
  --> ⊢ Test u → (∫ (x : Conf 3), u x ^ 2 * …) + … ≤ Form (Vmin + e) f f → ∫ (x : X3) in Ring μ D₀, u x ^ 2 ≤ … → 0 ≤ Form (Vmin + e) f f
  intro tu le P
  --> tu : Test u
  --> le : (∫ (x : Conf 3), u x ^ 2 * …) + hbar ^ 2 / 2 * ∫ (x : Conf 3), Gam u u x * comp k S x ^ 2 ≤ Form (Vmin + e) f f
  --> P : ∫ (x : X3) in Ring μ D₀, u x ^ 2 ≤ 3793 * ∫ (x : X3) in Ring μ D₀, Gam u u x
  have c2 (x) (hx : x ∈ Om 3) : ContinuousAt (fun x => comp k S x ^ 2) x := (hφ x hx).continuousAt.pow 2
  have bd (x) (hx : x ∈ Ring μ D₀) : Real.exp (-hi) ^ 2 ≤ comp k S x ^ 2 ∧ comp k S x ^ 2 ≤ Real.exp (-lo) ^ 2 := by
    have := osc x hx
    --> this : lo ≤ k * cm x + S (rr x) ∧ k * cm x + S (rr x) ≤ hi
    rw [comp, ← Real.exp_add]; /-> ⊢ Real.exp (-hi) ^ 2 ≤ Real.exp (-k * cm x + -1 * S (rr x)) ^ 2 ∧ Real.exp (-k * cm x + -1 * S (rr x)) ^ 2 ≤ Real.exp (-lo) ^ 2 -/ constructor <;> gcongr <;> linarith
  have A : (∫ x in Ring μ D₀, u x ^ 2) * -(η * D₀ * Real.exp (-lo) ^ 2) ≤ ∫ x, u x ^ 2 * (comp k S x ^ 2 * (η * (Dd (rr x) + μ * cm x - D₀))) := by
    rw [← integral_mul_const, ← integral_indicator mB]
    --> ⊢ ∫ (x : X3), (Ring μ D₀).indicator (fun a => u a ^ 2 * -(η * D₀ * Real.exp (-lo) ^ 2)) x ∂volume ≤ …
    refine integral_mono ((tu.isq fun _ _ => continuousAt_const).indicator mB) (tu.isq fun x hx => (c2 x hx).mul (Continuous.continuousAt (by fun_prop))) fun x => ?_
    --> x : X3
    --> ⊢ (Ring μ D₀).indicator (fun a => u a ^ 2 * -(η * D₀ * Real.exp (-lo) ^ 2)) x ≤ u x ^ 2 * (comp k S x ^ 2 * (η * (Dd (rr x) + μ * cm x - D₀)))
    by_cases h : x ∈ Ring μ D₀
    --> h : x ∈ Ring μ D₀
    · rw [indicator_of_mem h]; refine mul_le_mul_of_nonneg_left ?_ (sq_nonneg _)
      --> ⊢ -(η * D₀ * Real.exp (-lo) ^ 2) ≤ comp k S x ^ 2 * (η * (Dd (rr x) + μ * cm x - D₀))
      have := Dd_nonneg (rr x); have := cm_nonneg x
      --> this✝ : 0 ≤ Dd (rr x);  this : 0 ≤ cm x
      have : 0 ≤ comp k S x ^ 2 * (η * (Dd (rr x) + μ * cm x)) := by positivity
      linarith [mul_le_mul_of_nonneg_left (bd x h).2 (mul_nonneg e0 d0)]
    --> h : x ∉ Ring μ D₀
    · rw [indicator_of_notMem h]; have : 0 < Dd (rr x) + μ * cm x - D₀ := sub_pos.2 (not_le.1 h); /-> ⊢ 0 ≤ u x ^ 2 * (comp k S x ^ 2 * (η * (Dd (rr x) + μ * cm x - D₀))) -/ positivity
  have B : (∫ x in Ring μ D₀, Gam u u x) * Real.exp (-hi) ^ 2 ≤ ∫ x, Gam u u x * comp k S x ^ 2 := by
    rw [← integral_mul_const]
    --> ⊢ ∫ (a : X3) in Ring μ D₀, Gam u u a * Real.exp (-hi) ^ 2 ≤ ∫ (x : Conf 3), Gam u u x * comp k S x ^ 2
    exact (setIntegral_mono_on (tu.igam fun _ _ => continuousAt_const).restrict (tu.igam c2).restrict mB fun x h => mul_le_mul_of_nonneg_left (bd x h).1 (Gam_nonneg ..)).trans
      (setIntegral_le_integral (tu.igam c2) (.of_forall fun x => mul_nonneg (Gam_nonneg ..) (sq_nonneg _)))
  linarith [mul_le_mul_of_nonneg_left B (show 0 ≤ hbar ^ 2 / 2 by positivity), mul_le_mul_of_nonneg_left P (show 0 ≤ η * D₀ * Real.exp (-lo) ^ 2 by positivity),
    mul_le_mul_of_nonneg_right small (integral_nonneg (μ := volume.restrict (Ring μ D₀)) (Gam_nonneg u))]

end W
end

/-! ## Jacobi polynomials, for the weight `y^a (1-y)^b`, equal to 1 at 1 -/
noncomputable section
open MeasureTheory Polynomial Set
namespace W

def jac (b : ℝ) : ℕ → ℝ → ℝ[X]
  | 0, _ => 1
  | n + 1, a => C ((n + b + 1)⁻¹) * (C (2 * n + a + b + 2) * (X * jac b n (a + 1)) - C (n + a + 1) * jac b n a)
def F0 (b a : ℝ) (n : ℕ) (y : ℝ) : ℝ := (jac b n a).eval y
def F1 (b a : ℝ) (n : ℕ) (y : ℝ) : ℝ := (derivative (jac b n a)).eval y
def F2 (b a : ℝ) (n : ℕ) (y : ℝ) : ℝ := (derivative (derivative (jac b n a))).eval y
variable {a b : ℝ}
@[simp] lemma F0_zero (y) : F0 b a 0 y = 1 := by simp [F0, jac]
@[simp] lemma F1_zero (y) : F1 b a 0 y = 0 := by simp [F1, jac]
@[simp] lemma F2_zero (y) : F2 b a 0 y = 0 := by simp [F2, jac]
@[fun_prop] lemma F0_cont (b a n) : Continuous (F0 b a n) := Polynomial.continuous _
lemma nb_pos (hb : -1 < b) (n : ℕ) : 0 < n + b + 1 := by linarith [n.cast_nonneg (α := ℝ)]

lemma jacB (hb : -1 < b) (a) (n : ℕ) (y) :
    (n + b + 1) * F0 b a (n + 1) y = (2 * n + a + b + 2) * (y * F0 b (a + 1) n y) - (n + a + 1) * F0 b a n y := by
  have := nb_pos hb n
  --> this : 0 < ↑n + b + 1
  simp only [F0, jac, eval_mul, eval_C, eval_sub, eval_X]; /-> ⊢ (↑n + b + 1) * ((↑n + b + 1)⁻¹ * ((2 * ↑n + a + b + 2) * (y * eval y (jac b n (a + 1))) - (↑n + a + 1) * eval y (jac b n a))) = (2 * ↑n + a + b + 2) * (y * eval y (jac b n (a + 1))) - (↑n + a + 1) * eval y (jac b n a) -/ field_simp
lemma jacB1 (hb : -1 < b) (a) (n : ℕ) (y) :
    (n + b + 1) * F1 b a (n + 1) y = (2 * n + a + b + 2) * (F0 b (a + 1) n y + y * F1 b (a + 1) n y) - (n + a + 1) * F1 b a n y := by
  have := nb_pos hb n
  --> this : 0 < ↑n + b + 1
  simp only [F0, F1, jac, derivative_mul, derivative_C, derivative_sub, derivative_X, zero_mul, zero_add, one_mul, eval_mul, eval_C, eval_sub, eval_add, eval_X]; /-> ⊢ (↑n + b + 1) * ((↑n + b + 1)⁻¹ * ((2 * ↑n + a + b + 2) * (eval y (jac b n (a + 1)) + y * eval y (derivative (jac b n (a + 1)))) - (↑n + a + 1) * eval y (derivative (jac b n a)))) = (2 * ↑n + a + b + 2) * (eval y (jac b n (a + 1)) + y * eval y (derivative (jac b n (a + 1)))) - (↑n + a + 1) * eval y (derivative (jac b n a)) -/ field_simp
lemma jacB2 (hb : -1 < b) (a) (n : ℕ) (y) :
    (n + b + 1) * F2 b a (n + 1) y = (2 * n + a + b + 2) * (2 * F1 b (a + 1) n y + y * F2 b (a + 1) n y) - (n + a + 1) * F2 b a n y := by
  have := nb_pos hb n
  --> this : 0 < ↑n + b + 1
  simp only [F2, F1, jac, derivative_mul, derivative_C, derivative_sub, derivative_add, derivative_X, zero_mul, zero_add, one_mul, eval_mul, eval_C, eval_sub, eval_add, eval_X]; field_simp; /-> ⊢ (↑n * 2 + a + b + 2) * (eval y (derivative (jac b n (a + 1))) + (eval y (derivative (jac b n (a + 1))) + y * eval y (derivative (derivative (jac b n (a + 1)))))) - (↑n + a + 1) * eval y (derivative (derivative (jac b n a))) = (↑n * 2 + a + b + 2) * (2 * eval y (derivative (jac b n (a + 1))) + y * eval y (derivative (derivative (jac b n (a + 1))))) - (↑n + a + 1) * eval y (derivative (derivative (jac b n a))) -/ ring
lemma jacB' (hb : -1 < b) (a) (n : ℕ) (y) :
    n * ((n + b) * F0 b a n y) = n * ((2 * n + a + b) * (y * F0 b (a + 1) (n - 1) y) - (n + a) * F0 b a (n - 1) y) := by
  rcases n with _ | n
  --> ⊢ ↑0 * ((↑0 + b) * F0 b a 0 y) = ↑0 * ((2 * ↑0 + a + b) * (y * F0 b (a + 1) (0 - 1) y) - (↑0 + a) * F0 b a (0 - 1) y)
  · simp
  --> ⊢ ↑(n + 1) * ((↑(n + 1) + b) * F0 b a (n + 1) y) = ↑(n + 1) * ((2 * ↑(n + 1) + a + b) * (y * F0 b (a + 1) (n + 1 - 1) y) - (↑(n + 1) + a) * F0 b a (n + 1 - 1) y)
  · simp only [Nat.add_sub_cancel]; push_cast; /-> ⊢ (↑n + 1) * ((↑n + 1 + b) * F0 b a (n + 1) y) = (↑n + 1) * ((2 * (↑n + 1) + a + b) * (y * F0 b (a + 1) n y) - (↑n + 1 + a) * F0 b a n y) -/ linear_combination (n + 1 : ℝ) * jacB hb a n y

lemma nab_pos (hb : -1 < b) (ha : 0 ≤ a) (n : ℕ) : 0 < 2 * n + a + b + 1 := by linarith [n.cast_nonneg (α := ℝ)]

lemma jacA (hb : -1 < b) (ha : 0 ≤ a) (n : ℕ) (y) :
    (2 * n + a + b + 1) * F0 b a n y = (n + a + b + 1) * F0 b (a + 1) n y + n * F0 b (a + 1) (n - 1) y := by
  induction n generalizing a with
  --> ⊢ (2 * ↑0 + a + b + 1) * F0 b a 0 y = (↑0 + a + b + 1) * F0 b (a + 1) 0 y + ↑0 * F0 b (a + 1) (0 - 1) y
  | zero => simp
  | succ n ih =>
    --> ih : ∀ {a : ℝ}, 0 ≤ a → (2 * ↑n + a + b + 1) * F0 b a n y = (↑n + a + b + 1) * F0 b (a + 1) n y + ↑n * F0 b (a + 1) (n - 1) y
    --> ⊢ (2 * ↑(n + 1) + a + b + 1) * F0 b a (n + 1) y = (↑(n + 1) + a + b + 1) * F0 b (a + 1) (n + 1) y + ↑(n + 1) * F0 b (a + 1) (n + 1 - 1) y
    apply mul_left_cancel₀ (mul_pos (nb_pos hb n) (nab_pos hb ha n)).ne'
    --> ⊢ (↑n + b + 1) * (2 * ↑n + a + b + 1) * ((2 * ↑(n + 1) + a + b + 1) * F0 b a (n + 1) y) = (↑n + b + 1) * (2 * ↑n + a + b + 1) * (… + …)
    simp only [Nat.add_sub_cancel]; push_cast
    --> ⊢ (↑n + b + 1) * (2 * ↑n + a + b + 1) * ((2 * (↑n + 1) + a + b + 1) * F0 b a (n + 1) y) = (↑n + b + 1) * (2 * ↑n + a + b + 1) * ((↑n + 1 + a + b + 1) * F0 b (a + 1) (n + 1) y + (↑n + 1) * F0 b (a + 1) n y)
    linear_combination (2 * n + a + b + 1) * ((2 * n + a + b + 3) * (jacB hb a n y + y * ih (a := a + 1) (by linarith)) - (a + b + n + 2) * jacB hb (a + 1) n y)
      - (2 * n + a + b + 3) * ((a + n + 1) * ih ha + jacB' hb (a + 1) n y)
lemma jacL (hb : -1 < b) (ha : 0 ≤ a) (n : ℕ) (y) : (1 - y) * F1 b a n y = n * (F0 b (a + 1) (n - 1) y - F0 b a n y) := by
  induction n generalizing a with
  --> ⊢ (1 - y) * F1 b a 0 y = ↑0 * (F0 b (a + 1) (0 - 1) y - F0 b a 0 y)
  | zero => simp
  | succ n ih =>
    --> ih : ∀ {a : ℝ}, 0 ≤ a → (1 - y) * F1 b a n y = ↑n * (F0 b (a + 1) (n - 1) y - F0 b a n y)
    --> ⊢ (1 - y) * F1 b a (n + 1) y = ↑(n + 1) * (F0 b (a + 1) (n + 1 - 1) y - F0 b a (n + 1) y)
    apply mul_left_cancel₀ (mul_pos (nb_pos hb n) (nab_pos hb ha n)).ne'
    --> ⊢ (↑n + b + 1) * (2 * ↑n + a + b + 1) * ((1 - y) * F1 b a (n + 1) y) = (↑n + b + 1) * (2 * ↑n + a + b + 1) * (↑(n + 1) * …)
    simp only [Nat.add_sub_cancel]; push_cast
    --> ⊢ … = (↑n + b + 1) * (2 * ↑n + a + b + 1) * ((↑n + 1) * (F0 b (a + 1) n y - F0 b a (n + 1) y))
    linear_combination (2 * n + a + b + 1) * ((1 - y) * jacB1 hb a n y + (n + 1) * jacB hb a n y - (a + n + 1) * ih ha + y * (2 * n + a + b + 2) * ih (a := a + 1) (by linarith))
      - (a + n + 1) * jacA hb ha n y - (2 * n + a + b + 2) * jacB' hb (a + 1) n y
lemma jacODE (hb : -1 < b) (ha : 0 ≤ a) (n : ℕ) (y) :
    y * (1 - y) * F2 b a n y + (a + 1 - (a + b + 2) * y) * F1 b a n y + n * (n + a + b + 1) * F0 b a n y = 0 := by
  induction n generalizing a with
  --> ⊢ y * (1 - y) * F2 b a 0 y + (a + 1 - (a + b + 2) * y) * F1 b a 0 y + ↑0 * (↑0 + a + b + 1) * F0 b a 0 y = 0
  | zero => simp
  | succ n ih =>
    --> ih : ∀ {a : ℝ}, 0 ≤ a → y * (1 - y) * F2 b a n y + (a + 1 - (a + b + 2) * y) * F1 b a n y + ↑n * (↑n + a + b + 1) * F0 b a n y = 0
    --> ⊢ y * (1 - y) * F2 b a (n + 1) y + (a + 1 - (a + b + 2) * y) * F1 b a (n + 1) y + ↑(n + 1) * (↑(n + 1) + a + b + 1) * F0 b a (n + 1) y = 0
    apply mul_left_cancel₀ (mul_pos (nb_pos hb n) (nab_pos hb ha n)).ne'
    --> ⊢ (↑n + b + 1) * (2 * ↑n + a + b + 1) * (… + …) = (↑n + b + 1) * (2 * ↑n + a + b + 1) * 0
    push_cast
    --> ⊢ (↑n + b + 1) * (2 * ↑n + a + b + 1) * (… + (↑n + 1) * (↑n + 1 + a + b + 1) * F0 b a (n + 1) y) = …
    linear_combination (2 * n + a + b + 1) * (y * (1 - y) * jacB2 hb a n y + (a + 1 - (a + b + 2) * y) * jacB1 hb a n y + (n + 1) * (a + b + n + 2) * jacB hb a n y
      - (a + n + 1) * ih ha + y * (2 * n + a + b + 2) * (ih (a := a + 1) (by linarith) + jacL hb (a := a + 1) (by linarith) n y))
      - (2 * n + a + b + 2) * ((a + n + 1) * jacA hb ha n y + jacB' hb (a + 1) n y)

/-- The squared norm, relative to that of 1. -/
def jn (b a : ℝ) (n : ℕ) : ℝ := (a + b + 1) / (2 * n + a + b + 1) * ∏ j ∈ Finset.range n, ((j + 1) * (j + a + 1) / ((j + b + 1) * (j + a + b + 1)))

theorem jac_orth (hb : -1 < b) (ha : 0 ≤ a) {w z : ℝ → ℝ} (cw : Continuous w) (cz : Continuous z)
    (mom : ∀ e : ℕ, (a + e + b + 2) * ∫ t in (0:ℝ)..1, w t * z t ^ (e + 1) = (a + e + 1) * ∫ t in (0:ℝ)..1, w t * z t ^ e) (n m e : ℕ) :
    ∫ t in (0:ℝ)..1, w t * z t ^ e * (F0 b (a + e) n (z t) * F0 b (a + e) m (z t)) =
      if n = m then jn b (a + e) n * ∫ t in (0:ℝ)..1, w t * z t ^ e else 0 := by
  let I (e p q n m : ℕ) := ∫ t in (0:ℝ)..1, w t * z t ^ e * (F0 b (a + p) n (z t) * F0 b (a + q) m (z t))
  have ae (e : ℕ) : 0 ≤ a + e := by positivity
  have B (e q n m : ℕ) : (n + b + 1) * I e e q (n + 1) m = (2 * n + (a + e) + b + 2) * I (e + 1) (e + 1) q n m - (n + (a + e) + 1) * I e e q n m := by
    simp only [I, ← intervalIntegral.integral_const_mul]
    --> ⊢ ∫ (x : ℝ) in 0..1, (↑n + b + 1) * (w x * z x ^ e * (F0 b (a + ↑e) (n + 1) (z x) * F0 b (a + ↑q) m (z x))) = (∫ (x : ℝ) in 0..1, (2 * ↑n + (a + ↑e) + b + 2) * (w x * z x ^ (e + 1) * (F0 b (a + ↑(e + 1)) n (z x) * F0 b (a + ↑q) m (z x)))) - ∫ (x : ℝ) in 0..1, (↑n + (a + ↑e) + 1) * (w x * z x ^ e * (F0 b (a + ↑e) n (z x) * F0 b (a + ↑q) m (z x)))
    rw [← intervalIntegral.integral_sub (Continuous.intervalIntegrable (by fun_prop) _ _) (Continuous.intervalIntegrable (by fun_prop) _ _)]
    --> ⊢ … = ∫ (x : ℝ) in 0..1, … - …
    congr 1; ext t; push_cast; rw [← add_assoc a]
    --> t : ℝ
    --> ⊢ (↑n + b + 1) * (w t * z t ^ e * (F0 b (a + ↑e) (n + 1) (z t) * F0 b (a + ↑q) m (z t))) = (2 * ↑n + (a + ↑e) + b + 2) * (w t * z t ^ (e + 1) * (F0 b (a + ↑e + 1) n (z t) * F0 b (a + ↑q) m (z t))) - (↑n + (a + ↑e) + 1) * (w t * z t ^ e * (F0 b (a + ↑e) n (z t) * F0 b (a + ↑q) m (z t)))
    linear_combination w t * z t ^ e * F0 b (a + q) m (z t) * jacB hb (a + e) n (z t)
  have A (e p q n m : ℕ) : I e p q n m = ((m + (a + q) + b + 1) * I e p (q + 1) n m + m * I e p (q + 1) n (m - 1)) / (2 * m + (a + q) + b + 1) := by
    rw [eq_div_iff (nab_pos hb (ae q) m).ne', mul_comm]
    --> ⊢ (2 * ↑m + (a + ↑q) + b + 1) * I e p q n m = … + ↑m * I e p (q + 1) n (m - 1)
    simp only [I, ← intervalIntegral.integral_const_mul]
    --> ⊢ ∫ (x : ℝ) in 0..1, (2 * ↑m + (a + ↑q) + b + 1) * (w x * z x ^ e * (F0 b (a + ↑p) n (z x) * F0 b (a + ↑q) m (z x))) = (∫ (x : ℝ) in 0..1, (↑m + (a + ↑q) + b + 1) * (w x * z x ^ e * (F0 b (a + ↑p) n (z x) * F0 b (a + ↑(q + 1)) m (z x)))) + ∫ (x : ℝ) in 0..1, ↑m * (w x * z x ^ e * (F0 b (a + ↑p) n (z x) * F0 b (a + ↑(q + 1)) (m - 1) (z x)))
    rw [← intervalIntegral.integral_add (Continuous.intervalIntegrable (by fun_prop) _ _) (Continuous.intervalIntegrable (by fun_prop) _ _)]
    --> ⊢ … = ∫ (x : ℝ) in 0..1, … + …
    congr 1; ext t; push_cast; rw [← add_assoc a]
    --> t : ℝ
    --> ⊢ (2 * ↑m + (a + ↑q) + b + 1) * (w t * z t ^ e * (F0 b (a + ↑p) n (z t) * F0 b (a + ↑q) m (z t))) = (↑m + (a + ↑q) + b + 1) * (w t * z t ^ e * (F0 b (a + ↑p) n (z t) * F0 b (a + ↑q + 1) m (z t))) + ↑m * (w t * z t ^ e * (F0 b (a + ↑p) n (z t) * F0 b (a + ↑q + 1) (m - 1) (z t)))
    linear_combination w t * z t ^ e * F0 b (a + p) n (z t) * jacA hb (ae q) m (z t)
  have S (e n m) : I e e e n m = I e e e m n := by simp only [I, mul_comm (F0 _ _ n _)]
  have Z (n : ℕ) : ∀ e q, I e e q (n + 1) 0 = 0 := by
    induction n with
    --> ⊢ ∀ (e q : ℕ), I e e q (0 + 1) 0 = 0
    | zero => intro e q; apply mul_left_cancel₀ (nb_pos hb 0).ne'; rw [B]; simp only [I, F0_zero, mul_one]; push_cast; /-> q : ℕ  ⊢ ((2 * 0 + (a + ↑e) + b + 2) * ∫ (t : ℝ) in 0..1, w t * z t ^ (e + 1)) - (0 + (a + ↑e) + 1) * ∫ (t : ℝ) in 0..1, w t * z t ^ e = (0 + b + 1) * 0 -/ linear_combination mom e
    --> ih : ∀ (e q : ℕ), I e e q (n + 1) 0 = 0  ⊢ ∀ (e q : ℕ), I e e q (n + 1 + 1) 0 = 0
    | succ n ih => intro e q; apply mul_left_cancel₀ (nb_pos hb (n + 1)).ne'; rw [B, ih, ih]; /-> q : ℕ  ⊢ (2 * ↑(n + 1) + (a + ↑e) + b + 2) * 0 - (↑(n + 1) + (a + ↑e) + 1) * 0 = (↑(n + 1) + b + 1) * 0 -/ ring
  have O (m : ℕ) : ∀ e n, m < n → I e e e m n = 0 := by
    induction m with
    --> ⊢ ∀ (e n : ℕ), 0 < n → I e e e 0 n = 0
    | zero => intro e n h; obtain ⟨n, rfl⟩ := Nat.exists_eq_succ_of_ne_zero h.ne'; rw [S]; /-> h : 0 < n.succ  ⊢ I e e e n.succ 0 = 0 -/ exact Z n e e
    | succ m ih =>
      --> ih : ∀ (e n : ℕ), m < n → I e e e m n = 0  ⊢ ∀ (e n : ℕ), m + 1 < n → I e e e (m + 1) n = 0
      intro e n h; apply mul_left_cancel₀ (nb_pos hb m).ne'
      --> h : m + 1 < n  ⊢ (↑m + b + 1) * I e e e (m + 1) n = (↑m + b + 1) * 0
      rw [B, ih e n (by omega), A, ih _ n (by omega), ih _ (n - 1) (by omega)]; /-> ⊢ (2 * ↑m + (a + ↑e) + b + 2) * (((↑n + (a + ↑e) + b + 1) * 0 + ↑n * 0) / (2 * ↑n + (a + ↑e) + b + 1)) - (↑m + (a + ↑e) + 1) * 0 = (↑m + b + 1) * 0 -/ ring
  show I e e e n m = _
  --> ⊢ I e e e n m = if n = m then jn b (a + ↑e) n * ∫ (t : ℝ) in 0..1, w t * z t ^ e else 0
  split_ifs with h
  swap
  --> h : ¬n = m  ⊢ I e e e n m = 0
  · rcases lt_or_gt_of_ne h with h | h
    --> h : n < m
    · exact O _ _ _ h
    --> h : m < n
    · rw [S]; /-> ⊢ I e e e m n = 0 -/ exact O _ _ _ h
  --> h : n = m  ⊢ I e e e n m = jn b (a + ↑e) n * ∫ (t : ℝ) in 0..1, w t * z t ^ e
  subst h
  --> ⊢ I e e e n n = jn b (a + ↑e) n * ∫ (t : ℝ) in 0..1, w t * z t ^ e
  obtain ⟨c, c0, rfl⟩ : ∃ c, 0 < c ∧ b = c - 1 := ⟨b + 1, by linarith, by ring⟩
  --> ⊢ I e e e n n = jn (c - 1) (a + ↑e) n * ∫ (t : ℝ) in 0..1, w t * z t ^ e
  have r1 (x : ℝ) : x + (c - 1) + 1 = x + c := by ring
  induction n with
  --> ⊢ I e e e 0 0 = jn (c - 1) (a + ↑e) 0 * ∫ (t : ℝ) in 0..1, w t * z t ^ e
  | zero => simp only [I, jn, r1]; simp; /-> ⊢ ∫ (t : ℝ) in 0..1, w t * z t ^ e = (a + ↑e + c) / (a + ↑e + c) * ∫ (t : ℝ) in 0..1, w t * z t ^ e -/ field_simp
  | succ n ih =>
    --> ih : I e e e n n = jn (c - 1) (a + ↑e) n * ∫ (t : ℝ) in 0..1, w t * z t ^ e
    --> ⊢ I e e e (n + 1) (n + 1) = jn (c - 1) (a + ↑e) (n + 1) * ∫ (t : ℝ) in 0..1, w t * z t ^ e
    have p := B e e n n; have q := B e e n (n + 1)
    --> p : (↑n + (c - 1) + 1) * I e e e (n + 1) n = (2 * ↑n + (a + ↑e) + (c - 1) + 2) * I (e + 1) (e + 1) e n n - (↑n + (a + ↑e) + 1) * I e e e n n
    --> q : (↑n + (c - 1) + 1) * I e e e (n + 1) (n + 1) = (2 * ↑n + (a + ↑e) + (c - 1) + 2) * I (e + 1) (e + 1) e n (n + 1) - (↑n + (a + ↑e) + 1) * I e e e n (n + 1)
    rw [S e (n + 1), O n e _ (by omega), A (e + 1)] at p
    --> p : (↑n + (c - 1) + 1) * 0 = (2 * ↑n + (a + ↑e) + (c - 1) + 2) * (((↑n + (a + ↑e) + (c - 1) + 1) * I (e + 1) (e + 1) (e + 1) n n + ↑n * I (e + 1) (e + 1) (e + 1) n (n - 1)) / (2 * ↑n + (a + ↑e) + (c - 1) + 1)) - (↑n + (a + ↑e) + 1) * I e e e n n
    rw [O n e _ (by omega), A (e + 1), O n _ _ (by omega), Nat.add_sub_cancel] at q
    --> q : … = (2 * ↑n + (a + ↑e) + (c - 1) + 2) * (((↑(n + 1) + (a + ↑e) + (c - 1) + 1) * 0 + ↑(n + 1) * I (e + 1) (e + 1) (e + 1) n n) / (2 * ↑(n + 1) + (a + ↑e) + (c - 1) + 1)) - (↑n + (a + ↑e) + 1) * 0
    have : n * I (e + 1) (e + 1) (e + 1) n (n - 1) = 0 := by
      rcases n with _ | n
      --> ih : I e e e 0 0 = jn (c - 1) (a + ↑e) 0 * ∫ (t : ℝ) in 0..1, w t * z t ^ e
      --> p : (↑0 + (c - 1) + 1) * 0 = (2 * ↑0 + (a + ↑e) + (c - 1) + 2) * (((↑0 + (a + ↑e) + (c - 1) + 1) * I (e + 1) (e + 1) (e + 1) 0 0 + ↑0 * I (e + 1) (e + 1) (e + 1) 0 (0 - 1)) / (2 * ↑0 + (a + ↑e) + (c - 1) + 1)) - (↑0 + (a + ↑e) + 1) * I e e e 0 0
      --> q : (↑0 + (c - 1) + 1) * I e e e (0 + 1) (0 + 1) = (2 * ↑0 + (a + ↑e) + (c - 1) + 2) * (((↑(0 + 1) + (a + ↑e) + (c - 1) + 1) * 0 + ↑(0 + 1) * I (e + 1) (e + 1) (e + 1) 0 0) / (2 * ↑(0 + 1) + (a + ↑e) + (c - 1) + 1)) - (↑0 + (a + ↑e) + 1) * 0
      --> ⊢ ↑0 * I (e + 1) (e + 1) (e + 1) 0 (0 - 1) = 0
      · simp
      --> ih : I e e e (n + 1) (n + 1) = jn (c - 1) (a + ↑e) (n + 1) * ∫ (t : ℝ) in 0..1, w t * z t ^ e
      --> p : (↑(n + 1) + (c - 1) + 1) * 0 = (2 * ↑(n + 1) + (a + ↑e) + (c - 1) + 2) * (((↑(n + 1) + (a + ↑e) + (c - 1) + 1) * I (e + 1) (e + 1) (e + 1) (n + 1) (n + 1) + ↑(n + 1) * I (e + 1) (e + 1) (e + 1) (n + 1) (n + 1 - 1)) / (2 * ↑(n + 1) + (a + ↑e) + (c - 1) + 1)) - (↑(n + 1) + (a + ↑e) + 1) * I e e e (n + 1) (n + 1)
      --> q : (↑(n + 1) + (c - 1) + 1) * I e e e (n + 1 + 1) (n + 1 + 1) = (2 * ↑(n + 1) + (a + ↑e) + (c - 1) + 2) * (((↑(n + 1 + 1) + (a + ↑e) + (c - 1) + 1) * 0 + ↑(n + 1 + 1) * I (e + 1) (e + 1) (e + 1) (n + 1) (n + 1)) / (2 * ↑(n + 1 + 1) + (a + ↑e) + (c - 1) + 1)) - (↑(n + 1) + (a + ↑e) + 1) * 0
      --> ⊢ ↑(n + 1) * I (e + 1) (e + 1) (e + 1) (n + 1) (n + 1 - 1) = 0
      · rw [S, O _ _ _ (by omega), mul_zero]
    rw [this] at p
    --> p : (↑n + (c - 1) + 1) * 0 = (2 * ↑n + (a + ↑e) + (c - 1) + 2) * ((… + 0) / (2 * ↑n + (a + ↑e) + (c - 1) + 1)) - (↑n + (a + ↑e) + 1) * I e e e n n
    simp only [jn, Finset.prod_range_succ, r1] at ih p q ⊢
    --> ih : I e e e n n = ((a + ↑e + c) / (2 * ↑n + (a + ↑e) + c) * ∏ x ∈ Finset.range n, (↑x + 1) * (↑x + (a + ↑e) + 1) / ((↑x + c) * (↑x + (a + ↑e) + c))) * ∫ (t : ℝ) in 0..1, w t * z t ^ e
    --> p : (↑n + c) * 0 = (2 * ↑n + (a + ↑e) + (c - 1) + 2) * (((↑n + (a + ↑e) + c) * I (e + 1) (e + 1) (e + 1) n n + 0) / (2 * ↑n + (a + ↑e) + c)) - (↑n + (a + ↑e) + 1) * I e e e n n
    --> q : (↑n + c) * I e e e (n + 1) (n + 1) = (2 * ↑n + (a + ↑e) + (c - 1) + 2) * (((↑(n + 1) + (a + ↑e) + c) * 0 + …) / (2 * ↑(n + 1) + (a + ↑e) + c)) - (↑n + (a + ↑e) + 1) * 0
    --> ⊢ I e e e (n + 1) (n + 1) = (a + ↑e + c) / (2 * ↑(n + 1) + (a + ↑e) + c) * ((∏ x ∈ Finset.range n, (↑x + 1) * (↑x + (a + ↑e) + 1) / ((↑x + c) * (↑x + (a + ↑e) + c))) * ((↑n + 1) * (↑n + (a + ↑e) + 1) / ((↑n + c) * (↑n + (a + ↑e) + c)))) * ∫ (t : ℝ) in 0..1, w t * z t ^ e
    generalize ∏ j ∈ Finset.range n, ((j : ℝ) + 1) * (j + (a + e) + 1) / ((j + c) * (j + (a + e) + c)) = P at *
    --> P : ℝ
    --> ih : I e e e n n = (a + ↑e + c) / (2 * ↑n + (a + ↑e) + c) * P * ∫ (t : ℝ) in 0..1, w t * z t ^ e
    --> ⊢ I e e e (n + 1) (n + 1) = … * (P * …) * ∫ (t : ℝ) in 0..1, w t * z t ^ e
    generalize ∫ t in (0:ℝ)..1, w t * z t ^ e = M at *
    --> M : ℝ;  ih : I e e e n n = (a + ↑e + c) / (2 * ↑n + (a + ↑e) + c) * P * M
    --> ⊢ I e e e (n + 1) (n + 1) = … * M
    rw [ih] at p; push_cast at q ⊢
    --> p : (↑n + c) * 0 = … - (↑n + (a + ↑e) + 1) * ((a + ↑e + c) / (2 * ↑n + (a + ↑e) + c) * P * M)
    --> q : (↑n + c) * I e e e (n + 1) (n + 1) = (2 * ↑n + (a + ↑e) + (c - 1) + 2) * (((↑n + 1 + (a + ↑e) + c) * 0 + (↑n + 1) * I (e + 1) (e + 1) (e + 1) n n) / (2 * (↑n + 1) + (a + ↑e) + c)) - (↑n + (a + ↑e) + 1) * 0
    --> ⊢ I e e e (n + 1) (n + 1) = (a + ↑e + c) / (2 * (↑n + 1) + (a + ↑e) + c) * … * M
    field_simp at p q ⊢
    --> p : (↑n + c) * 0 * (↑n * 2 + (a + ↑e) + c) = (↑n * 2 + (a + ↑e) + (c - 1) + 2) * … - (↑n + (a + ↑e) + 1) * (a + ↑e + c) * P * M
    --> q : (↑n + c) * I e e e (n + 1) (n + 1) * (2 * (↑n + 1) + (a + ↑e) + c) = (↑n * 2 + (a + ↑e) + (c - 1) + 2) * (0 * (↑n + 1 + (a + ↑e) + c) + I (e + 1) (e + 1) (e + 1) n n * (↑n + 1)) - 0 * (↑n + (a + ↑e) + 1) * (2 * (↑n + 1) + (a + ↑e) + c)
    --> ⊢ (↑n + c) * (↑n + (a + ↑e) + c) * I e e e (n + 1) (n + 1) * (2 * (↑n + 1) + (a + ↑e) + c) = (↑n + (a + ↑e) + 1) * (a + ↑e + c) * P * M * (↑n + 1)
    linear_combination (n + (a + e) + c) * q - (n + 1) * p

lemma ftc0 {f f' : ℝ → ℝ} (c : Continuous f) (c' : Continuous f') (d : ∀ t ∈ Ioo 0 1, HasDerivAt f (f' t) t) (h : f 1 = f 0) :
    ∫ t in (0:ℝ)..1, f' t = 0 := by
  rw [intervalIntegral.integral_eq_sub_of_hasDerivAt_of_le zero_le_one c.continuousOn d (c'.intervalIntegrable _ _), h, sub_self]

def mom (b : ℝ) (e : ℕ) : ℝ := ∫ t in (0:ℝ)..1, (1 - t) ^ b * t ^ e
lemma cw_cont (hb : 0 ≤ b) : Continuous fun t : ℝ => (1 - t) ^ b := (Real.continuous_rpow_const hb).comp (by fun_prop)
lemma mom_pos (hb : 0 ≤ b) (e) : 0 < mom b e :=
  intervalIntegral.intervalIntegral_pos_of_pos_on (((cw_cont hb).mul (continuous_pow e)).intervalIntegrable _ _)
    (fun t ⟨p, q⟩ => by have := sub_pos.2 q; positivity) one_pos
lemma mom_succ (hb : 0 ≤ b) (e : ℕ) : (e + b + 2) * mom b (e + 1) = (e + 1) * mom b e := by
  have c (e : ℕ) (r : ℝ) : Continuous fun t : ℝ => r * ((1 - t) ^ b * t ^ e) := continuous_const.mul ((cw_cont hb).mul (continuous_pow e))
  simp only [mom, ← intervalIntegral.integral_const_mul]
  --> ⊢ ∫ (x : ℝ) in 0..1, (↑e + b + 2) * ((1 - x) ^ b * x ^ (e + 1)) = ∫ (x : ℝ) in 0..1, (↑e + 1) * ((1 - x) ^ b * x ^ e)
  rw [eq_comm, ← sub_eq_zero, ← intervalIntegral.integral_sub ((c _ _).intervalIntegrable _ _) ((c _ _).intervalIntegrable _ _)]
  --> ⊢ ∫ (x : ℝ) in 0..1, (↑e + 1) * ((1 - x) ^ b * x ^ e) - (↑e + b + 2) * ((1 - x) ^ b * x ^ (e + 1)) = 0
  refine ftc0 (f := fun t => (1 - t) ^ (b + 1) * t ^ (e + 1)) ((cw_cont (by linarith)).mul (continuous_pow _)) ((c _ _).sub (c _ _)) (fun t ht => ?_)
    (by simp [show b + 1 ≠ 0 by linarith])
  --> t : ℝ;  ht : t ∈ Ioo 0 1
  --> ⊢ HasDerivAt (fun t => (1 - t) ^ (b + 1) * t ^ (e + 1)) ((↑e + 1) * ((1 - t) ^ b * t ^ e) - (↑e + b + 2) * ((1 - t) ^ b * t ^ (e + 1))) t
  have p := (sub_pos.2 ht.2).ne'
  --> p : 1 - t ≠ 0
  refine ((((hasDerivAt_id' t).const_sub 1).rpow_const (p := b + 1) (.inl p)).mul (hasDerivAt_pow (e + 1) t)).congr_deriv ?_
  --> ⊢ -1 * (b + 1) * (1 - t) ^ (b + 1 - 1) * t ^ (e + 1) + (1 - t) ^ (b + 1) * (↑(e + 1) * t ^ (e + 1 - 1)) = (↑e + 1) * ((1 - t) ^ b * t ^ e) - …
  simp [Real.rpow_add_one p]; /-> ⊢ (-1 + -b) * (1 - t) ^ b * t ^ (e + 1) + (1 - t) ^ b * (1 - t) * ((↑e + 1) * t ^ e) = … -/ ring

theorem orth_y (hb : 0 ≤ b) (n m e : ℕ) :
    ∫ t in (0:ℝ)..1, (1 - t) ^ b * t ^ e * (F0 b e n t * F0 b e m t) = if n = m then jn b e n * mom b e else 0 := by
  have := jac_orth (b := b) (by linarith) le_rfl (cw_cont hb) continuous_id' (fun e => by rw [zero_add]; exact mom_succ hb e) n m e
  --> this : ∫ (t : ℝ) in 0..1, (1 - t) ^ b * t ^ e * (F0 b (0 + ↑e) n t * F0 b (0 + ↑e) m t) = if n = m then jn b (0 + ↑e) n * ∫ (t : ℝ) in 0..1, (1 - t) ^ b * t ^ e else 0
  rwa [zero_add] at this

def tau (t : ℝ) : ℝ := 4 * t * (1 - t)
@[fun_prop] lemma tau_cont : Continuous tau := by unfold tau; /-> ⊢ Continuous fun t => 4 * t * (1 - t) -/ fun_prop
theorem orth_t : ∃ c > 0, ∀ n m : ℕ,
    ∫ t in (0:ℝ)..1, √(tau t) * (F0 (-1 / 2) (1 / 2) n (tau t) * F0 (-1 / 2) (1 / 2) m (tau t)) = if n = m then c else 0 := by
  refine ⟨∫ t in (0:ℝ)..1, √(tau t), intervalIntegral.intervalIntegral_pos_of_pos_on (Continuous.intervalIntegrable (by fun_prop) _ _)
    (fun t ⟨p, q⟩ => by have := sub_pos.2 q; unfold tau; positivity) one_pos, fun n m => ?_⟩
  --> n m : ℕ  ⊢ … = if n = m then ∫ (t : ℝ) in 0..1, √(tau t) else 0
  have j : jn (-1 / 2) (1 / 2) n = 1 := by
    have : ∏ j ∈ Finset.range n, ((j + 1) * (j + 1 / 2 + 1) / ((j + -1 / 2 + 1) * (j + 1 / 2 + -1 / 2 + 1)) : ℝ) = 2 * n + 1 := by
      induction n with
      --> ⊢ ∏ j ∈ Finset.range 0, … = 2 * ↑0 + 1
      | zero => simp
      | succ n ih =>
        --> ih : ∏ j ∈ Finset.range n, (↑j + 1) * (↑j + 1 / 2 + 1) / ((↑j + -1 / 2 + 1) * (↑j + 1 / 2 + -1 / 2 + 1)) = 2 * ↑n + 1
        --> ⊢ ∏ j ∈ Finset.range (n + 1), … = 2 * ↑(n + 1) + 1
        rw [Finset.prod_range_succ, ih, ← mul_div_assoc, div_eq_iff (by nlinarith [n.cast_nonneg (α := ℝ)])]; push_cast; /-> ⊢ (2 * ↑n + 1) * ((↑n + 1) * (↑n + 1 / 2 + 1)) = (2 * (↑n + 1) + 1) * ((↑n + -1 / 2 + 1) * (↑n + 1 / 2 + -1 / 2 + 1)) -/ ring
    rw [jn, this, div_mul_eq_mul_div, div_eq_iff (by linarith [n.cast_nonneg (α := ℝ)])]; /-> ⊢ (1 / 2 + -1 / 2 + 1) * (2 * ↑n + 1) = 1 * (2 * ↑n + 1 / 2 + -1 / 2 + 1) -/ ring
  have := jac_orth (a := 1 / 2) (b := -1 / 2) (w := fun t => √(tau t)) (by norm_num) (by norm_num) (by fun_prop) tau_cont (fun e => ?_) n m 0
  --> this : ∫ (t : ℝ) in 0..1, √(tau t) * tau t ^ 0 * (F0 (-1 / 2) (1 / 2 + ↑0) n (tau t) * F0 (-1 / 2) (1 / 2 + ↑0) m (tau t)) = if n = m then jn (-1 / 2) (1 / 2 + ↑0) n * ∫ (t : ℝ) in 0..1, √(tau t) * tau t ^ 0 else 0
  · simpa only [pow_zero, mul_one, Nat.cast_zero, add_zero, j, one_mul] using this
  --> e : ℕ
  --> ⊢ (1 / 2 + ↑e + -1 / 2 + 2) * ∫ (t : ℝ) in 0..1, √(tau t) * tau t ^ (e + 1) = (1 / 2 + ↑e + 1) * ∫ (t : ℝ) in 0..1, √(tau t) * tau t ^ e
  simp only [← intervalIntegral.integral_const_mul]
  --> ⊢ ∫ (x : ℝ) in 0..1, (1 / 2 + ↑e + -1 / 2 + 2) * (√(tau x) * tau x ^ (e + 1)) = ∫ (x : ℝ) in 0..1, (1 / 2 + ↑e + 1) * (√(tau x) * tau x ^ e)
  rw [eq_comm, ← sub_eq_zero, ← intervalIntegral.integral_sub (Continuous.intervalIntegrable (by fun_prop) _ _) (Continuous.intervalIntegrable (by fun_prop) _ _)]
  --> ⊢ ∫ (x : ℝ) in 0..1, … - (1 / 2 + ↑e + -1 / 2 + 2) * (√(tau x) * tau x ^ (e + 1)) = 0
  refine ftc0 (f := fun t => √(tau t) * tau t ^ (e + 1) * (4⁻¹ - 2⁻¹ * t)) (by fun_prop) (by fun_prop) (fun t ⟨p, q⟩ => ?_) (by simp [tau])
  --> t : ℝ;  x✝ : t ∈ Ioo 0 1;  p : 0 < t;  q : t < 1
  --> ⊢ HasDerivAt (fun t => √(tau t) * tau t ^ (e + 1) * (4⁻¹ - 2⁻¹ * t)) ((1 / 2 + ↑e + 1) * (√(tau t) * tau t ^ e) - (1 / 2 + ↑e + -1 / 2 + 2) * (√(tau t) * tau t ^ (e + 1))) t
  have tp : 0 < tau t := by have := sub_pos.2 q; unfold tau; /-> this : 0 < 1 - t  ⊢ 0 < 4 * t * (1 - t) -/ positivity
  have d : HasDerivAt tau _ t := ((hasDerivAt_id' t).const_mul 4).mul ((hasDerivAt_id' t).const_sub 1)
  --> d : HasDerivAt tau (4 * 1 * (1 - t) + 4 * t * -1) t
  refine (((d.sqrt tp.ne').fun_mul (d.fun_pow (e + 1))).fun_mul (((hasDerivAt_id' t).const_mul 2⁻¹).const_sub 4⁻¹)).congr_deriv ?_
  --> ⊢ ((4 * 1 * (1 - t) + 4 * t * -1) / (2 * √(tau t)) * tau t ^ (e + 1) + √(tau t) * (↑(e + 1) * tau t ^ (e + 1 - 1) * (4 * 1 * (1 - t) + 4 * t * -1))) * (4⁻¹ - 2⁻¹ * t) + √(tau t) * tau t ^ (e + 1) * -(2⁻¹ * 1) = … - …
  have := Real.sqrt_pos.2 tp
  --> this : 0 < √(tau t)
  simp only [Nat.add_sub_cancel, pow_succ _ e]; field_simp
  --> ⊢ (1 - t + -t) * (tau t + 2 * √(tau t) ^ 2 * ↑(e + 1)) * (2 - 4 * t) + -(2 * √(tau t) ^ 2 * tau t) = 2 * √(tau t) ^ 2 * (1 + 2 * ↑e + 2 - tau t * (1 + 2 * ↑e + -1 + 2 ^ 2))
  rw [Real.sq_sqrt tp.le, tau]; push_cast; /-> ⊢ (1 - t + -t) * (4 * t * (1 - t) + 2 * (4 * t * (1 - t)) * (↑e + 1)) * (2 - 4 * t) + -(2 * (4 * t * (1 - t)) * (4 * t * (1 - t))) = 2 * (4 * t * (1 - t)) * (1 + 2 * ↑e + 2 - 4 * t * (1 - t) * (1 + 2 * ↑e + -1 + 2 ^ 2)) -/ ring

end W
end

/-! ## The Hamiltonian and the measure in the coordinates of the trial function -/
noncomputable section
open MeasureTheory Filter Topology Set MvPolynomial
namespace W
abbrev P2 := MvPolynomial (Fin 2) ℝ
variable {x : X3} {y τ Pm : ℝ}

def Yv (k n : ℕ) (y τ : ℝ) : ℝ := F0 (-1 / 2) (1 / 2) k τ * y ^ (2 * k) * F0 (1 / 2) (4 * k + 2 : ℕ) n y
def emb (i : Fin 2) (p : Polynomial ℝ) : P2 := Polynomial.aeval (X i) p
lemma emb_ev (v : Fin 2 → ℝ) (i p) : eval v (emb i p) = p.eval (v i) := by
  induction p using Polynomial.induction_on' <;> simp_all [emb]
lemma emb_d (i j p) : pderiv j (emb i p) = if i = j then emb i (Polynomial.derivative p) else 0 := by
  rw [emb, Derivation.map_aeval]; /-> ⊢ (Polynomial.aeval (X i)) (Polynomial.derivative p) • (pderiv j) (X i) = … -/ split_ifs with h <;> simp [h, emb]
def Yp (k n : ℕ) : P2 := emb 1 (jac (-1 / 2) k (1 / 2)) * X 0 ^ (2 * k) * emb 0 (jac (1 / 2) n (4 * k + 2 : ℕ))
def EV (y τ : ℝ) : P2 →ₐ[ℝ] ℝ := aeval ![y, τ]
lemma EV_eq (q : P2) : EV y τ q = eval ![y, τ] q := rfl
lemma EV_Y (k n) : EV y τ (Yp k n) = Yv k n y τ := by simp [EV_eq, Yp, Yv, emb_ev, F0]
/-- Minus the Laplacian on the triangle of shapes. -/
def LS (y τ : ℝ) : P2 →ₗ[ℝ] ℝ where
  toFun q := -(y * (1 - y) * EV y τ (pderiv 0 (pderiv 0 q)) + (3 - 9 / 2 * y) * EV y τ (pderiv 0 q)
    + 4 / y * (τ * (1 - τ) * EV y τ (pderiv 1 (pderiv 1 q)) + (3 / 2 - 2 * τ) * EV y τ (pderiv 1 q)))
  map_add' p q := by simp only [map_add]; ring
  map_smul' c q := by simp only [Derivation.map_smul, map_smul, smul_eq_mul, RingHom.id_apply]; ring
lemma LS_Y (hy : y ≠ 0) (k n : ℕ) : LS y τ (Yp k n) = (n + 2 * k) * (2 * (n + 2 * k) + 7) / 2 * Yv k n y τ := by
  have a := jacODE (b := -1 / 2) (a := 1 / 2) (by norm_num) (by norm_num) k τ
  --> a : τ * (1 - τ) * F2 (-1 / 2) (1 / 2) k τ + (1 / 2 + 1 - (1 / 2 + -1 / 2 + 2) * τ) * F1 (-1 / 2) (1 / 2) k τ + ↑k * (↑k + 1 / 2 + -1 / 2 + 1) * F0 (-1 / 2) (1 / 2) k τ = 0
  have b := jacODE (b := 1 / 2) (a := (4 * k + 2 : ℕ)) (by norm_num) (by positivity) n y
  --> b : y * (1 - y) * F2 (1 / 2) (↑(4 * k + 2)) n y + (↑(4 * k + 2) + 1 - (↑(4 * k + 2) + 1 / 2 + 2) * y) * F1 (1 / 2) (↑(4 * k + 2)) n y + ↑n * (↑n + ↑(4 * k + 2) + 1 / 2 + 1) * F0 (1 / 2) (↑(4 * k + 2)) n y = 0
  have p (m : ℕ) : eval ![y, τ] (pderiv 0 (X 0 ^ m : P2)) = m * y ^ m / y ∧ eval ![y, τ] (pderiv 0 (pderiv 0 (X 0 ^ m : P2))) = m * (m - 1) * y ^ m / y ^ 2 := by
    induction m with
    --> ⊢ (eval ![y, τ]) ((pderiv 0) (X 0 ^ 0)) = ↑0 * y ^ 0 / y ∧ (eval ![y, τ]) ((pderiv 0) ((pderiv 0) (X 0 ^ 0))) = ↑0 * (↑0 - 1) * y ^ 0 / y ^ 2
    | zero => simp
    | succ m ih =>
      --> ih : (eval ![y, τ]) ((pderiv 0) (X 0 ^ m)) = ↑m * y ^ m / y ∧ (eval ![y, τ]) ((pderiv 0) ((pderiv 0) (X 0 ^ m))) = ↑m * (↑m - 1) * y ^ m / y ^ 2
      --> ⊢ (eval ![y, τ]) ((pderiv 0) (X 0 ^ (m + 1))) = ↑(m + 1) * y ^ (m + 1) / y ∧ (eval ![y, τ]) ((pderiv 0) ((pderiv 0) (X 0 ^ (m + 1)))) = ↑(m + 1) * (↑(m + 1) - 1) * y ^ (m + 1) / y ^ 2
      rw [pow_succ (X 0)]; simp only [pderiv_mul, map_add, map_mul, ih.1, ih.2]; simp; /-> ⊢ ↑m * y ^ m / y * y + y ^ m = (↑m + 1) * y ^ (m + 1) / y ∧ ↑m * (↑m - 1) * y ^ m / y ^ 2 * y + ↑m * y ^ m / y + ↑m * y ^ m / y = (↑m + 1) * ↑m * y ^ (m + 1) / y ^ 2 -/ constructor <;> field_simp <;> ring
  have z : pderiv 1 (X 0 ^ (2 * k) : P2) = 0 := by simp
  simp only [F0, F1, F2] at a b
  --> a : τ * (1 - τ) * Polynomial.eval τ (Polynomial.derivative (Polynomial.derivative (jac (-1 / 2) k (1 / 2)))) + … * Polynomial.eval τ (Polynomial.derivative (jac (-1 / 2) k (1 / 2))) + ↑k * (↑k + 1 / 2 + -1 / 2 + 1) * Polynomial.eval τ (jac (-1 / 2) k (1 / 2)) = 0
  --> b : y * (1 - y) * Polynomial.eval y (Polynomial.derivative (Polynomial.derivative (jac (1 / 2) n ↑(4 * k + 2)))) + … * Polynomial.eval y (Polynomial.derivative (jac (1 / 2) n ↑(4 * k + 2))) + … * Polynomial.eval y (jac (1 / 2) n ↑(4 * k + 2)) = 0
  simp only [LS, LinearMap.coe_mk, AddHom.coe_mk, EV_eq, Yp, Yv, F0, pderiv_mul, map_add, emb_d, z, if_true, one_ne_zero, zero_ne_one, if_false, map_zero, zero_mul, mul_zero,
    add_zero, zero_add, map_mul, emb_ev, (p _).1, (p _).2, map_pow, eval_X, Matrix.cons_val_zero, Matrix.cons_val_one]
  push_cast at b ⊢
  --> b : y * (1 - y) * Polynomial.eval y (Polynomial.derivative (Polynomial.derivative (jac (1 / 2) n (4 * ↑k + 2)))) + (4 * ↑k + 2 + 1 - (4 * ↑k + 2 + 1 / 2 + 2) * y) * Polynomial.eval y (Polynomial.derivative (jac (1 / 2) n (4 * ↑k + 2))) + ↑n * (↑n + (4 * ↑k + 2) + 1 / 2 + 1) * Polynomial.eval y (jac (1 / 2) n (4 * ↑k + 2)) = 0
  --> ⊢ (long)
  linear_combination (norm := (field_simp; ring)) (-4 / y * y ^ (2 * k) * (jac (1 / 2) n (4 * k + 2)).eval y) * a - y ^ (2 * k) * (jac (-1 / 2) k (1 / 2)).eval τ * b

/-- `mp 0` is `e2`, and `mp 1` is `J`. -/
def mp (e : ℕ) : P2 := X 0 - X 0 ^ 2 + C (1 / 4) * X 0 ^ (e + 2) * X 1
lemma EV_mp (e) : EV y τ (mp e) = y - y ^ 2 + 1 / 4 * y ^ (e + 2) * τ := by simp [EV_eq, mp]
/-- The six operators on the shape that make up the Hamiltonian. -/
def TT (E y τ : ℝ) : ℕ → P2 →ₗ[ℝ] ℝ
  | 0 => (1 + EV y τ (mp 0)) • (EV y τ).toLinearMap
  | 1 => (1 - EV y τ (mp 0)) • LS y τ + (3 : ℝ) • (EV y τ).toLinearMap
  | 2 => (-EV y τ (mp 0)) • (EV y τ).toLinearMap
  | 3 => LS y τ ∘ₗ LinearMap.mulLeft ℝ (mp 0) - EV y τ (mp 0) • LS y τ
  | 4 => (EV y τ (mp 1) * (1 - EV y τ (mp 0))) • (EV y τ).toLinearMap
  | _ => (-E * EV y τ (mp 1)) • (EV y τ).toLinearMap
/-- The six radial operators, on a function with value `f`, and scaled derivatives `f1` and `f2`. -/
def RR (P f f1 f2 : ℝ) : ℕ → ℝ
  | 0 => P * f
  | 1 => hbar ^ 2 * f
  | 2 => hbar ^ 2 * (f2 + 7 * f1 + 11 * f)
  | 3 => hbar ^ 2 / 2 * (f1 + 2 * f)
  | 4 => P ^ 4 / 3 * f
  | _ => P ^ 2 * f

def Hh (x : X3) : ℝ := 2⁻¹ * (rr x 0 + rr x 1 + rr x 2)
def yy (x : X3) : ℝ := rr x 0 * (Hh x)⁻¹
def tt (x : X3) : ℝ := 1 - ((rr x 1 - rr x 2) * (rr x 0)⁻¹) ^ 2
def iw (x : X3) : ℝ := Hh x / (rr x 0 * rr x 1 * rr x 2)
def gs (x : X3) : ℝ := Real.exp (-(6 * hbar)⁻¹ * cm x)
lemma hbar_pos : 0 < hbar := by unfold hbar; /-> ⊢ 0 < 5e-3 -/ norm_num
lemma Hh_pos (hx : x ∈ Om 3) : 0 < Hh x := by have := rr_pos hx; unfold Hh; /-> this : ∀ (l : Fin 3), 0 < rr x l  ⊢ 0 < 2⁻¹ * (rr x 0 + rr x 1 + rr x 2) -/ linarith [this 0, this 1, this 2]
lemma Hh_nonneg (x) : 0 ≤ Hh x := by have := rr_nonneg x; unfold Hh; /-> this : ∀ (l : Fin 3), 0 ≤ rr x l  ⊢ 0 ≤ 2⁻¹ * (rr x 0 + rr x 1 + rr x 2) -/ linarith [this 0, this 1, this 2]
@[fun_prop] lemma Hh_cont : Continuous Hh := by unfold Hh; /-> ⊢ Continuous fun x => 2⁻¹ * (rr x 0 + rr x 1 + rr x 2) -/ fun_prop
lemma coords_swap (x : X3) : Hh (x ∘ Equiv.swap 0 1) = Hh x ∧ yy (x ∘ Equiv.swap 0 1) = yy x ∧ tt (x ∘ Equiv.swap 0 1) = tt x ∧
    iw (x ∘ Equiv.swap 0 1) = iw x ∧ gs (x ∘ Equiv.swap 0 1) = gs x := by
  simp only [Hh, yy, tt, iw, gs, rr_swap, cm_swap, Matrix.cons_val, and_true]
  --> ⊢ 2⁻¹ * (rr x 0 + rr x 2 + rr x 1) = 2⁻¹ * (rr x 0 + rr x 1 + rr x 2) ∧ rr x 0 * (2⁻¹ * (rr x 0 + rr x 2 + rr x 1))⁻¹ = rr x 0 * (2⁻¹ * (rr x 0 + rr x 1 + rr x 2))⁻¹ ∧ 1 - ((rr x 2 - rr x 1) * (rr x 0)⁻¹) ^ 2 = 1 - ((rr x 1 - rr x 2) * (rr x 0)⁻¹) ^ 2 ∧ 2⁻¹ * (rr x 0 + rr x 2 + rr x 1) / (rr x 0 * rr x 2 * rr x 1) = 2⁻¹ * (rr x 0 + rr x 1 + rr x 2) / (rr x 0 * rr x 1 * rr x 2)
  refine ⟨?_, ?_, ?_, ?_⟩ <;> ring

def drift (x : X3) (u : R3) : ℝ := 4 * (u 0 / rr x 0 + u 1 / rr x 1 + u 2 / rr x 2)
lemma coord_jets (hx : x ∈ Om 3) (e : ℝ) (he : e = yy x - yy x ^ 2 + 1 / 4 * yy x ^ 2 * tt x) : ∃ a b c : R3,
    Jet Hh x (nv x a) (iw x * (3 * Hh x * (1 + e)) - drift x a) ∧
    Jet yy x (nv x b) (iw x * ((tt x * yy x ^ 3 + 2 * tt x * yy x ^ 2) / 4 - yy x ^ 3 + 3 * yy x ^ 2 - 11 * yy x + 6) - drift x b) ∧
    Jet tt x (nv x c) (iw x * (12 * (yy x ^ 2 - yy x + 1) - tt x * (15 * yy x ^ 2 - 16 * yy x + 16)) / yy x - drift x c) ∧
    nv x a ⬝ᵥ nv x a = iw x * (2 * Hh x ^ 2 * e) ∧ nv x b ⬝ᵥ nv x b = iw x * (2 * yy x * (1 - yy x) * (1 - e)) ∧
    nv x c ⬝ᵥ nv x c = iw x * (8 * tt x * (1 - tt x) * (1 - e) / yy x) ∧
    nv x a ⬝ᵥ nv x b = iw x * (Hh x * yy x * (1 - yy x) * (tt x * yy x - 4 * yy x + 2) / 2) ∧
    nv x a ⬝ᵥ nv x c = iw x * (Hh x * tt x * (1 - tt x) * yy x) ∧ nv x b ⬝ᵥ nv x c = 0 := by
  have r := jet_rr hx
  --> r : ∀ (l : Fin 3), Jet (fun y => rr y l) x (nv x (Pi.single l 1)) (2 / rr x l)
  have p0 := rr_pos hx 0; have := rr_pos hx 1; have := rr_pos hx 2
  --> p0 : 0 < rr x 0;  this✝ : 0 < rr x 1;  this : 0 < rr x 2
  have a : Jet Hh x _ _ := (((r 0).add (r 1)).add (r 2)).smul 2⁻¹
  --> a : Jet Hh x (2⁻¹ • (nv x (Pi.single 0 1) + nv x (Pi.single 1 1) + nv x (Pi.single 2 1))) (2⁻¹ * (2 / rr x 0 + 2 / rr x 1 + 2 / rr x 2))
  have b : Jet yy x _ _ := (r 0).mul (a.inv (Hh_pos hx).ne')
  have c := ((Jet.const x 1).add ((((r 1).sub (r 2)).mul ((r 0).inv p0.ne')).sq.smul (-1))).conv (g := tt) (fun _ => by unfold tt; ring) (zero_add _) rfl
  simp only [nv_smul, nv_add, nv_sub] at a b c
  --> a : Jet Hh x (nv x (2⁻¹ • (Pi.single 0 1 + Pi.single 1 1 + Pi.single 2 1))) …
  refine ⟨_, _, _, a.conv (fun _ => rfl) rfl ?_, b.conv (fun _ => rfl) rfl ?_, c.conv (fun _ => rfl) rfl ?_, ?_, ?_, ?_, ?_, ?_, ?_⟩
  --> ⊢ 2⁻¹ * (2 / rr x 0 + 2 / rr x 1 + 2 / rr x 2) = iw x * (3 * Hh x * (1 + e)) - drift x (2⁻¹ • (Pi.single 0 1 + Pi.single 1 1 + Pi.single 2 1))
  all_goals
    clear a b c
    simp only [he, nv_nv hx, met, drift, iw, tt, yy, Hh, Pi.smul_apply, Pi.add_apply, Pi.sub_apply, smul_eq_mul, Pi.single_apply, Fin.reduceEq, if_true, if_false,
      mul_zero, add_zero, zero_add, sub_zero, mul_one]
    field_simp; ring

theorem ham_prod (hx : x ∈ Om 3) (Pm E : ℝ) {f f' f'' : ℝ → ℝ} (c : ContDiff ℝ 2 f) (d1 : ∀ t, HasDerivAt f (f' t) t) (d2 : ∀ t, HasDerivAt f' (f'' t) t) (q : P2) :
    let φ := fun x => area x * (gs x * (f (Pm⁻¹ * Hh x) * EV (yy x) (tt x) q)); let t := Pm⁻¹ * Hh x
    ContDiffAt ℝ 2 φ x ∧ Ham (E + hbar) φ x = area x * gs x * iw x *
      ∑ s ∈ Finset.range 6, RR (Hh x) (f t) (t * f' t) (t ^ 2 * f'' t) s * TT E (yy x) (tt x) s q := by
  intro φ t
  --> φ : X3 → ℝ;  t : ℝ
  --> ⊢ ContDiffAt ℝ 2 φ x ∧ Ham (E + hbar) φ x = area x * gs x * iw x * ∑ s ∈ Finset.range 6, RR (Hh x) (f t) (t * f' t) (t ^ 2 * f'' t) s * (TT E (yy x) (tt x) s) q
  obtain ⟨a, b, c', ja, jb, jc, aa, bb, cc, ab, ac, bc⟩ := coord_jets hx _ rfl
  --> a b c' : R3
  --> ja : Jet Hh x (nv x a) (iw x * (3 * Hh x * (1 + (yy x - yy x ^ 2 + 1 / 4 * yy x ^ 2 * tt x))) - drift x a)
  --> jb : Jet yy x (nv x b) (iw x * ((tt x * yy x ^ 3 + 2 * tt x * yy x ^ 2) / 4 - yy x ^ 3 + 3 * yy x ^ 2 - 11 * yy x + 6) - drift x b)
  --> jc : Jet tt x (nv x c') (iw x * (12 * (yy x ^ 2 - yy x + 1) - tt x * (15 * yy x ^ 2 - 16 * yy x + 16)) / yy x - drift x c')
  --> aa : nv x a ⬝ᵥ nv x a = iw x * (2 * Hh x ^ 2 * (yy x - yy x ^ 2 + 1 / 4 * yy x ^ 2 * tt x))
  --> bb : nv x b ⬝ᵥ nv x b = iw x * (2 * yy x * (1 - yy x) * (1 - (yy x - yy x ^ 2 + 1 / 4 * yy x ^ 2 * tt x)))
  --> cc : nv x c' ⬝ᵥ nv x c' = iw x * (8 * tt x * (1 - tt x) * (1 - (yy x - yy x ^ 2 + 1 / 4 * yy x ^ 2 * tt x)) / yy x)
  --> ab : nv x a ⬝ᵥ nv x b = iw x * (Hh x * yy x * (1 - yy x) * (tt x * yy x - 4 * yy x + 2) / 2)
  --> ac : nv x a ⬝ᵥ nv x c' = iw x * (Hh x * tt x * (1 - tt x) * yy x);  bc : nv x b ⬝ᵥ nv x c' = 0
  have jq := Jet.poly (x := x) (f := fun x => ![yy x, tt x]) (v := ![nv x b, nv x c']) (L := ![_, _]) (Fin.forall_fin_two.2 ⟨jb, jc⟩) q
  have j := ((ja.smul Pm⁻¹).comp c.contDiffAt (.of_forall d1) (d2 _)).mul jq
  simp only [Fin.sum_univ_two, Matrix.cons_val_zero, Matrix.cons_val_one, dotProduct_add, smul_dotProduct, dotProduct_smul, smul_eq_mul,
    aa, bb, cc, ab, ac, bc, (dotProduct_comm _ _).trans bc] at j
  simp only [nv_smul, nv_add] at j
  obtain ⟨v, J⟩ := (jet_full hx j (6 * hbar)⁻¹).2
  --> v : Dir 3 → ℝ
  change Jet φ _ _ _ at J
  refine ⟨J.c2, ?_⟩
  --> ⊢ Ham (E + hbar) φ x = area x * gs x * iw x * ∑ s ∈ Finset.range 6, RR (Hh x) (f t) (t * f' t) (t ^ 2 * f'' t) s * (TT E (yy x) (tt x) s) q
  have V : potential x - (E + hbar) = cm x / 6 - hbar + iw x * (Hh x * (1 + EV (yy x) (tt x) (mp 0)) +
      EV (yy x) (tt x) (mp 1) * (Hh x ^ 4 * (1 - EV (yy x) (tt x) (mp 0)) / 3 - E * Hh x ^ 2)) := by
    have := rr_pos hx 0; have := rr_pos hx 1; have := rr_pos hx 2
    --> this✝¹ : 0 < rr x 0;  this✝ : 0 < rr x 1;  this : 0 < rr x 2
    simp only [pot_rr, pair, EV_mp, iw, tt, yy, Hh, Nat.reduceAdd]; field_simp; ring
  have y0 : 0 < yy x := mul_pos (rr_pos hx 0) (inv_pos.2 (Hh_pos hx))
  have := hbar_pos
  --> this : 0 < hbar
  rw [Ham, J.lap, V]; clear J j jq ja jb jc aa bb cc ab ac bc V
  simp only [φ, t, gs, Finset.sum_range_succ, Finset.sum_range_zero, RR, TT, LinearMap.smul_apply, LinearMap.add_apply, LinearMap.sub_apply, LinearMap.comp_apply,
    LinearMap.mulLeft_apply, AlgHom.toLinearMap_apply, EV_mp, LS, LinearMap.coe_mk, AddHom.coe_mk, drift, Pi.add_apply, Pi.smul_apply, smul_eq_mul]
  simp only [div_eq_mul_inv _ (rr x _)]
  generalize (rr x 0)⁻¹ = i0; generalize (rr x 1)⁻¹ = i1; generalize (rr x 2)⁻¹ = i2
  --> i0 i1 i2 : ℝ  ⊢ (long)
  generalize Real.exp _ = g; generalize f _ = f0; generalize f' _ = f1; generalize f'' _ = f2; generalize Pm⁻¹ = ip
  --> g f0 f1 f2 ip : ℝ  ⊢ (long)
  simp [EV_eq, mp, pow_two (X 0 : P2)]
  field_simp; ring

lemma ham_sum {ι} (s : Finset ι) {f : ι → X3 → ℝ} (E) (h : ∀ i, ContDiffAt ℝ 2 (f i) x) :
    Ham E (fun x => ∑ i ∈ s, f i x) x = ∑ i ∈ s, Ham E (f i) x := by
  simp only [Ham, (Jet.sum s fun i => Jet.self (h i)).lap, Finset.mul_sum, Finset.sum_add_distrib]

def Cube : Set R3 := univ.pi fun _ => Ioo 0 1
def cub (Pm : ℝ) (z : R3) : R3 := ![Pm * z 0 * z 1, Pm * z 0 * (1 - z 1 * z 2), Pm * z 0 * (1 - z 1 * (1 - z 2))]
lemma mem_cube {z : R3} : z ∈ Cube ↔ (0 < z 0 ∧ 0 < 1 - z 0) ∧ (0 < z 1 ∧ 0 < 1 - z 1) ∧ 0 < z 2 ∧ 0 < 1 - z 2 := by simp [Cube, Fin.forall_fin_succ]
lemma Cube_meas : MeasurableSet Cube := .univ_pi fun _ => measurableSet_Ioo
lemma cub_mem (P0 : 0 < Pm) {z} (h : z ∈ Cube) : cub Pm z ∈ {r : R3 | r 0 + r 1 + r 2 < 2 * Pm} ∩ Tri := by
  obtain ⟨⟨a0, a1⟩, ⟨b0, b1⟩, c0, c1⟩ := mem_cube.1 h
  --> a0 : 0 < z 0;  a1 : 0 < 1 - z 0;  b0 : 0 < z 1;  b1 : 0 < 1 - z 1;  c0 : 0 < z 2;  c1 : 0 < 1 - z 2
  have p := mul_pos P0 a0
  --> p : 0 < Pm * z 0
  simp only [cub, Tri, mem_inter_iff, mem_setOf_eq, Matrix.cons_val]
  --> ⊢ Pm * z 0 * z 1 + Pm * z 0 * (1 - z 1 * z 2) + Pm * z 0 * (1 - z 1 * (1 - z 2)) < 2 * Pm ∧ Pm * z 0 * z 1 < Pm * z 0 * (1 - z 1 * z 2) + Pm * z 0 * (1 - z 1 * (1 - z 2)) ∧ Pm * z 0 * (1 - z 1 * z 2) < Pm * z 0 * z 1 + Pm * z 0 * (1 - z 1 * (1 - z 2)) ∧ Pm * z 0 * (1 - z 1 * (1 - z 2)) < Pm * z 0 * z 1 + Pm * z 0 * (1 - z 1 * z 2)
  refine ⟨?_, ?_, ?_, ?_⟩ <;> linarith [mul_pos P0 a1, mul_pos p b1, mul_pos (mul_pos p b0) c0, mul_pos (mul_pos p b0) c1]
lemma cv_cube (P0 : 0 < Pm) (g : R3 → ENNReal) :
    ∫⁻ r in {r : R3 | r 0 + r 1 + r 2 < 2 * Pm} ∩ Tri, g r = ∫⁻ z in Cube, .ofReal (2 * Pm ^ 3 * z 0 ^ 2 * z 1) * g (cub Pm z) := by
  let inv (r : R3) : R3 := ![(r 0 + r 1 + r 2) / (2 * Pm), 2 * r 0 / (r 0 + r 1 + r 2), (r 0 + r 2 - r 1) / (2 * r 0)]
  refine cv3 _ Cube_meas (InvOn.bijOn (f' := inv) ⟨fun z h => ?_, fun r h => ?_⟩ (fun z => cub_mem P0) fun r h => ?_) (fun z h => ?_) g
  --> z : R3;  h : z ∈ Cube  ⊢ inv (cub Pm z) = z
  · obtain ⟨⟨a0, a1⟩, ⟨b0, b1⟩, c0, c1⟩ := mem_cube.1 h
    --> a0 : 0 < z 0;  a1 : 0 < 1 - z 0;  b0 : 0 < z 1;  b1 : 0 < 1 - z 1;  c0 : 0 < z 2;  c1 : 0 < 1 - z 2
    have : cub Pm z 0 + cub Pm z 1 + cub Pm z 2 = 2 * Pm * z 0 := by simp [cub]; /-> ⊢ Pm * z 0 * z 1 + Pm * z 0 * (1 - z 1 * z 2) + Pm * z 0 * (1 - z 1 * (1 - z 2)) = 2 * Pm * z 0 -/ ring
    simp only [inv, this]; ext l; fin_cases l <;> simp [cub] <;> field_simp; /-> ⊢ z 1 + (1 - z 1 * (1 - z 2)) - (1 - z 1 * z 2) = z 1 * z 2 * 2 -/ ring
  --> r : R3;  h : r ∈ {r | r 0 + r 1 + r 2 < 2 * Pm} ∩ Tri  ⊢ cub Pm (inv r) = r
  · obtain ⟨a, b, c, -⟩ := Tri_pos h.2
    --> a : 0 < r 0;  b : 0 < r 1;  c : 0 < r 2
    ext l; /-> l : Fin 3  ⊢ cub Pm (inv r) l = r l -/ fin_cases l <;> simp [cub, inv] <;> field_simp <;> ring
  --> r : R3;  h : r ∈ {r | r 0 + r 1 + r 2 < 2 * Pm} ∩ Tri  ⊢ inv r ∈ Cube
  · obtain ⟨a, b, c, -⟩ := Tri_pos h.2; obtain ⟨p, q, s⟩ := h.2; have : _ < 2 * Pm := h.1
    --> a : 0 < r 0;  b : 0 < r 1;  c : 0 < r 2;  p : r 0 < r 1 + r 2;  q : r 1 < r 0 + r 2
    --> s : r 2 < r 0 + r 1;  this : r 0 + r 1 + r 2 < 2 * Pm
    simp only [mem_cube, inv, Matrix.cons_val, sub_pos]
    --> ⊢ (0 < (r 0 + r 1 + r 2) / (2 * Pm) ∧ (r 0 + r 1 + r 2) / (2 * Pm) < 1) ∧ (0 < 2 * r 0 / (r 0 + r 1 + r 2) ∧ 2 * r 0 / (r 0 + r 1 + r 2) < 1) ∧ 0 < (r 0 + r 2 - r 1) / (2 * r 0) ∧ (r 0 + r 2 - r 1) / (2 * r 0) < 1
    refine ⟨⟨?_, ?_⟩, ⟨?_, ?_⟩, ?_, ?_⟩ <;> first | exact div_pos (by linarith) (by positivity) | exact (div_lt_one (by positivity)).2 (by linarith)
  --> z : R3;  h : z ∈ Cube
  --> ⊢ DifferentiableAt ℝ (cub Pm) z ∧ ∃ D, (∀ (v : R3) (i : Fin 3), HasDerivAt (fun t => cub Pm (z + t • v) i) (D v i) 0) ∧ 2 * Pm ^ 3 * z 0 ^ 2 * z 1 = |(Matrix.of fun i j => D (Pi.single j 1) i).det|
  obtain ⟨⟨a0, a1⟩, ⟨b0, b1⟩, c0, c1⟩ := mem_cube.1 h
  --> a0 : 0 < z 0;  a1 : 0 < 1 - z 0;  b0 : 0 < z 1;  b1 : 0 < 1 - z 1;  c0 : 0 < z 2;  c1 : 0 < 1 - z 2
  refine ⟨differentiableAt_pi.2 fun i => by fin_cases i <;> simp [cub] <;> fun_prop, fun v => ![Pm * (v 0 * z 1 + z 0 * v 1),
    Pm * (v 0 * (1 - z 1 * z 2) - z 0 * (v 1 * z 2 + z 1 * v 2)), Pm * (v 0 * (1 - z 1 * (1 - z 2)) - z 0 * (v 1 * (1 - z 2) - z 1 * v 2))], fun v i => ?_, ?_⟩
  --> v : R3;  i : Fin 3
  --> ⊢ HasDerivAt (fun t => cub Pm (z + t • v) i) ((fun v => ![Pm * (v 0 * z 1 + z 0 * v 1), Pm * (v 0 * (1 - z 1 * z 2) - z 0 * (v 1 * z 2 + z 1 * v 2)), Pm * (v 0 * (1 - z 1 * (1 - z 2)) - z 0 * (v 1 * (1 - z 2) - z 1 * v 2))]) v i) 0
  · have l := fun i => line_deriv z v i 0
    --> l : ∀ (i : Fin 3), HasDerivAt (fun t => (z + t • v) i) (v i) 0
    fin_cases i
    --> ⊢ HasDerivAt (fun t => cub Pm (z + t • v) ((fun i => i) ⟨0, ⋯⟩)) (… v ((fun i => i) ⟨0, ⋯⟩)) 0
    · exact (((l 0).const_mul Pm).fun_mul (l 1)).congr_deriv (by simp; /-> ⊢ Pm * v 0 * z 1 + Pm * z 0 * v 1 = Pm * (v 0 * z 1 + z 0 * v 1) -/ ring)
    --> ⊢ HasDerivAt (fun t => cub Pm (z + t • v) ((fun i => i) ⟨1, ⋯⟩)) (… v ((fun i => i) ⟨1, ⋯⟩)) 0
    · exact (((l 0).const_mul Pm).fun_mul (((l 1).fun_mul (l 2)).const_sub 1)).congr_deriv (by simp; /-> ⊢ Pm * v 0 * (1 - z 1 * z 2) + Pm * z 0 * (-(z 1 * v 2) + -(v 1 * z 2)) = … -/ ring)
    --> ⊢ HasDerivAt (fun t => cub Pm (z + t • v) ((fun i => i) ⟨2, ⋯⟩)) (… v ((fun i => i) ⟨2, ⋯⟩)) 0
    · exact (((l 0).const_mul Pm).fun_mul (((l 1).fun_mul ((l 2).const_sub 1)).const_sub 1)).congr_deriv (by simp; /-> ⊢ Pm * v 0 * (1 - z 1 * (1 - z 2)) + Pm * z 0 * (z 1 * v 2 + -(v 1 * (1 - z 2))) = … -/ ring)
  --> ⊢ 2 * Pm ^ 3 * z 0 ^ 2 * z 1 = |(Matrix.of fun i j => (fun v => ![Pm * (v 0 * z 1 + z 0 * v 1), Pm * (v 0 * (1 - z 1 * z 2) - z 0 * (v 1 * z 2 + z 1 * v 2)), Pm * (v 0 * (1 - z 1 * (1 - z 2)) - z 0 * (v 1 * (1 - z 2) - z 1 * v 2))]) (Pi.single j 1) i).det|
  rw [← abs_of_pos (show 0 < 2 * Pm ^ 3 * z 0 ^ 2 * z 1 by positivity), ← abs_neg]; congr 1
  --> ⊢ -(2 * Pm ^ 3 * z 0 ^ 2 * z 1) = …
  rw [Matrix.det_fin_three]; simp; /-> ⊢ -(2 * Pm ^ 3 * z 0 ^ 2 * z 1) = -(Pm * z 1 * (Pm * (z 0 * z 2)) * (Pm * (z 0 * z 1))) - Pm * z 1 * (Pm * (z 0 * z 1)) * (Pm * (z 0 * (1 - z 2))) - Pm * z 0 * (Pm * (1 - z 1 * z 2)) * (Pm * (z 0 * z 1)) + -(Pm * z 0 * (Pm * (z 0 * z 1)) * (Pm * (1 - z 1 * (1 - z 2)))) -/ ring

def Mx (Pm : ℝ) (x : X3) : ℝ := max (1 - Pm⁻¹ * Hh x) 0
def wt (Pm : ℝ) (b m : ℕ) (x : X3) : ℝ := gs x ^ 2 * (area x ^ 2 * iw x * (Pm⁻¹ * Hh x) ^ b * Mx Pm x ^ m)

lemma cv_trial (P0 : 0 < Pm) (b : ℕ) {m : ℕ} (m0 : m ≠ 0) : ∃ c : ℝ, 0 < c ∧ ∀ G : ℝ × ℝ × ℝ → ℝ, Continuous G →
    (Integrable fun x => wt Pm b m x * G (Pm⁻¹ * Hh x, yy x, tt x)) ∧ ∫ x, wt Pm b m x * G (Pm⁻¹ * Hh x, yy x, tt x) =
      c * ∫ z in Cube, (1 - z 0) ^ m * z 0 ^ (b + 5) * √(1 - z 1) * z 1 ^ 2 * √(tau (z 2)) * G (z 0, z 1, tau (z 2)) := by
  obtain ⟨c, c0, cv⟩ := cv_even
  --> c : NNReal;  c0 : 0 < c
  --> cv : ∀ (F : X3 → ENNReal), Measurable F → (∀ (x : X3), area x = 0 → F x = 0) → (∀ (x : Fin 3 → Space), F (x ∘ ⇑(Equiv.swap 0 1)) = F x) → ∫⁻ (x : X3), F x = ↑c * ∫⁻ (p : Par) in Dom, ENNReal.ofReal (Jac p.2) * F (Phi p)
  have := hbar_pos
  --> this : 0 < hbar
  obtain ⟨d, d0, hd⟩ : ∃ d : ℝ, 0 < d ∧ ∫⁻ q : ℂ × ℝ in univ ×ˢ Ioo (-Real.pi) Real.pi, .ofReal (Real.exp (-(3 * hbar)⁻¹ * ‖q.1‖ ^ 2)) = .ofReal d := by
    have g := GaussianFourier.integral_rexp_neg_mul_sq_norm (V := ℂ) (b := (3 * hbar)⁻¹) (by positivity)
    --> g : ∫ (v : ℂ), Real.exp (-(3 * hbar)⁻¹ * ‖v‖ ^ 2) = (Real.pi / (3 * hbar)⁻¹) ^ (↑(Module.finrank ℝ ℂ) / 2)
    have p : 0 < ∫ v : ℂ, Real.exp (-(3 * hbar)⁻¹ * ‖v‖ ^ 2) := by rw [g]; /-> ⊢ 0 < (Real.pi / (3 * hbar)⁻¹) ^ (↑(Module.finrank ℝ ℂ) / 2) -/ positivity
    rw [Measure.volume_eq_prod, setLIntegral_prod_symm _ (by fun_prop)]
    --> ⊢ ∃ d, 0 < d ∧ ∫⁻ (y : ℝ) in Ioo (-Real.pi) Real.pi, ∫⁻ (x : ℂ) in univ, ENNReal.ofReal (Real.exp (-(3 * hbar)⁻¹ * ‖(x, y).1‖ ^ 2)) = ENNReal.ofReal d
    simp only [Measure.restrict_univ, setLIntegral_const, Real.volume_Ioo, sub_neg_eq_add]
    --> ⊢ ∃ d, 0 < d ∧ (∫⁻ (x : ℂ), ENNReal.ofReal (Real.exp (-(3 * hbar)⁻¹ * ‖x‖ ^ 2))) * ENNReal.ofReal (Real.pi + Real.pi) = ENNReal.ofReal d
    rw [← ofReal_integral_eq_lintegral_ofReal (.of_integral_ne_zero p.ne') (.of_forall fun _ => (Real.exp_pos _).le), ← ENNReal.ofReal_mul p.le]
    --> ⊢ ∃ d, 0 < d ∧ ENNReal.ofReal ((∫ (v : ℂ), Real.exp (-(3 * hbar)⁻¹ * ‖v‖ ^ 2)) * (Real.pi + Real.pi)) = ENNReal.ofReal d
    exact ⟨_, by positivity, rfl⟩
  have c1 : 0 < c * (d * (2 * Pm ^ 6)).toNNReal := mul_pos c0 (Real.toNNReal_pos.2 (by positivity))
  refine ⟨_, NNReal.coe_pos.2 c1, fun G cG => ?_⟩
  --> G : ℝ × ℝ × ℝ → ℝ;  cG : Continuous G  ⊢ … ∧ … = ↑(c * (d * (2 * Pm ^ 6)).toNNReal) * …
  have mG := cG.measurable; have mr := rr_cont.measurable
  --> mG : Measurable G;  mr : Measurable rr
  have mF : Measurable fun x => wt Pm b m x * G (Pm⁻¹ * Hh x, yy x, tt x) := by unfold wt gs iw Mx yy tt; /-> ⊢ Measurable fun x => Real.exp (-(6 * hbar)⁻¹ * cm x) ^ 2 * (area x ^ 2 * (Hh x / (rr x 0 * rr x 1 * rr x 2)) * (Pm⁻¹ * Hh x) ^ b * max (1 - Pm⁻¹ * Hh x) 0 ^ m) * G (Pm⁻¹ * Hh x, rr x 0 * (Hh x)⁻¹, 1 - ((rr x 1 - rr x 2) * (rr x 0)⁻¹) ^ 2) -/ fun_prop
  have cR : Continuous fun z : R3 => (1 - z 0) ^ m * z 0 ^ (b + 5) * √(1 - z 1) * z 1 ^ 2 * √(tau (z 2)) * G (z 0, z 1, tau (z 2)) := by fun_prop
  refine (real_of_lint c1 mF cR.measurable fun s => ?_).imp_left fun h => h.2
    ((cR.continuousOn.integrableOn_compact (isCompact_univ_pi fun _ => isCompact_Icc)).mono_set (pi_mono fun _ _ => Ioo_subset_Icc_self))
  --> s : ℝ
  --> ⊢ ∫⁻ (x : X3), ENNReal.ofReal (s * (wt Pm b m x * G (Pm⁻¹ * Hh x, yy x, tt x))) ∂volume = ↑(c * (d * (2 * Pm ^ 6)).toNNReal) * ∫⁻ (x : R3) in Cube, ENNReal.ofReal (s * ((1 - x 0) ^ m * x 0 ^ (b + 5) * √(1 - x 1) * x 1 ^ 2 * √(tau (x 2)) * G (x 0, x 1, tau (x 2)))) ∂volume
  let F (x : X3) := s * (area x ^ 2 * iw x * (Pm⁻¹ * Hh x) ^ b * Mx Pm x ^ m * G (Pm⁻¹ * Hh x, yy x, tt x))
  have mf : Measurable F := by unfold F iw Mx yy tt; /-> ⊢ Measurable fun x => s * (area x ^ 2 * (Hh x / (rr x 0 * rr x 1 * rr x 2)) * (Pm⁻¹ * Hh x) ^ b * max (1 - Pm⁻¹ * Hh x) 0 ^ m * G (Pm⁻¹ * Hh x, rr x 0 * (Hh x)⁻¹, 1 - ((rr x 1 - rr x 2) * (rr x 0)⁻¹) ^ 2)) -/ fun_prop
  rw [cv _ (mF.const_mul s).ennreal_ofReal (fun x h => by simp [wt, h]) (fun x => by simp [wt, Mx, coords_swap, area_swap]),
    setLIntegral_congr_fun Dom_meas (g := fun p => .ofReal (Real.exp (-(3 * hbar)⁻¹ * ‖p.1.1‖ ^ 2)) * .ofReal (Jac p.2 * F (Phi (0, p.2)))) fun p h => ?_]
  swap
  --> p : Par;  h : p ∈ Dom
  --> ⊢ ENNReal.ofReal (Jac p.2) * ENNReal.ofReal (s * (wt Pm b m (Phi p) * G (Pm⁻¹ * Hh (Phi p), yy (Phi p), tt (Phi p)))) = (fun p => ENNReal.ofReal (Real.exp (-(3 * hbar)⁻¹ * ‖p.1.1‖ ^ 2)) * ENNReal.ofReal (Jac p.2 * F (Phi (0, p.2)))) p
  · have : gs (Phi p) ^ 2 = Real.exp (-(3 * hbar)⁻¹ * ‖p.1.1‖ ^ 2) := by
      rw [gs, sq, ← Real.exp_add, cm_Phi, Complex.sq_norm, Complex.normSq_apply]; congr 1; /-> ⊢ -(6 * hbar)⁻¹ * (p.1.1.re ^ 2 + p.1.1.im ^ 2) + -(6 * hbar)⁻¹ * (p.1.1.re ^ 2 + p.1.1.im ^ 2) = -(3 * hbar)⁻¹ * (p.1.1.re * p.1.1.re + p.1.1.im * p.1.1.im) -/ ring
    have j : 0 ≤ Jac p.2 := by obtain ⟨-, _, _, -⟩ := Tri_pos h.2; unfold Jac eta; /-> left✝¹ : 0 < p.2 1;  left✝ : 0 < p.2 2  ⊢ 0 ≤ p.2 1 * p.2 2 / √(p.2 1 ^ 2 - xi p.2 ^ 2) -/ positivity
    simp only [← ENNReal.ofReal_mul (Real.exp_pos _).le, ← ENNReal.ofReal_mul j, wt, this, F, iw, Mx, yy, tt, Hh, area_Phi, rr_Phi h.2, rr_Phi (p := (0, p.2)) h.2]
    congr 1; ring
  --> ⊢ ↑c * ∫⁻ (x : Par) in Dom, ENNReal.ofReal (Real.exp (-(3 * hbar)⁻¹ * ‖x.1.1‖ ^ 2)) * ENNReal.ofReal (Jac x.2 * F (Phi (0, x.2))) ∂volume = …
  rw [Dom, Measure.volume_eq_prod, ← Measure.prod_restrict, lintegral_prod_mul (f := fun q : ℂ × ℝ => .ofReal (Real.exp (-(3 * hbar)⁻¹ * ‖q.1‖ ^ 2)))
    (g := fun r => .ofReal (Jac r * F (Phi (0, r)))) (by fun_prop) (Measurable.aemeasurable (by fun_prop)), hd, ENNReal.coe_mul, ← ENNReal.ofReal, ENNReal.ofReal_mul d0.le,
    mul_assoc, mul_assoc, ← lintegral_const_mul' (.ofReal (2 * _)) _ ENNReal.ofReal_ne_top]
  --> ⊢ ↑c * (ENNReal.ofReal d * ∫⁻ (y : R3) in Tri, ENNReal.ofReal (Jac y * F (Phi (0, y))) ∂volume) = ↑c * (ENNReal.ofReal d * ∫⁻ (a : R3) in Cube, ENNReal.ofReal (2 * Pm ^ 6) * ENNReal.ofReal (s * ((1 - a 0) ^ m * a 0 ^ (b + 5) * √(1 - a 1) * a 1 ^ 2 * √(tau (a 2)) * G (a 0, a 1, tau (a 2)))) ∂volume)
  congr 2
  --> ⊢ ∫⁻ (y : R3) in Tri, ENNReal.ofReal (Jac y * F (Phi (0, y))) ∂volume = ∫⁻ (a : R3) in Cube, ENNReal.ofReal (2 * Pm ^ 6) * ENNReal.ofReal (s * ((1 - a 0) ^ m * a 0 ^ (b + 5) * √(1 - a 1) * a 1 ^ 2 * √(tau (a 2)) * G (a 0, a 1, tau (a 2)))) ∂volume
  have mH : MeasurableSet {r : R3 | r 0 + r 1 + r 2 < 2 * Pm} := measurableSet_lt (by fun_prop) measurable_const
  trans ∫⁻ r in {r : R3 | r 0 + r 1 + r 2 < 2 * Pm} ∩ Tri, .ofReal (Jac r * F (Phi (0, r)))
  --> ⊢ … = ∫⁻ (r : R3) in {r | r 0 + r 1 + r 2 < 2 * Pm} ∩ Tri, ENNReal.ofReal (Jac r * F (Phi (0, r)))
  · rw [← setLIntegral_indicator mH]
    --> ⊢ … = ∫⁻ (a : R3) in Tri, {r | r 0 + r 1 + r 2 < 2 * Pm}.indicator (fun r => …) a ∂volume
    refine setLIntegral_congr_fun Tri_meas fun r h => ((indicator_apply_eq_self (f := fun r => ENNReal.ofReal (Jac r * F (Phi (0, r))))).2 fun k => ?_).symm
    --> r : R3;  h : r ∈ Tri;  k : r ∉ {r | r 0 + r 1 + r 2 < 2 * Pm}
    --> ⊢ ENNReal.ofReal (Jac r * F (Phi (0, r))) = 0
    have : Mx Pm (Phi (0, r)) = 0 := max_eq_right (by
      --> ⊢ 1 - Pm⁻¹ * Hh (Phi (0, r)) ≤ 0
      rw [Hh, rr_Phi (p := (0, r)) h, sub_nonpos, le_inv_mul_iff₀ P0]; simp at k ⊢; /-> k : 2 * Pm ≤ r 0 + r 1 + r 2  ⊢ Pm ≤ 2⁻¹ * (r 0 + r 1 + r 2) -/ linarith)
    simp [F, this, m0]
  --> ⊢ ∫⁻ (r : R3) in {r | r 0 + r 1 + r 2 < 2 * Pm} ∩ Tri, ENNReal.ofReal (Jac r * F (Phi (0, r))) = …
  rw [cv_cube P0]
  --> ⊢ ∫⁻ (z : R3) in Cube, ENNReal.ofReal (2 * Pm ^ 3 * z 0 ^ 2 * z 1) * ENNReal.ofReal (Jac (cub Pm z) * F (Phi (0, cub Pm z))) = …
  refine setLIntegral_congr_fun Cube_meas fun z h => ?_
  --> z : R3;  h : z ∈ Cube
  --> ⊢ … = ENNReal.ofReal (2 * Pm ^ 6) * ENNReal.ofReal (s * ((1 - z 0) ^ m * z 0 ^ (b + 5) * √(1 - z 1) * z 1 ^ 2 * √(tau (z 2)) * G (z 0, z 1, tau (z 2))))
  obtain ⟨⟨a0, a1⟩, ⟨b0, b1⟩, c0, c1⟩ := mem_cube.1 h
  --> a0 : 0 < z 0;  a1 : 0 < 1 - z 0;  b0 : 0 < z 1;  b1 : 0 < 1 - z 1;  c0 : 0 < z 2;  c1 : 0 < 1 - z 2
  have T := (cub_mem P0 h).2
  --> T : cub Pm z ∈ Tri
  obtain ⟨p0, p1, p2, -⟩ := Tri_pos T
  --> p0 : 0 < cub Pm z 0;  p1 : 0 < cub Pm z 1;  p2 : 0 < cub Pm z 2
  have r := rr_Phi (p := (0, cub Pm z)) T
  --> r : rr (Phi (0, cub Pm z)) = (0, cub Pm z).2
  have A := area_Phi (0, cub Pm z)
  --> A : area (Phi (0, cub Pm z)) = (0, cub Pm z).2 0 * eta (0, cub Pm z).2
  generalize Phi _ = x at *
  --> x : X3;  r : rr x = (0, cub Pm z).2;  A : area x = (0, cub Pm z).2 0 * eta (0, cub Pm z).2
  --> ⊢ … * ENNReal.ofReal (Jac (cub Pm z) * F x) = …
  have e0 : 0 < eta (cub Pm z) := Real.sqrt_pos.2 (Tri_pos T).2.2.2
  have H : Hh x = Pm * z 0 := by simp [Hh, r, cub]; /-> ⊢ 2⁻¹ * (Pm * z 0 * z 1 + Pm * z 0 * (1 - z 1 * z 2) + Pm * z 0 * (1 - z 1 * (1 - z 2))) = Pm * z 0 -/ ring
  have Y : yy x = z 1 := by simp [yy, H, r, cub]; /-> ⊢ Pm * z 0 * z 1 * ((z 0)⁻¹ * Pm⁻¹) = z 1 -/ field_simp
  have Tt : tt x = tau (z 2) := by simp [tt, tau, r, cub]; field_simp; /-> ⊢ z 1 ^ 2 - (1 - z 1 * z 2 - (1 - z 1 * (1 - z 2))) ^ 2 = z 1 ^ 2 * z 2 * (1 - z 2) * 4 -/ ring
  have t0 : 0 ≤ tau (z 2) := by unfold tau; /-> ⊢ 0 ≤ 4 * z 2 * (1 - z 2) -/ positivity
  have A2 : area x = Pm ^ 2 * z 0 ^ 2 * z 1 * √(1 - z 1) * √(tau (z 2)) := by
    refine (sq_eq_sq₀ (by rw [A]; positivity) (by positivity)).1 ?_
    --> ⊢ area x ^ 2 = (Pm ^ 2 * z 0 ^ 2 * z 1 * √(1 - z 1) * √(tau (z 2))) ^ 2
    have := heron x; simp only [r, cub, Matrix.cons_val] at this
    --> this : 4 * area x ^ 2 = (Pm * z 0 * z 1 + Pm * z 0 * (1 - z 1 * z 2) + Pm * z 0 * (1 - z 1 * (1 - z 2))) * (Pm * z 0 * (1 - z 1 * z 2) + Pm * z 0 * (1 - z 1 * (1 - z 2)) - Pm * z 0 * z 1) * (Pm * z 0 * z 1 + Pm * z 0 * (1 - z 1 * (1 - z 2)) - Pm * z 0 * (1 - z 1 * z 2)) * (Pm * z 0 * z 1 + Pm * z 0 * (1 - z 1 * z 2) - Pm * z 0 * (1 - z 1 * (1 - z 2)))
    simp only [mul_pow, Real.sq_sqrt t0, Real.sq_sqrt b1.le]; rw [tau]; /-> ⊢ area x ^ 2 = (Pm ^ 2) ^ 2 * (z 0 ^ 2) ^ 2 * z 1 ^ 2 * (1 - z 1) * (4 * z 2 * (1 - z 2)) -/ linarith
  have J : Jac (cub Pm z) * (area x * iw x) = Pm * z 0 := by simp only [A, iw, H, r, Jac]; /-> ⊢ cub Pm z 1 * cub Pm z 2 / eta (cub Pm z) * (cub Pm z 0 * eta (cub Pm z) * (Pm * z 0 / (cub Pm z 0 * cub Pm z 1 * cub Pm z 2))) = Pm * z 0 -/ field_simp
  rw [← ENNReal.ofReal_mul (by positivity), ← ENNReal.ofReal_mul (by positivity)]; congr 1
  --> ⊢ 2 * Pm ^ 3 * z 0 ^ 2 * z 1 * (Jac (cub Pm z) * F x) = 2 * Pm ^ 6 * …
  simp only [F, Mx, H, Y, Tt, inv_mul_cancel_left₀ P0.ne', max_eq_left a1.le]
  --> ⊢ 2 * Pm ^ 3 * z 0 ^ 2 * z 1 * (Jac (cub Pm z) * (s * (area x ^ 2 * iw x * z 0 ^ b * (1 - z 0) ^ m * G (z 0, z 1, tau (z 2))))) = …
  rw [A2] at J ⊢
  --> J : Jac (cub Pm z) * (Pm ^ 2 * z 0 ^ 2 * z 1 * √(1 - z 1) * √(tau (z 2)) * iw x) = Pm * z 0
  --> ⊢ 2 * Pm ^ 3 * z 0 ^ 2 * z 1 * (Jac (cub Pm z) * (s * ((Pm ^ 2 * z 0 ^ 2 * z 1 * √(1 - z 1) * √(tau (z 2))) ^ 2 * iw x * z 0 ^ b * (1 - z 0) ^ m * G (z 0, z 1, tau (z 2))))) = …
  linear_combination 2 * Pm ^ 5 * z 0 ^ (b + 4) * z 1 ^ 2 * s * √(1 - z 1) * √(tau (z 2)) * (1 - z 0) ^ m * G (z 0, z 1, tau (z 2)) * J

def Bv (A m : ℕ) (o : ℕ × ℕ × ℕ) (p : ℝ × ℝ × ℝ) : ℝ := F0 m A o.1 p.1 * Yv o.2.1 o.2.2 p.2.1 p.2.2
def Hn (A m : ℕ) (o : ℕ × ℕ × ℕ) : ℝ := jn m A o.1 * (jn (1 / 2) (4 * o.2.1 + 2 : ℕ) o.2.2 * (mom (1 / 2) (4 * o.2.1 + 2) / mom (1 / 2) 0))

theorem parseval (P0 : 0 < Pm) (b : ℕ) {m : ℕ} (m0 : m ≠ 0) (s : Finset (ℕ × ℕ × ℕ)) : ∃ c : ℝ, 0 < c ∧ ∀ (u v : ℕ × ℕ × ℕ → ℝ) (F : X3 → ℝ),
    (∀ x, F x = Pm⁻¹ * wt Pm b m x * ((∑ o ∈ s, u o * Bv (b + 5) m o (Pm⁻¹ * Hh x, yy x, tt x)) * ∑ o ∈ s, v o * Bv (b + 5) m o (Pm⁻¹ * Hh x, yy x, tt x))) →
    Integrable F ∧ ∫ x, F x = c * ∑ o ∈ s, Hn (b + 5) m o * (u o * v o) := by
  obtain ⟨c, c0, cv⟩ := cv_trial P0 b m0
  --> c : ℝ;  c0 : 0 < c
  --> cv : ∀ (G : ℝ × ℝ × ℝ → ℝ), Continuous G → Integrable (fun x => wt Pm b m x * G (Pm⁻¹ * Hh x, yy x, tt x)) volume ∧ ∫ (x : X3), wt Pm b m x * G (Pm⁻¹ * Hh x, yy x, tt x) = c * ∫ (z : R3) in Cube, (1 - z 0) ^ m * z 0 ^ (b + 5) * √(1 - z 1) * z 1 ^ 2 * √(tau (z 2)) * G (z 0, z 1, tau (z 2))
  obtain ⟨d, d0, ot⟩ := orth_t
  --> d : ℝ;  d0 : d > 0
  --> ot : ∀ (n m : ℕ), ∫ (t : ℝ) in 0..1, √(tau t) * (F0 (-1 / 2) (1 / 2) n (tau t) * F0 (-1 / 2) (1 / 2) m (tau t)) = if n = m then d else 0
  have m1 := mom_pos (b := m) (by positivity) (b + 5); have m2 := mom_pos (b := 1 / 2) (by positivity) 0
  --> m1 : 0 < mom (↑m) (b + 5);  m2 : 0 < mom (1 / 2) 0
  refine ⟨Pm⁻¹ * (c * d * mom m (b + 5) * mom (1 / 2) 0), by positivity, fun u v F hF => ?_⟩
  --> u v : ℕ × ℕ × ℕ → ℝ;  F : X3 → ℝ
  --> hF : ∀ (x : X3), F x = Pm⁻¹ * wt Pm b m x * ((∑ o ∈ s, u o * Bv (b + 5) m o (Pm⁻¹ * Hh x, yy x, tt x)) * ∑ o ∈ s, v o * Bv (b + 5) m o (Pm⁻¹ * Hh x, yy x, tt x))
  --> ⊢ Integrable F volume ∧ ∫ (x : X3), F x = Pm⁻¹ * (c * d * mom (↑m) (b + 5) * mom (1 / 2) 0) * …
  have B (o p) := cv (fun z => Bv (b + 5) m o z * Bv (b + 5) m p z) (by unfold Bv Yv; /-> o p : ℕ × ℕ × ℕ  ⊢ Continuous fun z => F0 (↑m) (↑(b + 5)) o.1 z.1 * (F0 (-1 / 2) (1 / 2) o.2.1 z.2.2 * z.2.1 ^ (2 * o.2.1) * F0 (1 / 2) (↑(4 * o.2.1 + 2)) o.2.2 z.2.1) * (F0 (↑m) (↑(b + 5)) p.1 z.1 * (F0 (-1 / 2) (1 / 2) p.2.1 z.2.2 * z.2.1 ^ (2 * p.2.1) * F0 (1 / 2) (↑(4 * p.2.1 + 2)) p.2.2 z.2.1)) -/ fun_prop)
  have : F = fun x => ∑ o ∈ s, ∑ p ∈ s, Pm⁻¹ * (u o * v p) * (wt Pm b m x * (Bv (b + 5) m o (Pm⁻¹ * Hh x, yy x, tt x) * Bv (b + 5) m p (Pm⁻¹ * Hh x, yy x, tt x))) := by
    ext x; rw [hF, Finset.sum_mul_sum]; simp only [Finset.mul_sum]
    --> x : X3
    --> ⊢ ∑ x_1 ∈ s, ∑ i ∈ s, Pm⁻¹ * wt Pm b m x * (u x_1 * Bv (b + 5) m x_1 (Pm⁻¹ * Hh x, yy x, tt x) * (v i * Bv (b + 5) m i (Pm⁻¹ * Hh x, yy x, tt x))) = …
    exact Finset.sum_congr rfl fun _ _ => Finset.sum_congr rfl fun _ _ => by ring
  have i (o) := integrable_finsetSum s fun p _ => (B o p).1.const_mul (Pm⁻¹ * (u o * v p))
  --> i : ∀ (o : ℕ × ℕ × ℕ), Integrable (fun a => ∑ i ∈ s, Pm⁻¹ * (u o * v i) * (wt Pm b m a * (Bv (b + 5) m o (Pm⁻¹ * Hh a, yy a, tt a) * Bv (b + 5) m i (Pm⁻¹ * Hh a, yy a, tt a)))) volume
  rw [this]
  --> ⊢ Integrable (fun x => ∑ o ∈ s, ∑ p ∈ s, Pm⁻¹ * (u o * v p) * (wt Pm b m x * (Bv (b + 5) m o (Pm⁻¹ * Hh x, yy x, tt x) * Bv (b + 5) m p (Pm⁻¹ * Hh x, yy x, tt x)))) volume ∧ ∫ (x : X3), (fun x => ∑ o ∈ s, ∑ p ∈ s, Pm⁻¹ * (u o * v p) * (wt Pm b m x * (Bv (b + 5) m o (Pm⁻¹ * Hh x, yy x, tt x) * Bv (b + 5) m p (Pm⁻¹ * Hh x, yy x, tt x)))) x = …
  refine ⟨integrable_finsetSum _ fun o _ => i o, ?_⟩
  --> ⊢ ∫ (x : X3), (fun x => ∑ o ∈ s, ∑ p ∈ s, Pm⁻¹ * (u o * v p) * (wt Pm b m x * (Bv (b + 5) m o (Pm⁻¹ * Hh x, yy x, tt x) * Bv (b + 5) m p (Pm⁻¹ * Hh x, yy x, tt x)))) x = Pm⁻¹ * (c * d * mom (↑m) (b + 5) * mom (1 / 2) 0) * ∑ o ∈ s, Hn (b + 5) m o * (u o * v o)
  rw [integral_finsetSum _ fun o _ => i o, Finset.mul_sum]
  --> ⊢ ∑ i ∈ s, ∫ (a : X3), ∑ i_1 ∈ s, Pm⁻¹ * (u i * v i_1) * (wt Pm b m a * (Bv (b + 5) m i (Pm⁻¹ * Hh a, yy a, tt a) * Bv (b + 5) m i_1 (Pm⁻¹ * Hh a, yy a, tt a))) ∂volume = ∑ i ∈ s, … * (Hn (b + 5) m i * (u i * v i))
  refine Finset.sum_congr rfl fun o ho => ?_
  --> o : ℕ × ℕ × ℕ;  ho : o ∈ s
  --> ⊢ ∫ (a : X3), ∑ i ∈ s, Pm⁻¹ * (u o * v i) * (wt Pm b m a * (Bv (b + 5) m o (Pm⁻¹ * Hh a, yy a, tt a) * …)) ∂volume = … * (Hn (b + 5) m o * (u o * v o))
  rw [integral_finsetSum _ fun p _ => (B o p).1.const_mul _]
  --> ⊢ ∑ i ∈ s, ∫ (a : X3), … ∂volume = …
  refine (Finset.sum_congr rfl fun p _ => ?_).trans (Finset.sum_ite_eq_of_mem s o (fun _ => _) ho)
  --> p : ℕ × ℕ × ℕ;  x✝ : p ∈ s
  --> ⊢ ∫ (a : X3), Pm⁻¹ * (u o * v p) * (wt Pm b m a * (… * Bv (b + 5) m p (Pm⁻¹ * Hh a, yy a, tt a))) ∂volume = if o = p then … else 0
  rw [integral_const_mul, (B o p).2]
  --> ⊢ Pm⁻¹ * (u o * v p) * (c * ∫ (z : R3) in Cube, (1 - z 0) ^ m * z 0 ^ (b + 5) * √(1 - z 1) * z 1 ^ 2 * √(tau (z 2)) * (Bv (b + 5) m o (z 0, z 1, tau (z 2)) * Bv (b + 5) m p (z 0, z 1, tau (z 2)))) = …
  obtain ⟨i, k, n⟩ := o; obtain ⟨i', k', n'⟩ := p
  --> i k n : ℕ;  ho : (i, k, n) ∈ s;  i' k' n' : ℕ;  x✝ : (i', k', n') ∈ s
  --> ⊢ Pm⁻¹ * (u (i, k, n) * v (i', k', n')) * (c * ∫ (z : R3) in Cube, … * (Bv (b + 5) m (i, k, n) (z 0, z 1, tau (z 2)) * Bv (b + 5) m (i', k', n') (z 0, z 1, tau (z 2)))) = if (i, k, n) = (i', k', n') then … * (Hn (b + 5) m (i, k, n) * (u (i, k, n) * v (i, k, n))) else 0
  have pr (f g h : ℝ → ℝ) : ∫ z in Cube, f (z 0) * g (z 1) * h (z 2) = (∫ t in (0:ℝ)..1, f t) * (∫ t in (0:ℝ)..1, g t) * ∫ t in (0:ℝ)..1, h t := by
    simp only [intervalIntegral.integral_of_le zero_le_one, integral_Ioc_eq_integral_Ioo]
    --> ⊢ … = ((∫ (t : ℝ) in Ioo 0 1, f t ∂volume) * ∫ (t : ℝ) in Ioo 0 1, g t ∂volume) * ∫ (t : ℝ) in Ioo 0 1, h t ∂volume
    rw [Cube, volume_pi, Measure.restrict_pi_pi]
    --> ⊢ (∫ (z : R3), f (z 0) * g (z 1) * h (z 2) ∂Measure.pi fun i => volume.restrict (Ioo 0 1)) = …
    simpa [Fin.prod_univ_three] using integral_fintype_prod_eq_prod (μ := fun _ => volume.restrict (Ioo (0:ℝ) 1)) ![f, g, h]
  have e := pr (fun t => (1 - t) ^ (m : ℝ) * t ^ (b + 5) * (F0 m (b + 5 : ℕ) i t * F0 m (b + 5 : ℕ) i' t))
    (fun t => (1 - t) ^ (1 / 2 : ℝ) * t ^ (2 * k + 2 * k' + 2) * (F0 (1 / 2) (4 * k + 2 : ℕ) n t * F0 (1 / 2) (4 * k' + 2 : ℕ) n' t))
    (fun t => √(tau t) * (F0 (-1 / 2) (1 / 2) k (tau t) * F0 (-1 / 2) (1 / 2) k' (tau t)))
  rw [orth_y (by positivity), ot] at e
  rw [Eq.trans (a := ∫ z in Cube, _) (integral_congr_ae (.of_forall fun z => ?_)) e]
  swap; /-> z : R3  ⊢ … = (1 - z 0) ^ ↑m * z 0 ^ (b + 5) * (F0 (↑m) (↑(b + 5)) i (z 0) * F0 (↑m) (↑(b + 5)) i' (z 0)) * ((1 - z 1) ^ (1 / 2) * z 1 ^ (2 * k + 2 * k' + 2) * (F0 (1 / 2) (↑(4 * k + 2)) n (z 1) * F0 (1 / 2) (↑(4 * k' + 2)) n' (z 1))) * (√(tau (z 2)) * (F0 (-1 / 2) (1 / 2) k (tau (z 2)) * F0 (-1 / 2) (1 / 2) k' (tau (z 2)))) -/ · simp only [Bv, Yv, Real.rpow_natCast, ← Real.sqrt_eq_rpow]; /-> ⊢ … * (F0 (↑m) (↑(b + 5)) i (z 0) * (F0 (-1 / 2) (1 / 2) k (tau (z 2)) * z 1 ^ (2 * k) * F0 (1 / 2) (↑(4 * k + 2)) n (z 1)) * (F0 (↑m) (↑(b + 5)) i' (z 0) * (F0 (-1 / 2) (1 / 2) k' (tau (z 2)) * z 1 ^ (2 * k') * F0 (1 / 2) (↑(4 * k' + 2)) n' (z 1)))) = (1 - z 0) ^ m * z 0 ^ (b + 5) * … * (√(1 - z 1) * z 1 ^ (2 * k + 2 * k' + 2) * …) * … -/ ring
  --> ⊢ … * (c * (((if i = i' then jn (↑m) (↑(b + 5)) i * mom (↑m) (b + 5) else 0) * ∫ (t : ℝ) in 0..1, (1 - t) ^ (1 / 2) * t ^ (2 * k + 2 * k' + 2) * (F0 (1 / 2) (↑(4 * k + 2)) n t * F0 (1 / 2) (↑(4 * k' + 2)) n' t)) * if k = k' then d else 0)) = …
  by_cases hk : k = k'
  swap; /-> hk : ¬k = k' -/ · simp [hk]
  --> hk : k = k'
  subst hk
  --> x✝ : (i', k, n') ∈ s
  --> ⊢ Pm⁻¹ * (u (i, k, n) * v (i', k, n')) * (c * ((… * ∫ (t : ℝ) in 0..1, (1 - t) ^ (1 / 2) * t ^ (2 * k + 2 * k + 2) * (F0 (1 / 2) (↑(4 * k + 2)) n t * F0 (1 / 2) (↑(4 * k + 2)) n' t)) * if k = k then d else 0)) = if (i, k, n) = (i', k, n') then … else 0
  rw [show 2 * k + 2 * k = 4 * k by ring, orth_y (by norm_num)]
  --> ⊢ … * (c * ((… * if n = n' then jn (1 / 2) (↑(4 * k + 2)) n * mom (1 / 2) (4 * k + 2) else 0) * if k = k then d else 0)) = …
  by_cases hi : i = i' <;> by_cases hn : n = n' <;> simp only [Prod.mk.injEq, hi, hn, and_true, and_false, if_true, if_false, Hn] <;> field_simp <;> ring

lemma trial_fine (P0 : 0 < Pm) {G : ℝ × ℝ × ℝ → ℝ} (cG : ContDiff ℝ (⊤ : ℕ∞) G) {φ : X3 → ℝ}
    (e : φ = fun x => area x * gs x * Mx Pm x ^ 2 * G (Pm⁻¹ * Hh x, yy x, tt x)) :
    Fine φ ∧ Odd01 φ ∧ ∃ g, Exh φ g ∧ (∀ x, g (x ∘ Equiv.swap 0 1) = g x) ∧ ∀ x, 0 < g x → ContDiffAt ℝ (⊤ : ℕ∞) φ x := by
  have hb := hbar_pos
  --> hb : 0 < hbar
  have M0 (x) : 0 ≤ Mx Pm x := le_max_right ..
  have M1 (x) : Mx Pm x ≤ 1 := max_le (sub_le_self _ (by have := Hh_nonneg x; positivity)) zero_le_one
  have ins (x) (h : Mx Pm x ≠ 0) : 0 < 1 - Pm⁻¹ * Hh x := not_le.1 fun k => h (max_eq_right k)
  obtain ⟨C, hC⟩ := (isCompact_Icc (a := (0 : ℝ × ℝ × ℝ)) (b := (1, 2, 1))).exists_bound_of_continuousOn cG.continuous.continuousOn
  --> C : ℝ;  hC : ∀ x ∈ Icc 0 (1, 2, 1), ‖G x‖ ≤ C
  obtain ⟨w, iw, w0, hw⟩ : ∃ w : X3 → ℝ, Integrable w ∧ (∀ x, 0 ≤ w x) ∧ ∀ x, Mx Pm x ≠ 0 → ∀ l, φ x ^ 2 ≤ w x * rr x l ^ 2 * Mx Pm x ^ 2 ∧ rr x l ≤ 2 * Pm := by
    have i : Integrable fun x : X3 => ∏ i, Real.exp (-hbar⁻¹ * ‖x i‖ ^ 2) := Integrable.fintype_prod (f := fun _ (v : Space) => Real.exp (-hbar⁻¹ * ‖v‖ ^ 2)) fun _ =>
      .of_integral_ne_zero (by rw [GaussianFourier.integral_rexp_neg_mul_sq_norm (by positivity)]; /-> x✝ : Fin 3  ⊢ (Real.pi / hbar⁻¹) ^ (↑(Module.finrank ℝ Space) / 2) ≠ 0 -/ positivity)
    refine ⟨_, (i.mul_const (Real.exp (hbar⁻¹ * (2 * Pm) ^ 2))).mul_const ((2 * Pm) ^ 2 * C ^ 2), fun x => by positivity, fun x h l => ?_⟩
    --> x : X3;  h : Mx Pm x ≠ 0;  l : Fin 3
    --> ⊢ φ x ^ 2 ≤ (∏ i, Real.exp (-hbar⁻¹ * ‖x i‖ ^ 2)) * Real.exp (hbar⁻¹ * (2 * Pm) ^ 2) * ((2 * Pm) ^ 2 * C ^ 2) * rr x l ^ 2 * Mx Pm x ^ 2 ∧ rr x l ≤ 2 * Pm
    have n := rr_nonneg x; have H0 := Hh_nonneg x
    --> n : ∀ (l : Fin 3), 0 ≤ rr x l;  H0 : 0 ≤ Hh x
    have H := ins x h; rw [sub_pos] at H
    --> H : Pm⁻¹ * Hh x < 1
    have b (l) : rr x l ≤ 2 * Pm := by
      rw [inv_mul_lt_iff₀ P0, Hh] at H; /-> H : 2⁻¹ * (rr x 0 + rr x 1 + rr x 2) < Pm * 1 -/ fin_cases l <;> simp <;> linarith [n 0, n 1, n 2]
    have b2 (l) := pow_le_pow_left₀ (n l) (b l) 2
    --> b2 : ∀ (l : Fin 3), rr x l ^ 2 ≤ (2 * Pm) ^ 2
    have t : (rr x 1 - rr x 2) ^ 2 ≤ rr x 0 ^ 2 := by
      rw [sq_le_sq]; /-> ⊢ |rr x 1 - rr x 2| ≤ |rr x 0| -/ simpa [rr, sd_eq] using abs_norm_sub_norm_le (x 0 - x 2) (x 1 - x 2)
    have g := hC (Pm⁻¹ * Hh x, yy x, tt x) ⟨⟨by simp only [Prod.fst_zero]; positivity, mul_nonneg (n 0) (inv_nonneg.2 H0),
      sub_nonneg.2 (by rw [mul_pow, inv_pow]; exact mul_inv_le_one_of_le₀ t (sq_nonneg _))⟩, H.le,
      mul_inv_le_of_le_mul₀ H0 (by norm_num) (by simp only [Hh]; linarith [n 1, n 2]), sub_le_self _ (sq_nonneg _)⟩
    --> g : ‖G (Pm⁻¹ * Hh x, yy x, tt x)‖ ≤ C
    have g2 := pow_le_pow_left₀ (norm_nonneg _) g 2; rw [Real.norm_eq_abs, sq_abs] at g2
    --> g2 : G (Pm⁻¹ * Hh x, yy x, tt x) ^ 2 ≤ C ^ 2
    have a : area x ^ 2 ≤ (2 * Pm) ^ 2 * rr x l ^ 2 := by
      refine le_trans ?_ (mul_le_mul_of_nonneg_right (b2 (l + 1)) (sq_nonneg _))
      --> ⊢ area x ^ 2 ≤ rr x (l + 1) ^ 2 * rr x l ^ 2
      have := heron x; have s := sq_nonneg (rr x l ^ 2 + rr x (l + 1) ^ 2 - rr x (l + 2) ^ 2)
      --> this : 4 * area x ^ 2 = (rr x 0 + rr x 1 + rr x 2) * (rr x 1 + rr x 2 - rr x 0) * (rr x 0 + rr x 2 - rr x 1) * (rr x 0 + rr x 1 - rr x 2)
      --> s : 0 ≤ (rr x l ^ 2 + rr x (l + 1) ^ 2 - rr x (l + 2) ^ 2) ^ 2
      fin_cases l <;> simp only [Fin.reduceFinMk, Fin.reduceAdd] at s ⊢ <;> linarith
    have s : gs x ^ 2 ≤ (∏ i, Real.exp (-hbar⁻¹ * ‖x i‖ ^ 2)) * Real.exp (hbar⁻¹ * (2 * Pm) ^ 2) := by
      rw [gs, sq, ← Real.exp_add, ← Real.exp_sum, ← Real.exp_add, Real.exp_le_exp, ← Finset.mul_sum, ← nsq_eq, nsq3]
      --> ⊢ -(6 * hbar)⁻¹ * cm x + -(6 * hbar)⁻¹ * cm x ≤ -hbar⁻¹ * ((cm x + rr x 0 ^ 2 + rr x 1 ^ 2 + rr x 2 ^ 2) / 3) + hbar⁻¹ * (2 * Pm) ^ 2
      field_simp; /-> ⊢ cm x * (-1 + -1) * 3 ≤ 6 * (-(cm x + rr x 0 ^ 2 + rr x 1 ^ 2 + rr x 2 ^ 2) + 3 * 2 ^ 2 * Pm ^ 2) -/ linarith [b2 0, b2 1, b2 2]
    refine ⟨?_, b l⟩
    --> ⊢ φ x ^ 2 ≤ (∏ i, Real.exp (-hbar⁻¹ * ‖x i‖ ^ 2)) * Real.exp (hbar⁻¹ * (2 * Pm) ^ 2) * ((2 * Pm) ^ 2 * C ^ 2) * rr x l ^ 2 * Mx Pm x ^ 2
    calc _ = area x ^ 2 * gs x ^ 2 * Mx Pm x ^ 2 * Mx Pm x ^ 2 * G (Pm⁻¹ * Hh x, yy x, tt x) ^ 2 := by rw [e]; /-> ⊢ (fun x => area x * gs x * Mx Pm x ^ 2 * G (Pm⁻¹ * Hh x, yy x, tt x)) x ^ 2 = … -/ ring
      _ ≤ _ * _ * Mx Pm x ^ 2 * 1 * C ^ 2 := mul_le_mul (mul_le_mul (mul_le_mul_of_nonneg_right (mul_le_mul a s (sq_nonneg _) (by positivity)) (sq_nonneg _))
          (pow_le_one₀ (M0 x) (M1 x)) (sq_nonneg _) (by positivity)) g2 (sq_nonneg _) (by positivity)
      _ = _ := by ring
  have z (x) (h : Mx Pm x = 0) : φ x = 0 := by simp [e, h]
  have b1 (x l) : φ x ^ 2 ≤ w x * rr x l ^ 2 := by
    have := w0 x
    --> this : 0 ≤ w x
    by_cases h : Mx Pm x = 0
    --> h : Mx Pm x = 0
    · simp [z x h]; /-> ⊢ 0 ≤ w x * rr x l ^ 2 -/ positivity
    --> h : ¬Mx Pm x = 0
    · exact (hw x h l).1.trans (mul_le_of_le_one_right (by positivity) (pow_le_one₀ (M0 x) (M1 x)))
  have b2 (x) : φ x ^ 2 ≤ w x * (2 * Pm) ^ 2 * Mx Pm x ^ 2 := by
    have := w0 x; have := rr_nonneg x 0
    --> this✝ : 0 ≤ w x;  this : 0 ≤ rr x 0
    by_cases h : Mx Pm x = 0
    --> h : Mx Pm x = 0
    · simp [z x h, h]
    --> h : ¬Mx Pm x = 0
    · exact (hw x h 0).1.trans (by gcongr; /-> ⊢ rr x 0 ≤ 2 * Pm -/ exact (hw x h 0).2)
  have fi : Fine φ := by
    have mG := cG.continuous.measurable; have mr := rr_cont.measurable
    --> mG : Measurable G;  mr : Measurable rr
    refine ⟨(iw.mul_const ((2 * Pm) ^ 2)).mono' (Measurable.aestronglyMeasurable (by rw [e]; unfold gs Mx yy tt; fun_prop)) (.of_forall fun x => ?_), fun i j h => ⟨w, iw, fun x => ?_⟩⟩
    --> x : X3  ⊢ ‖φ x ^ 2‖ ≤ w x * (2 * Pm) ^ 2
    · have := w0 x
      --> this : 0 ≤ w x
      rw [Real.norm_of_nonneg (sq_nonneg _)]; /-> ⊢ φ x ^ 2 ≤ w x * (2 * Pm) ^ 2 -/ exact (b2 x).trans (mul_le_of_le_one_right (by positivity) (pow_le_one₀ (M0 x) (M1 x)))
    --> i j : Fin 3;  h : i ≠ j;  x : Conf 3  ⊢ φ x ^ 2 ≤ w x * sd i j x
    have a := b1 x 0; have b := b1 x 1; have c := b1 x 2; rw [rr0] at a; rw [rr1] at b; rw [rr2] at c
    --> a : φ x ^ 2 ≤ w x * sd 0 1 x;  b : φ x ^ 2 ≤ w x * sd 0 2 x;  c : φ x ^ 2 ≤ w x * sd 1 2 x
    have s (i j) : sd i j x = sd j i x := by unfold sd; /-> ⊢ ((x i).ofLp 0 - (x j).ofLp 0) ^ 2 + ((x i).ofLp 1 - (x j).ofLp 1) ^ 2 = ((x j).ofLp 0 - (x i).ofLp 0) ^ 2 + ((x j).ofLp 1 - (x i).ofLp 1) ^ 2 -/ ring
    fin_cases i <;> fin_cases j <;> first | exact absurd rfl h | (simp only [Fin.reduceFinMk]; first | with_reducible assumption | (rw [s]; with_reducible assumption))
  have cr (x) (hx : x ∈ Om 3) (l) : ContDiffAt ℝ (⊤ : ℕ∞) (fun x => rr x l) x := by
    fin_cases l <;> exact ContDiffAt.sqrt (by unfold sd; fun_prop) (sd_pos hx (by decide)).ne'
  have cH (x) (hx : x ∈ Om 3) : ContDiffAt ℝ (⊤ : ℕ∞) Hh x := contDiffAt_const.mul (((cr x hx 0).add (cr x hx 1)).add (cr x hx 2))
  have ev (x) (h : Mx Pm x ≠ 0) : Mx Pm =ᶠ[𝓝 x] fun x => 1 + -Pm⁻¹ * Hh x := by
    filter_upwards [(show Continuous fun x => 1 - Pm⁻¹ * Hh x by fun_prop).continuousAt.eventually (lt_mem_nhds (ins x h))] with y hy
    --> y : X3;  hy : 0 < 1 - Pm⁻¹ * Hh y  ⊢ Mx Pm y = 1 + -Pm⁻¹ * Hh y
    rw [Mx, max_eq_left hy.le]; /-> ⊢ 1 - Pm⁻¹ * Hh y = 1 + -Pm⁻¹ * Hh y -/ ring
  have tM : Tame φ (Mx Pm) := by
    refine ⟨by unfold Mx; fun_prop, fun x hx h => (contDiffAt_const.add (contDiffAt_const.mul (cH x hx))).congr_of_eventuallyEq (ev x h), _, iw.const_mul 9, fun x hx h => ?_⟩
    --> x : Conf 3;  hx : x ∈ Om 3;  h : Mx Pm x ≠ 0
    --> ⊢ Gam (Mx Pm) (Mx Pm) x * φ x ^ 2 ≤ 9 * w x * Mx Pm x ^ 2
    have r := jet_rr hx
    --> r : ∀ (l : Fin 3), Jet (fun y => rr y l) x (nv x (Pi.single l 1)) (2 / rr x l)
    have j : Jet (fun x => 1 + -Pm⁻¹ * Hh x) x _ _ := (Jet.const x 1).add (((((r 0).add (r 1)).add (r 2)).smul 2⁻¹).smul (-Pm⁻¹))
    --> j : Jet (fun x => 1 + -Pm⁻¹ * Hh x) x (0 + -Pm⁻¹ • 2⁻¹ • (nv x (Pi.single 0 1) + nv x (Pi.single 1 1) + nv x (Pi.single 2 1))) (0 + -Pm⁻¹ * (2⁻¹ * (2 / rr x 0 + 2 / rr x 1 + 2 / rr x 2)))
    simp only [Gam, grad_congr (ev x h), j.gr, zero_add, nv_add, nv_smul, nv_nv hx]
    --> ⊢ met (rr x) (-Pm⁻¹ • 2⁻¹ • (Pi.single 0 1 + Pi.single 1 1 + Pi.single 2 1)) (-Pm⁻¹ • 2⁻¹ • (Pi.single 0 1 + Pi.single 1 1 + Pi.single 2 1)) * φ x ^ 2 ≤ 9 * w x * Mx Pm x ^ 2
    refine (mul_le_mul (met_le hx _) (b2 x) (sq_nonneg _) (by positivity)).trans_eq ?_
    --> ⊢ 3 * (… 0 ^ 2 + … 1 ^ 2 + (-Pm⁻¹ • 2⁻¹ • (Pi.single 0 1 + Pi.single 1 1 + Pi.single 2 1)) 2 ^ 2) * (w x * (2 * Pm) ^ 2 * Mx Pm x ^ 2) = 9 * w x * Mx Pm x ^ 2
    simp; field_simp; /-> ⊢ 3 * (1 + 1 + 1) * w x = w x * 9 -/ ring
  refine ⟨fi, fun x => by simp [e, Mx, coords_swap, area_swap], _, ⟨fi.tame.mul tM, fun x h => by simp [g0_zero h], fun x => ?_, fun x h => ?_⟩,
    fun x => by simp [g0_perm, Mx, coords_swap], fun x h => ?_⟩
  --> x : Conf 3  ⊢ g0 x * Mx Pm x ≤ om x
  · exact (mul_le_mul (g0_le x) (M1 x) (M0 x) (om_pos x).le).trans_eq (mul_one _)
  --> x : Conf 3;  h : g0 x * Mx Pm x ≤ 0  ⊢ φ x = 0
  · by_cases hx : x ∈ Om 3
    --> hx : x ∈ Om 3
    · exact z x (le_antisymm (nonpos_of_mul_nonpos_right h (g0_pos hx)) (M0 x))
    --> hx : x ∉ Om 3
    · exact fi.zero hx
  --> x : Conf 3;  h : 0 < g0 x * Mx Pm x
  have hx : x ∈ Om 3 := by_contra fun k => by simp [g0_zero k] at h
  rw [e]
  --> ⊢ ContDiffAt ℝ (↑⊤) (fun x => area x * gs x * Mx Pm x ^ 2 * G (Pm⁻¹ * Hh x, yy x, tt x)) x
  exact ((ContDiffAt.mul (by unfold area; fun_prop) (by unfold gs cm; fun_prop)).mul ((tM.s x hx (right_ne_zero_of_mul h.ne')).pow 2)).mul
    (cG.contDiffAt.comp x ((contDiffAt_const.mul (cH x hx)).prodMk (((cr x hx 0).mul ((cH x hx).inv (Hh_pos hx).ne')).prodMk
      (contDiffAt_const.sub ((((cr x hx 1).sub (cr x hx 2)).mul ((cr x hx 0).inv (rr_pos hx 0).ne')).pow 2)))))

end W
end

/-! ## Polynomials in the sides, and their arrays of coefficients -/
noncomputable section
open MvPolynomial Finset
namespace W
abbrev P3 := MvPolynomial (Fin 3) ℝ
abbrev Arr3 := ℕ → ℕ → ℕ → ℝ

def mi (i j k : ℕ) : Fin 3 →₀ ℕ := Finsupp.equivFunOnFinite.symm ![i, j, k]
@[simp] lemma mi0 (i j k) : mi i j k 0 = i := rfl
@[simp] lemma mi1 (i j k) : mi i j k 1 = j := rfl
@[simp] lemma mi2 (i j k) : mi i j k 2 = k := rfl
lemma mi_ext {a b : Fin 3 →₀ ℕ} : a = b ↔ a 0 = b 0 ∧ a 1 = b 1 ∧ a 2 = b 2 := by simp [Finsupp.ext_iff, Fin.forall_fin_succ]
@[simp] lemma mi_self (a : Fin 3 →₀ ℕ) : mi (a 0) (a 1) (a 2) = a := by simp [mi_ext]

structure Rep (c : Arr3) (n : ℕ) (p : P3) : Prop where
  co : ∀ i j k, c i j k = coeff (mi i j k) p
  z : ∀ i j k, n < i + j + k → c i j k = 0

def rp (l : Fin 3) : P3 := C Numerics.side + X l
def Dp : P3 := X 0 ^ 2 + X 1 ^ 2 + X 2 ^ 2
def ev (r : R3) : P3 →+* ℝ := eval fun l => r l - r0
lemma side_eq : Numerics.side = r0 := by simp [Numerics.side, r0]
lemma ev_C (r c) : ev r (C c) = c := by simp [ev]
lemma ev_rp (r l) : ev r (rp l) = r l := by simp [ev, rp, side_eq]
lemma ev_D (r) : ev r Dp = Dd r := by simp [ev, Dp, Dd]

variable {a b : Arr3} {n n₁ n₂ : ℕ} {p q : P3}
lemma Rep.add (A : Rep a n₁ p) (B : Rep b n₂ q) (h : n₁ ≤ n ∧ n₂ ≤ n := by omega) : Rep (fun i j k => a i j k + b i j k) n (p + q) :=
  ⟨by simp [A.co, B.co], fun i j k _ => by simp (disch := omega) [A.z, B.z]⟩
lemma Rep.sub (A : Rep a n₁ p) (B : Rep b n₂ q) (h : n₁ ≤ n ∧ n₂ ≤ n := by omega) : Rep (fun i j k => a i j k - b i j k) n (p - q) :=
  ⟨by simp [A.co, B.co], fun i j k _ => by simp (disch := omega) [A.z, B.z]⟩
lemma Rep.smul (A : Rep a n p) (c : ℝ) : Rep (fun i j k => c * a i j k) n (C c * p) :=
  ⟨by simp [A.co], fun i j k h => by simp [A.z i j k h]⟩
lemma Rep.cut (A : Rep a n p) : Rep (fun i j k => if i + j + k < n + 1 then a i j k else 0) n p := by
  convert A using 4 with i j k; split_ifs; /-> i j k : ℕ;  h✝ : i + j + k < n + 1  ⊢ a i j k = a i j k -/ exacts [rfl, by simp (disch := omega) [A.z]]
lemma coX (e i j k : ℕ) (p : P3) : coeff (mi i j k) (X 0 ^ e * p) = (if i < e then 0 else coeff (mi (i - e) j k) p) ∧
    coeff (mi i j k) (X 1 ^ e * p) = (if j < e then 0 else coeff (mi i (j - e) k) p) ∧
    coeff (mi i j k) (X 2 ^ e * p) = (if k < e then 0 else coeff (mi i j (k - e)) p) := by
  simp only [X_pow_eq_monomial, coeff_monomial_mul', Finsupp.single_le_iff, mi0, mi1, mi2, one_mul, ← not_le, ite_not]
  --> ⊢ ((if e ≤ i then coeff (mi i j k - fun₀ | 0 => e) p else 0) = if e ≤ i then coeff (mi (i - e) j k) p else 0) ∧ ((if e ≤ j then coeff (mi i j k - fun₀ | 1 => e) p else 0) = if e ≤ j then coeff (mi i (j - e) k) p else 0) ∧ (if e ≤ k then coeff (mi i j k - fun₀ | 2 => e) p else 0) = if e ≤ k then coeff (mi i j (k - e)) p else 0
  refine ⟨?_, ?_, ?_⟩ <;> congr 2 <;> simp [mi_ext]
lemma Rep.m0 (A : Rep a n p) : Rep (fun i j k => Numerics.side * a i j k + if i = 0 then 0 else a (i - 1) j k) (n + 1) (rp 0 * p) :=
  ⟨fun i j k => by have := coX 1 i j k p; simp only [pow_one] at this; /-> this : (coeff (mi i j k) (X 0 * p) = if i < 1 then 0 else coeff (mi (i - 1) j k) p) ∧ (coeff (mi i j k) (X 1 * p) = if j < 1 then 0 else coeff (mi i (j - 1) k) p) ∧ coeff (mi i j k) (X 2 * p) = if k < 1 then 0 else coeff (mi i j (k - 1)) p  ⊢ (Numerics.side * a i j k + if i = 0 then 0 else a (i - 1) j k) = coeff (mi i j k) (rp 0 * p) -/ simp [rp, add_mul, this, A.co],
    fun i j k _ => by split_ifs <;> simp (disch := omega) [A.z]⟩
lemma Rep.d0 (A : Rep a n p) : Rep (fun i j k => ((i + 1 : ℕ) : ℝ) * a (i + 1) j k) n (pderiv 0 p) :=
  ⟨fun i j k => by rw [coeff_pderiv, A.co, show mi i j k + Finsupp.single 0 1 = mi (i + 1) j k by simp [mi_ext]]; /-> ⊢ ↑(i + 1) * coeff (mi (i + 1) j k) p = coeff (mi (i + 1) j k) p * (↑((mi i j k) 0) + 1) -/ simp [mul_comm],
    fun i j k _ => by simp (disch := omega) [A.z]⟩
lemma Rep.m1 (A : Rep a n p) : Rep (fun i j k => Numerics.side * a i j k + if j = 0 then 0 else a i (j - 1) k) (n + 1) (rp 1 * p) :=
  ⟨fun i j k => by have := coX 1 i j k p; simp only [pow_one] at this; /-> this : (coeff (mi i j k) (X 0 * p) = if i < 1 then 0 else coeff (mi (i - 1) j k) p) ∧ (coeff (mi i j k) (X 1 * p) = if j < 1 then 0 else coeff (mi i (j - 1) k) p) ∧ coeff (mi i j k) (X 2 * p) = if k < 1 then 0 else coeff (mi i j (k - 1)) p  ⊢ (Numerics.side * a i j k + if j = 0 then 0 else a i (j - 1) k) = coeff (mi i j k) (rp 1 * p) -/ simp [rp, add_mul, this, A.co],
    fun i j k _ => by split_ifs <;> simp (disch := omega) [A.z]⟩
lemma Rep.d1 (A : Rep a n p) : Rep (fun i j k => ((j + 1 : ℕ) : ℝ) * a i (j + 1) k) n (pderiv 1 p) :=
  ⟨fun i j k => by rw [coeff_pderiv, A.co, show mi i j k + Finsupp.single 1 1 = mi i (j + 1) k by simp [mi_ext]]; /-> ⊢ ↑(j + 1) * coeff (mi i (j + 1) k) p = coeff (mi i (j + 1) k) p * (↑((mi i j k) 1) + 1) -/ simp [mul_comm],
    fun i j k _ => by simp (disch := omega) [A.z]⟩
lemma Rep.m2 (A : Rep a n p) : Rep (fun i j k => Numerics.side * a i j k + if k = 0 then 0 else a i j (k - 1)) (n + 1) (rp 2 * p) :=
  ⟨fun i j k => by have := coX 1 i j k p; simp only [pow_one] at this; /-> this : (coeff (mi i j k) (X 0 * p) = if i < 1 then 0 else coeff (mi (i - 1) j k) p) ∧ (coeff (mi i j k) (X 1 * p) = if j < 1 then 0 else coeff (mi i (j - 1) k) p) ∧ coeff (mi i j k) (X 2 * p) = if k < 1 then 0 else coeff (mi i j (k - 1)) p  ⊢ (Numerics.side * a i j k + if k = 0 then 0 else a i j (k - 1)) = coeff (mi i j k) (rp 2 * p) -/ simp [rp, add_mul, this, A.co],
    fun i j k _ => by split_ifs <;> simp (disch := omega) [A.z]⟩
lemma Rep.d2 (A : Rep a n p) : Rep (fun i j k => ((k + 1 : ℕ) : ℝ) * a i j (k + 1)) n (pderiv 2 p) :=
  ⟨fun i j k => by rw [coeff_pderiv, A.co, show mi i j k + Finsupp.single 2 1 = mi i j (k + 1) by simp [mi_ext]]; /-> ⊢ ↑(k + 1) * coeff (mi i j (k + 1)) p = coeff (mi i j (k + 1)) p * (↑((mi i j k) 2) + 1) -/ simp [mul_comm],
    fun i j k _ => by simp (disch := omega) [A.z]⟩
lemma Rep.mul (A : Rep a n₁ p) (B : Rep b n₂ q) : Rep (fun i j k => ∑ u ∈ range (i + 1), ∑ v ∈ range (j + 1), ∑ w ∈ range (k + 1),
    a u v w * b (i - u) (j - v) (k - w)) (n₁ + n₂) (p * q) := by
  refine ⟨fun i j k => ?_, fun i j k h => sum_eq_zero fun u _ => sum_eq_zero fun v _ => sum_eq_zero fun w _ => ?_⟩
  --> i j k : ℕ  ⊢ … = coeff (mi i j k) (p * q)
  · simp only [coeff_mul, ← sum_product', A.co, B.co]
    --> ⊢ ∑ x ∈ range (i + 1) ×ˢ range (j + 1) ×ˢ range (k + 1), coeff (mi x.1 x.2.1 x.2.2) p * coeff (mi (i - x.1) (j - x.2.1) (k - x.2.2)) q = ∑ x ∈ HasAntidiagonal.antidiagonal (mi i j k), coeff x.1 p * coeff x.2 q
    refine sum_nbij' (fun z => (mi z.1 z.2.1 z.2.2, mi (i - z.1) (j - z.2.1) (k - z.2.2))) (fun z => (z.1 0, z.1 1, z.1 2)) ?_ ?_ ?_ ?_ ?_
    --> ⊢ ∀ a ∈ …, (mi a.1 a.2.1 a.2.2, mi (i - a.1) (j - a.2.1) (k - a.2.2)) ∈ …
    · simp [mi_ext]; /-> ⊢ ∀ (a a_1 b : ℕ), a ≤ i → a_1 ≤ j → b ≤ k → a + (i - a) = i ∧ a_1 + (j - a_1) = j ∧ b + (k - b) = k -/ omega
    --> ⊢ ∀ a ∈ …, (a.1 0, a.1 1, a.1 2) ∈ range (i + 1) ×ˢ range (j + 1) ×ˢ range (k + 1)
    · simp [mi_ext]; intros; /-> a✝³ b✝ : Fin 3 →₀ ℕ;  a✝² : a✝³ 0 + b✝ 0 = i;  a✝¹ : a✝³ 1 + b✝ 1 = j;  a✝ : a✝³ 2 + b✝ 2 = k  ⊢ a✝³ 0 ≤ i ∧ a✝³ 1 ≤ j ∧ a✝³ 2 ≤ k -/ omega
    --> ⊢ ∀ a ∈ …, ((mi a.1 a.2.1 a.2.2, mi (i - a.1) (j - a.2.1) (k - a.2.2)).1 0, (mi a.1 a.2.1 a.2.2, mi (i - a.1) (j - a.2.1) (k - a.2.2)).1 1, (mi a.1 a.2.1 a.2.2, mi (i - a.1) (j - a.2.1) (k - a.2.2)).1 2) = a
    · simp
    --> ⊢ ∀ a ∈ …, (mi (a.1 0, a.1 1, a.1 2).1 (a.1 0, a.1 1, a.1 2).2.1 (a.1 0, a.1 1, a.1 2).2.2, mi (i - (a.1 0, a.1 1, a.1 2).1) (j - (a.1 0, a.1 1, a.1 2).2.1) (k - (a.1 0, a.1 1, a.1 2).2.2)) = a
    · simp [mi_ext]; intros; /-> a✝³ b✝ : Fin 3 →₀ ℕ;  a✝² : a✝³ 0 + b✝ 0 = i;  a✝¹ : a✝³ 1 + b✝ 1 = j;  a✝ : a✝³ 2 + b✝ 2 = k  ⊢ i - a✝³ 0 = b✝ 0 ∧ j - a✝³ 1 = b✝ 1 ∧ k - a✝³ 2 = b✝ 2 -/ omega
    --> ⊢ ∀ a ∈ …, coeff (mi a.1 a.2.1 a.2.2) p * coeff (mi (i - a.1) (j - a.2.1) (k - a.2.2)) q = coeff (mi a.1 a.2.1 a.2.2, mi (i - a.1) (j - a.2.1) (k - a.2.2)).1 p * coeff (mi a.1 a.2.1 a.2.2, mi (i - a.1) (j - a.2.1) (k - a.2.2)).2 q
    · simp
  --> i j k : ℕ;  h : n₁ + n₂ < i + j + k;  u : ℕ;  x✝² : u ∈ range (i + 1);  v : ℕ
  --> x✝¹ : v ∈ range (j + 1);  w : ℕ;  x✝ : w ∈ range (k + 1)  ⊢ a u v w * b (i - u) (j - v) (k - w) = 0
  by_cases h : n₁ < u + v + w
  --> h : n₁ < u + v + w
  · rw [A.z _ _ _ h, zero_mul]
  --> h : ¬n₁ < u + v + w
  · rw [B.z _ _ _ (by omega), mul_zero]
lemma rep_one : Rep Numerics.one 0 1 :=
  ⟨fun i j k => by simp [Numerics.one, coeff_one, mi_ext, and_assoc, eq_comm], fun i j k h => by rw [Numerics.one, if_neg h.ne']; /-> ⊢ ↑0 = 0 -/ simp⟩
lemma rep_D (e : ℕ) : Rep (Numerics.Dpow e) (2 * e) (Dp ^ e) := by
  induction e with
  --> ⊢ Rep (Numerics.Dpow 0) (2 * 0) (Dp ^ 0)
  | zero => rw [pow_zero]; convert rep_one using 1; funext i j k; rw [Numerics.Dpow]; /-> i j k : ℕ  ⊢ (if 0 = 0 then Numerics.one i j k else ((if i < 2 then 0 else Numerics.Dpow (0 - 1) (i - 2) j k) + if j < 2 then 0 else Numerics.Dpow (0 - 1) i (j - 2) k) + if k < 2 then 0 else Numerics.Dpow (0 - 1) i j (k - 2)) = Numerics.one i j k -/ rfl
  | succ e A =>
    --> A : Rep (Numerics.Dpow e) (2 * e) (Dp ^ e)
    --> ⊢ Rep (Numerics.Dpow (e + 1)) (2 * (e + 1)) (Dp ^ (e + 1))
    refine ⟨fun i j k => ?_, fun i j k h => ?_⟩ <;> rw [Numerics.Dpow, if_neg (by omega), Nat.add_sub_cancel]
    --> i j k : ℕ
    --> ⊢ (((if i < 2 then 0 else Numerics.Dpow e (i - 2) j k) + if j < 2 then 0 else Numerics.Dpow e i (j - 2) k) + if k < 2 then 0 else Numerics.Dpow e i j (k - 2)) = coeff (mi i j k) (Dp ^ (e + 1))
    · rw [pow_succ']; generalize Dp ^ e = p at *; /-> p : P3;  A : Rep (Numerics.Dpow e) (2 * e) p  ⊢ … = coeff (mi i j k) (Dp * p) -/ simp [Dp, add_mul, coX, A.co]
    --> i j k : ℕ;  h : 2 * (e + 1) < i + j + k
    --> ⊢ (((if i < 2 then 0 else Numerics.Dpow e (i - 2) j k) + if j < 2 then 0 else Numerics.Dpow e i (j - 2) k) + if k < 2 then 0 else Numerics.Dpow e i j (k - 2)) = 0
    · split_ifs <;> simp (disch := omega) [A.z]

def Sp : P3 := ∑ i ∈ range (Numerics.order + 1), ∑ j ∈ range (Numerics.order + 1), ∑ k ∈ range (Numerics.order + 1), monomial (mi i j k) (Numerics.S i j k)
lemma rep_S : Rep Numerics.S Numerics.order Sp := by
  have z (i j k) (h : Numerics.order < i + j + k) : Numerics.S i j k = 0 := by simp [Numerics.S, h.not_ge]
  refine ⟨fun i j k => ?_, z⟩
  --> i j k : ℕ  ⊢ Numerics.S i j k = coeff (mi i j k) Sp
  simp only [Sp, coeff_sum, coeff_monomial, mi_ext, mi0, mi1, mi2, ite_and, sum_ite_irrel, sum_const_zero, sum_ite_eq', mem_range]
  --> ⊢ Numerics.S i j k = if i < Numerics.order + 1 then if j < Numerics.order + 1 then if k < Numerics.order + 1 then Numerics.S i j k else 0 else 0 else 0
  split_ifs <;> first | rfl | exact z _ _ _ (by omega)
lemma Sp_sym : Sym fun r => ev r Sp := by
  intro a b c
  --> a b c : ℝ
  --> ⊢ (fun r => (ev r) Sp) ![b, a, c] = (fun r => (ev r) Sp) ![a, b, c] ∧ (fun r => (ev r) Sp) ![a, c, b] = (fun r => (ev r) Sp) ![a, b, c]
  simp [Sp, ev, eval_monomial, Fin.prod_univ_three]
  constructor
  --> ⊢ ∑ x ∈ range (Numerics.order + 1), ∑ x_1 ∈ range (Numerics.order + 1), ∑ x_2 ∈ range (Numerics.order + 1), Numerics.S x x_1 x_2 * ((b - r0) ^ x * (a - r0) ^ x_1 * (c - r0) ^ x_2) = ∑ x ∈ range (Numerics.order + 1), ∑ x_1 ∈ range (Numerics.order + 1), ∑ x_2 ∈ range (Numerics.order + 1), Numerics.S x x_1 x_2 * ((a - r0) ^ x * (b - r0) ^ x_1 * (c - r0) ^ x_2)
  · rw [sum_comm]; refine sum_congr rfl fun i _ => sum_congr rfl fun j _ => sum_congr rfl fun k _ => ?_
    --> i : ℕ;  x✝² : i ∈ range (Numerics.order + 1);  j : ℕ;  x✝¹ : j ∈ range (Numerics.order + 1);  k : ℕ
    --> x✝ : k ∈ range (Numerics.order + 1)
    --> ⊢ Numerics.S j i k * ((b - r0) ^ j * (a - r0) ^ i * (c - r0) ^ k) = Numerics.S i j k * ((a - r0) ^ i * (b - r0) ^ j * (c - r0) ^ k)
    rw [Numerics.S, Numerics.S, min_left_comm, max_left_comm, add_comm j]; /-> ⊢ (if i + j + k ≤ Numerics.order then Numerics.Sdata (min i (min j k)) (max i (max j k)) (i + j + k) else 0) * … = (if i + j + k ≤ Numerics.order then Numerics.Sdata (min i (min j k)) (max i (max j k)) (i + j + k) else 0) * … -/ ring
  --> ⊢ ∑ x ∈ range (Numerics.order + 1), ∑ x_1 ∈ range (Numerics.order + 1), ∑ x_2 ∈ range (Numerics.order + 1), Numerics.S x x_1 x_2 * ((a - r0) ^ x * (c - r0) ^ x_1 * (b - r0) ^ x_2) = ∑ x ∈ range (Numerics.order + 1), ∑ x_1 ∈ range (Numerics.order + 1), ∑ x_2 ∈ range (Numerics.order + 1), Numerics.S x x_1 x_2 * ((a - r0) ^ x * (b - r0) ^ x_1 * (c - r0) ^ x_2)
  · refine sum_congr rfl fun i _ => ?_; rw [sum_comm]; refine sum_congr rfl fun j _ => sum_congr rfl fun k _ => ?_
    --> i : ℕ;  x✝² : i ∈ range (Numerics.order + 1);  j : ℕ;  x✝¹ : j ∈ range (Numerics.order + 1);  k : ℕ
    --> x✝ : k ∈ range (Numerics.order + 1)
    --> ⊢ Numerics.S i k j * ((a - r0) ^ i * (c - r0) ^ k * (b - r0) ^ j) = Numerics.S i j k * ((a - r0) ^ i * (b - r0) ^ j * (c - r0) ^ k)
    rw [Numerics.S, Numerics.S, min_comm k, max_comm k, add_right_comm i]; ring

def bomb (a : Arr3) (n : ℕ) : ℝ := √(∑ i ∈ range (n + 1), ∑ j ∈ range (n - i + 1), a i j (n - i - j) ^ 2 / ((n.choose i : ℝ) * (n - i).choose j))
lemma Rep.bound (A : Rep a n p) (r : R3) : |ev r p| ≤ ∑ m ∈ range (n + 1), bomb a m * √(Dd r) ^ m := by
  have : ev r p = ∑ m ∈ range (n + 1), ∑ i ∈ range (m + 1), ∑ j ∈ range (m - i + 1), a i j (m - i - j) * ((r 0 - r0) ^ i * (r 1 - r0) ^ j * (r 2 - r0) ^ (m - i - j)) := by
    simp only [ev, eval_eq', sum_sigma', Fin.prod_univ_three]
    --> ⊢ ∑ x ∈ support p, coeff x p * ((r 0 - r0) ^ x 0 * (r 1 - r0) ^ x 1 * (r 2 - r0) ^ x 2) = ∑ x ∈ (range (n + 1)).sigma fun a => (range (a + 1)).sigma fun a_1 => range (a - a_1 + 1), a x.snd.fst x.snd.snd (x.fst - x.snd.fst - x.snd.snd) * ((r 0 - r0) ^ x.snd.fst * (r 1 - r0) ^ x.snd.snd * (r 2 - r0) ^ (x.fst - x.snd.fst - x.snd.snd))
    refine sum_of_injOn (fun d => ⟨d 0 + (d 1 + d 2), d 0, d 1⟩) (fun d _ e _ h => ?_) (fun d h => ?_) (fun ⟨m, i, j⟩ h g => ?_) (fun d _ => by simp [A.co])
    --> d : Fin 3 →₀ ℕ;  x✝¹ : d ∈ ↑(support p);  e : Fin 3 →₀ ℕ;  x✝ : e ∈ ↑(support p)
    --> h : (fun d => ⟨d 0 + (d 1 + d 2), ⟨d 0, d 1⟩⟩) d = (fun d => ⟨d 0 + (d 1 + d 2), ⟨d 0, d 1⟩⟩) e
    --> ⊢ d = e
    · simp at h; rw [mi_ext]; /-> h : d 0 + (d 1 + d 2) = e 0 + (e 1 + e 2) ∧ d 0 = e 0 ∧ d 1 = e 1  ⊢ d 0 = e 0 ∧ d 1 = e 1 ∧ d 2 = e 2 -/ omega
    --> d : Fin 3 →₀ ℕ;  h : d ∈ ↑(support p)
    --> ⊢ (fun d => ⟨d 0 + (d 1 + d 2), ⟨d 0, d 1⟩⟩) d ∈ ↑((range (n + 1)).sigma …)
    · have := mt (A.z (d 0) (d 1) (d 2)) (by simpa [A.co] using h)
      --> this : ¬n < d 0 + d 1 + d 2
      simp; /-> ⊢ d 0 + (d 1 + d 2) ≤ n -/ omega
    --> x✝ : (_ : ℕ) × (_ : ℕ) × ℕ;  m i j : ℕ
    --> h : ⟨m, ⟨i, j⟩⟩ ∈ (range (n + 1)).sigma fun a => (range (a + 1)).sigma fun a_1 => range (a - a_1 + 1)
    --> g : ⟨m, ⟨i, j⟩⟩ ∉ (fun d => ⟨d 0 + (d 1 + d 2), ⟨d 0, d 1⟩⟩) '' ↑(support p)
    --> ⊢ a ⟨m, ⟨i, j⟩⟩.snd.fst ⟨m, ⟨i, j⟩⟩.snd.snd (⟨m, ⟨i, j⟩⟩.fst - ⟨m, ⟨i, j⟩⟩.snd.fst - ⟨m, ⟨i, j⟩⟩.snd.snd) * ((r 0 - r0) ^ ⟨m, ⟨i, j⟩⟩.snd.fst * (r 1 - r0) ^ ⟨m, ⟨i, j⟩⟩.snd.snd * (r 2 - r0) ^ (⟨m, ⟨i, j⟩⟩.fst - ⟨m, ⟨i, j⟩⟩.snd.fst - ⟨m, ⟨i, j⟩⟩.snd.snd)) = 0
    · refine mul_eq_zero_of_left (by_contra fun c => g ⟨mi i j (m - i - j), by simpa [A.co] using c, ?_⟩) _
      --> c : ¬a ⟨m, ⟨i, j⟩⟩.snd.fst ⟨m, ⟨i, j⟩⟩.snd.snd (⟨m, ⟨i, j⟩⟩.fst - ⟨m, ⟨i, j⟩⟩.snd.fst - ⟨m, ⟨i, j⟩⟩.snd.snd) = 0
      --> ⊢ (fun d => ⟨d 0 + (d 1 + d 2), ⟨d 0, d 1⟩⟩) (mi i j (m - i - j)) = ⟨m, ⟨i, j⟩⟩
      simp at h ⊢; /-> h : m ≤ n ∧ i ≤ m ∧ j ≤ m - i  ⊢ i + (j + (m - i - j)) = m -/ omega
  rw [this]
  --> ⊢ |∑ m ∈ range (n + 1), ∑ i ∈ range (m + 1), ∑ j ∈ range (m - i + 1), a i j (m - i - j) * ((r 0 - r0) ^ i * (r 1 - r0) ^ j * (r 2 - r0) ^ (m - i - j))| ≤ …
  refine (abs_sum_le_sum_abs _ _).trans (sum_le_sum fun m _ => abs_le_of_sq_le_sq ?_ (by unfold bomb; /-> m : ℕ;  x✝ : m ∈ range (n + 1)  ⊢ 0 ≤ √(∑ i ∈ range (m + 1), ∑ j ∈ range (m - i + 1), a i j (m - i - j) ^ 2 / (↑(m.choose i) * ↑((m - i).choose j))) * √(Dd r) ^ m -/ positivity))
  --> m : ℕ;  x✝ : m ∈ range (n + 1)  ⊢ (∑ i ∈ range (m + 1), …) ^ 2 ≤ (bomb a m * √(Dd r) ^ m) ^ 2
  rw [mul_pow, bomb, Real.sq_sqrt (by positivity), pow_right_comm, Real.sq_sqrt (Dd_nonneg r), Dd, add_assoc]
  --> ⊢ … ≤ (∑ i ∈ range (m + 1), ∑ j ∈ range (m - i + 1), a i j (m - i - j) ^ 2 / (↑(m.choose i) * ↑((m - i).choose j))) * ((r 0 - r0) ^ 2 + ((r 1 - r0) ^ 2 + (r 2 - r0) ^ 2)) ^ m
  conv_rhs => arg 2; simp only [add_pow, mul_sum, sum_mul]
  --> ⊢ … ≤ … * ∑ x ∈ range (m + 1), ∑ i ∈ range (m - x + 1), ((r 0 - r0) ^ 2) ^ x * (((r 1 - r0) ^ 2) ^ i * ((r 2 - r0) ^ 2) ^ (m - x - i) * ↑((m - x).choose i)) * ↑(m.choose x)
  simp only [sum_sigma']
  refine sum_sq_le_sum_mul_sum_of_sq_le_mul _ (fun _ _ => by positivity) (fun _ _ => by positivity) fun ⟨i, j⟩ h => le_of_eq ?_
  --> x✝ : (_ : ℕ) × ℕ;  i j : ℕ;  h : ⟨i, j⟩ ∈ (range (m + 1)).sigma fun a => range (m - a + 1)  ⊢ (long)
  simp at h
  --> h : i ≤ m ∧ j ≤ m - i  ⊢ (long)
  have := Nat.choose_pos h.1; have := Nat.choose_pos h.2
  --> this✝ : 0 < m.choose i;  this : 0 < (m - i).choose j  ⊢ (long)
  simp only [pow_right_comm _ 2]; /-> ⊢ (a i j (m - i - j) * …) ^ 2 = … * (((r 0 - r0) ^ i) ^ 2 * (((r 1 - r0) ^ j) ^ 2 * ((r 2 - r0) ^ (m - i - j)) ^ 2 * ↑((m - i).choose j)) * ↑(m.choose i)) -/ field_simp

def remDeg : ℕ := max (2 * Numerics.order + 3) (2 * Numerics.steep + 5)
open Numerics in
def trapP : P3 := C (1 / 6) * (rp 0 * (rp 0 * 1) + rp 1 * (rp 1 * 1) + rp 2 * (rp 2 * 1)) - (C level * 1 + C tilt * Dp ^ 1 + C wall * Dp ^ steep)
def sideTerm (r : R3) (l m n : Fin 3) : ℝ :=
  2 * (r 0 * r 1 * r 2) * (ev r (pderiv l (pderiv l Sp)) - ev r (pderiv l Sp) ^ 2) + 2 * r m * r n * ev r (pderiv l Sp)
    + r n * (r l ^ 2 + r m ^ 2 - r n ^ 2) * (ev r (pderiv m (pderiv l Sp)) - ev r (pderiv l Sp) * ev r (pderiv m Sp))
def remV (r : R3) : ℝ := r 0 * r 1 * r 2 * ((r 0 ^ 2 + r 1 ^ 2 + r 2 ^ 2) / 6 - (Numerics.level + Numerics.tilt * Dd r + Numerics.wall * Dd r ^ Numerics.steep))
  + r 0 * r 1 + r 1 * r 2 + r 2 * r 0 + Numerics.h ^ 2 / 2 * (sideTerm r 0 1 2 + sideTerm r 1 2 0 + sideTerm r 2 0 1)

lemma pd_comm {n} (i j : Fin n) (p : MvPolynomial (Fin n) ℝ) : pderiv i (pderiv j p) = pderiv j (pderiv i p) := by
  by_cases h : i = j; /-> h : i = j -/ · rw [h]
  --> h : ¬i = j
  ext m; simp [coeff_pderiv, h, Ne.symm h, add_right_comm m]; /-> m : Fin n →₀ ℕ  ⊢ coeff ((m + fun₀ | i => 1) + fun₀ | j => 1) p * (↑(m j) + 1) * (↑(m i) + 1) = coeff ((m + fun₀ | i => 1) + fun₀ | j => 1) p * (↑(m i) + 1) * (↑(m j) + 1) -/ ring

end W
end

noncomputable section
namespace W
lemma rep_u0 : Rep Numerics.u0 (Numerics.order) (MvPolynomial.pderiv 0 (Sp)) := rep_S.d0
lemma rep_u1 : Rep Numerics.u1 (Numerics.order) (MvPolynomial.pderiv 1 (Sp)) := rep_S.d1
lemma rep_u2 : Rep Numerics.u2 (Numerics.order + 1) (rp 0 * (MvPolynomial.pderiv 0 (Sp))) := rep_u0.m0
lemma rep_u3 : Rep Numerics.u3 (Numerics.order + 1 + 1) (rp 1 * (rp 0 * (MvPolynomial.pderiv 0 (Sp)))) := rep_u2.m1
lemma rep_u4 : Rep Numerics.u4 (Numerics.order + 1 + 1 + 1) (rp 2 * (rp 1 * (rp 0 * (MvPolynomial.pderiv 0 (Sp))))) := rep_u3.m2
lemma rep_u5 : Rep Numerics.u5 (Numerics.order + 3) ((rp 2 * (rp 1 * (rp 0 * (MvPolynomial.pderiv 0 (Sp))))) + (rp 2 * (rp 1 * (rp 0 * (MvPolynomial.pderiv 0 (Sp)))))) := rep_u4.add rep_u4
lemma rep_u6 : Rep Numerics.u6 (Numerics.order + 1) (rp 2 * (MvPolynomial.pderiv 1 (Sp))) := rep_u1.m2
lemma rep_u7 : Rep Numerics.u7 (Numerics.order + 1 + 1) (rp 0 * (rp 2 * (MvPolynomial.pderiv 1 (Sp)))) := rep_u6.m0
lemma rep_u8 : Rep Numerics.u8 (Numerics.order + 1 + 1 + 1) (rp 0 * (rp 0 * (rp 2 * (MvPolynomial.pderiv 1 (Sp))))) := rep_u7.m0
lemma rep_u9 : Rep Numerics.u9 (Numerics.order + 1 + 1) (rp 1 * (rp 2 * (MvPolynomial.pderiv 1 (Sp)))) := rep_u6.m1
lemma rep_u10 : Rep Numerics.u10 (Numerics.order + 1 + 1 + 1) (rp 1 * (rp 1 * (rp 2 * (MvPolynomial.pderiv 1 (Sp))))) := rep_u9.m1
lemma rep_u11 : Rep Numerics.u11 (Numerics.order + 3) ((rp 0 * (rp 0 * (rp 2 * (MvPolynomial.pderiv 1 (Sp))))) + (rp 1 * (rp 1 * (rp 2 * (MvPolynomial.pderiv 1 (Sp)))))) := rep_u8.add rep_u10
lemma rep_u12 : Rep Numerics.u12 (Numerics.order + 3) (((rp 2 * (rp 1 * (rp 0 * (MvPolynomial.pderiv 0 (Sp))))) + (rp 2 * (rp 1 * (rp 0 * (MvPolynomial.pderiv 0 (Sp)))))) + ((rp 0 * (rp 0 * (rp 2 * (MvPolynomial.pderiv 1 (Sp))))) + (rp 1 * (rp 1 * (rp 2 * (MvPolynomial.pderiv 1 (Sp))))))) := rep_u5.add rep_u11
lemma rep_u13 : Rep Numerics.u13 (Numerics.order + 1 + 1) (rp 2 * (rp 2 * (MvPolynomial.pderiv 1 (Sp)))) := rep_u6.m2
lemma rep_u14 : Rep Numerics.u14 (Numerics.order + 1 + 1 + 1) (rp 2 * (rp 2 * (rp 2 * (MvPolynomial.pderiv 1 (Sp))))) := rep_u13.m2
lemma rep_u15 : Rep Numerics.u15 (Numerics.order + 3) ((((rp 2 * (rp 1 * (rp 0 * (MvPolynomial.pderiv 0 (Sp))))) + (rp 2 * (rp 1 * (rp 0 * (MvPolynomial.pderiv 0 (Sp)))))) + ((rp 0 * (rp 0 * (rp 2 * (MvPolynomial.pderiv 1 (Sp))))) + (rp 1 * (rp 1 * (rp 2 * (MvPolynomial.pderiv 1 (Sp))))))) - (rp 2 * (rp 2 * (rp 2 * (MvPolynomial.pderiv 1 (Sp)))))) := rep_u12.sub rep_u14
lemma rep_u16 : Rep Numerics.u16 (Numerics.order) (MvPolynomial.pderiv 1 (MvPolynomial.pderiv 0 (Sp))) := rep_u0.d1
lemma rep_u17 : Rep Numerics.u17 (Numerics.order) (MvPolynomial.pderiv 0 (MvPolynomial.pderiv 0 (Sp))) := rep_u0.d0
lemma rep_u18 : Rep Numerics.u18 (Numerics.order + 1) (rp 0 * (MvPolynomial.pderiv 0 (MvPolynomial.pderiv 0 (Sp)))) := rep_u17.m0
lemma rep_u19 : Rep Numerics.u19 (Numerics.order + 1 + 1) (rp 1 * (rp 0 * (MvPolynomial.pderiv 0 (MvPolynomial.pderiv 0 (Sp))))) := rep_u18.m1
lemma rep_u20 : Rep Numerics.u20 (Numerics.order + 1 + 1 + 1) (rp 2 * (rp 1 * (rp 0 * (MvPolynomial.pderiv 0 (MvPolynomial.pderiv 0 (Sp)))))) := rep_u19.m2
lemma rep_u21 : Rep Numerics.u21 (Numerics.order + 3) ((rp 2 * (rp 1 * (rp 0 * (MvPolynomial.pderiv 0 (MvPolynomial.pderiv 0 (Sp)))))) + (rp 2 * (rp 1 * (rp 0 * (MvPolynomial.pderiv 0 (MvPolynomial.pderiv 0 (Sp))))))) := rep_u20.add rep_u20
lemma rep_u22 : Rep Numerics.u22 (Numerics.order + 1) (rp 2 * (MvPolynomial.pderiv 1 (MvPolynomial.pderiv 0 (Sp)))) := rep_u16.m2
lemma rep_u23 : Rep Numerics.u23 (Numerics.order + 1 + 1) (rp 0 * (rp 2 * (MvPolynomial.pderiv 1 (MvPolynomial.pderiv 0 (Sp))))) := rep_u22.m0
lemma rep_u24 : Rep Numerics.u24 (Numerics.order + 1 + 1 + 1) (rp 0 * (rp 0 * (rp 2 * (MvPolynomial.pderiv 1 (MvPolynomial.pderiv 0 (Sp)))))) := rep_u23.m0
lemma rep_u25 : Rep Numerics.u25 (Numerics.order + 1 + 1) (rp 1 * (rp 2 * (MvPolynomial.pderiv 1 (MvPolynomial.pderiv 0 (Sp))))) := rep_u22.m1
lemma rep_u26 : Rep Numerics.u26 (Numerics.order + 1 + 1 + 1) (rp 1 * (rp 1 * (rp 2 * (MvPolynomial.pderiv 1 (MvPolynomial.pderiv 0 (Sp)))))) := rep_u25.m1
lemma rep_u27 : Rep Numerics.u27 (Numerics.order + 3) ((rp 0 * (rp 0 * (rp 2 * (MvPolynomial.pderiv 1 (MvPolynomial.pderiv 0 (Sp)))))) + (rp 1 * (rp 1 * (rp 2 * (MvPolynomial.pderiv 1 (MvPolynomial.pderiv 0 (Sp))))))) := rep_u24.add rep_u26
lemma rep_u28 : Rep Numerics.u28 (Numerics.order + 3) (((rp 2 * (rp 1 * (rp 0 * (MvPolynomial.pderiv 0 (MvPolynomial.pderiv 0 (Sp)))))) + (rp 2 * (rp 1 * (rp 0 * (MvPolynomial.pderiv 0 (MvPolynomial.pderiv 0 (Sp))))))) + ((rp 0 * (rp 0 * (rp 2 * (MvPolynomial.pderiv 1 (MvPolynomial.pderiv 0 (Sp)))))) + (rp 1 * (rp 1 * (rp 2 * (MvPolynomial.pderiv 1 (MvPolynomial.pderiv 0 (Sp)))))))) := rep_u21.add rep_u27
lemma rep_u29 : Rep Numerics.u29 (Numerics.order + 1 + 1) (rp 2 * (rp 2 * (MvPolynomial.pderiv 1 (MvPolynomial.pderiv 0 (Sp))))) := rep_u22.m2
lemma rep_u30 : Rep Numerics.u30 (Numerics.order + 1 + 1 + 1) (rp 2 * (rp 2 * (rp 2 * (MvPolynomial.pderiv 1 (MvPolynomial.pderiv 0 (Sp)))))) := rep_u29.m2
lemma rep_u31 : Rep Numerics.u31 (Numerics.order + 3) ((((rp 2 * (rp 1 * (rp 0 * (MvPolynomial.pderiv 0 (MvPolynomial.pderiv 0 (Sp)))))) + (rp 2 * (rp 1 * (rp 0 * (MvPolynomial.pderiv 0 (MvPolynomial.pderiv 0 (Sp))))))) + ((rp 0 * (rp 0 * (rp 2 * (MvPolynomial.pderiv 1 (MvPolynomial.pderiv 0 (Sp)))))) + (rp 1 * (rp 1 * (rp 2 * (MvPolynomial.pderiv 1 (MvPolynomial.pderiv 0 (Sp)))))))) - (rp 2 * (rp 2 * (rp 2 * (MvPolynomial.pderiv 1 (MvPolynomial.pderiv 0 (Sp))))))) := rep_u28.sub rep_u30
lemma rep_u32 : Rep Numerics.u32 (Numerics.order + 1) (rp 1 * (MvPolynomial.pderiv 0 (Sp))) := rep_u0.m1
lemma rep_u33 : Rep Numerics.u33 (Numerics.order + 1 + 1) (rp 2 * (rp 1 * (MvPolynomial.pderiv 0 (Sp)))) := rep_u32.m2
lemma rep_u34 : Rep Numerics.u34 (Numerics.order + 3) ((rp 2 * (rp 1 * (MvPolynomial.pderiv 0 (Sp)))) + (rp 2 * (rp 1 * (MvPolynomial.pderiv 0 (Sp))))) := rep_u33.add rep_u33

-- Left out here: 62 repetitive declarations (rep_u35, rep_u36, rep_u37, …, rep_u96).
lemma rep_u97 : Rep Numerics.u97 (0 + 1) (rp 0 * (1)) := rep_one.m0
lemma rep_u98 : Rep Numerics.u98 (0 + 1 + 1) (rp 0 * (rp 0 * (1))) := rep_u97.m0
lemma rep_u99 : Rep Numerics.u99 (0 + 1) (rp 1 * (1)) := rep_one.m1
lemma rep_u100 : Rep Numerics.u100 (0 + 1 + 1) (rp 1 * (rp 1 * (1))) := rep_u99.m1
lemma rep_u101 : Rep Numerics.u101 (0 + 1) (rp 2 * (1)) := rep_one.m2
lemma rep_u102 : Rep Numerics.u102 (0 + 1 + 1) (rp 2 * (rp 2 * (1))) := rep_u101.m2
lemma rep_u103 : Rep Numerics.u103 (0 + 1 + 1) (rp 1 * (rp 0 * (1))) := rep_u97.m1
lemma rep_u104 : Rep Numerics.u104 (0 + 1 + 1) (rp 2 * (rp 1 * (1))) := rep_u99.m2
lemma rep_u105 : Rep Numerics.u105 (0 + 1 + 1) (rp 0 * (rp 2 * (1))) := rep_u101.m0
lemma rep_trap : Rep Numerics.trap (2 * Numerics.steep + 2) trapP :=
  ((Rep.add (n := 2) (Rep.add (n := 2) rep_u98 rep_u100) rep_u102).smul _).sub
    (Rep.add (n := 2 * Numerics.steep + 2) (Rep.add (n := 2) (rep_one.smul _) ((rep_D 1).smul _)) ((rep_D Numerics.steep).smul _))
lemma rep_u106 : Rep Numerics.u106 (2 * Numerics.steep + 2 + 1) (rp 0 * (trapP)) := rep_trap.m0
lemma rep_u107 : Rep Numerics.u107 (2 * Numerics.steep + 2 + 1 + 1) (rp 1 * (rp 0 * (trapP))) := rep_u106.m1
lemma rep_u108 : Rep Numerics.u108 (2 * Numerics.steep + 2 + 1 + 1 + 1) (rp 2 * (rp 1 * (rp 0 * (trapP)))) := rep_u107.m2
lemma rep_rem : ∃ p, Rep Numerics.rem remDeg p ∧ ∀ r : R3, ev r p = remV r := by
  have o : 2 * Numerics.order + 3 ≤ remDeg := le_max_left ..
  have t : 2 * Numerics.steep + 5 ≤ remDeg := le_max_right ..
  refine ⟨_, Rep.cut (Rep.add (n := remDeg) (Rep.add (n := remDeg) rep_u108 (Rep.add (n := 2) (Rep.add (n := 2) rep_u103 rep_u104) rep_u105))
    ((Rep.sub (n := remDeg) (Rep.add (n := remDeg) (Rep.add (n := remDeg) rep_u35 rep_u68) rep_u96)
      (Rep.add (n := remDeg) (Rep.add (n := remDeg) (rep_u0.mul rep_u15) (rep_u1.mul rep_u50)) (rep_u36.mul rep_u78))).smul (Numerics.h ^ 2 / 2))), fun r => ?_⟩
  --> r : R3  ⊢ (long)
  simp only [trapP, map_add, map_sub, map_mul, map_pow, map_one, ev_C, ev_rp, ev_D, remV, sideTerm, Nat.cast_ofNat, Nat.cast_one]
  ring
end W
end

/-! ## The local energy of the comparison function -/
noncomputable section
open MvPolynomial Finset
namespace W
open Numerics (level tilt wall steep radius slope spare loss second low high)
variable {x : X3}

lemma vmin_eq : Numerics.vmin = Vmin := by simp [Numerics.vmin, Vmin, side_eq]

lemma rem_ge (R0 : 0 ≤ radius) (R1 : radius < r0) {r : R3} (h : Dd r ≤ radius ^ 2) :
    -(low + high * Dd r ^ steep) ≤ remV r / (r 0 * r 1 * r 2) := by
  obtain ⟨p, A, e⟩ := rep_rem
  --> p : P3;  A : Rep Numerics.rem remDeg p;  e : ∀ (r : R3), (ev r) p = remV r
  have b := A.bound r; rw [e] at b
  --> b : |remV r| ≤ ∑ m ∈ range (remDeg + 1), bomb Numerics.rem m * √(Dd r) ^ m
  have d := Real.sqrt_le_iff.2 ⟨R0, h⟩
  --> d : √(Dd r) ≤ radius
  have c := sub_pos.2 R1
  --> c : 0 < r0 - radius
  have l := fun l => (Dd_le R0 h l).1
  --> l : ∀ (l : Fin 3), r0 - radius ≤ r l
  have p (i) := c.trans_le (l i)
  --> A : Rep Numerics.rem remDeg p✝;  e : ∀ (r : R3), (ev r) p✝ = remV r;  p : ∀ (i : Fin 3), 0 < r i
  have := p 0; have := p 1; have := p 2
  --> this✝¹ : 0 < r 0;  this✝ : 0 < r 1;  this : 0 < r 2
  refine (abs_le.1 ?_).1
  --> ⊢ |remV r / (r 0 * r 1 * r 2)| ≤ low + high * Dd r ^ steep
  rw [abs_div, abs_of_pos (a := r 0 * _ * _) (by positivity), low, high, div_mul_eq_mul_div, ← add_div, sum_mul, ← sum_add_distrib]
  --> ⊢ |remV r| / (r 0 * r 1 * r 2) ≤ (∑ x ∈ range Numerics.span, ((if x < 2 * steep then Numerics.remnorm x * radius ^ x else 0) + (if x < 2 * steep then 0 else Numerics.remnorm x * radius ^ (x - 2 * steep)) * Dd r ^ steep)) / (Numerics.side - radius) ^ 3
  refine le_trans (div_le_div_of_nonneg_left (abs_nonneg _) (pow_pos c 3) (by rw [pow_three']; gcongr <;> exact l _)) ?_
  --> ⊢ |remV r| / (r0 - radius) ^ 3 ≤ …
  rw [side_eq]; gcongr
  --> ⊢ |remV r| ≤ ∑ x ∈ range Numerics.span, …
  refine b.trans (sum_le_sum fun m _ => ?_)
  --> m : ℕ;  x✝ : m ∈ range (remDeg + 1)
  --> ⊢ bomb Numerics.rem m * √(Dd r) ^ m ≤ (if m < 2 * steep then Numerics.remnorm m * radius ^ m else 0) + (if m < 2 * steep then 0 else Numerics.remnorm m * radius ^ (m - 2 * steep)) * Dd r ^ steep
  rw [show Numerics.remnorm m = bomb Numerics.rem m from rfl]
  --> ⊢ bomb Numerics.rem m * √(Dd r) ^ m ≤ (if m < 2 * steep then bomb Numerics.rem m * radius ^ m else 0) + (if m < 2 * steep then 0 else bomb Numerics.rem m * radius ^ (m - 2 * steep)) * Dd r ^ steep
  have : 0 ≤ bomb Numerics.rem m := Real.sqrt_nonneg _
  split_ifs with k <;> simp only [Nat.cast_zero, zero_mul, add_zero, zero_add]
  --> k : m < 2 * steep  ⊢ bomb Numerics.rem m * √(Dd r) ^ m ≤ bomb Numerics.rem m * radius ^ m
  · gcongr
  --> k : ¬m < 2 * steep
  --> ⊢ bomb Numerics.rem m * √(Dd r) ^ m ≤ bomb Numerics.rem m * radius ^ (m - 2 * steep) * Dd r ^ steep
  · rw [← pow_sub_mul_pow √(Dd r) (not_lt.1 k), pow_mul, Real.sq_sqrt (Dd_nonneg r), mul_assoc]; have := Dd_nonneg r; /-> this : 0 ≤ Dd r  ⊢ bomb Numerics.rem m * (√(Dd r) ^ (m - 2 * steep) * Dd r ^ steep) ≤ bomb Numerics.rem m * (radius ^ (m - 2 * steep) * Dd r ^ steep) -/ gcongr

theorem local_energy (hh : Numerics.h = hbar) (k E : ℝ) (hx : x ∈ Om 3) : ContDiffAt ℝ 2 (comp k fun r => ev r Sp) x ∧
    (0 ≤ radius → radius < r0 → high ≤ wall → Dd (rr x) ≤ radius ^ 2 → ∀ U,
      U ≤ level + tilt * Dd (rr x) - low + 6 * hbar ^ 2 * k + (1 / 6 - 6 * hbar ^ 2 * k ^ 2) * cm x - E →
      U * comp k (fun r => ev r Sp) x ≤ Ham E (comp k fun r => ev r Sp) x) := by
  have j := ((Jet.poly (jet_Y hx) Sp).smul (-1)).exp
  simp only [Fin.sum_univ_three, nv_smul, nv_add, nv_nv hx] at j
  obtain ⟨v, J⟩ := (jet_full hx j k).1
  --> v : Dir 3 → ℝ
  change Jet (comp k fun r => ev r Sp) _ _ _ at J
  refine ⟨J.c2, fun R0 R1 hw h U hU => ?_⟩
  --> R0 : 0 ≤ radius;  R1 : radius < r0;  hw : high ≤ wall;  h : Dd (rr x) ≤ radius ^ 2;  U : ℝ
  --> hU : U ≤ level + tilt * Dd (rr x) - low + 6 * hbar ^ 2 * k + (1 / 6 - 6 * hbar ^ 2 * k ^ 2) * cm x - E
  --> ⊢ U * comp k (fun r => (ev r) Sp) x ≤ Ham E (comp k fun r => (ev r) Sp) x
  have b := rem_ge R0 R1 h
  --> b : -(low + high * Dd (rr x) ^ steep) ≤ remV (rr x) / (rr x 0 * rr x 1 * rr x 2)
  have w := mul_le_mul_of_nonneg_right hw (pow_nonneg (Dd_nonneg (rr x)) steep)
  --> w : high * Dd (rr x) ^ steep ≤ wall * Dd (rr x) ^ steep
  refine (mul_le_mul_of_nonneg_right (show U ≤ level + tilt * Dd (rr x) + wall * Dd (rr x) ^ steep + remV (rr x) / (rr x 0 * rr x 1 * rr x 2)
    + 6 * hbar ^ 2 * k + (1 / 6 - 6 * hbar ^ 2 * k ^ 2) * cm x - E by linarith) (by unfold comp; positivity)).trans_eq ?_
  --> ⊢ (level + tilt * Dd (rr x) + wall * Dd (rr x) ^ steep + remV (rr x) / (rr x 0 * rr x 1 * rr x 2) + 6 * hbar ^ 2 * k + (1 / 6 - 6 * hbar ^ 2 * k ^ 2) * cm x - E) * comp k (fun r => (ev r) Sp) x = Ham E (comp k fun r => (ev r) Sp) x
  rw [Ham, J.lap]; clear j J b w hU
  have := rr_pos hx 0; have := rr_pos hx 1; have := rr_pos hx 2
  --> this✝¹ : 0 < rr x 0;  this✝ : 0 < rr x 1;  this : 0 < rr x 2  ⊢ (long)
  simp [pot_rr, pair, comp, remV, sideTerm, ev, hh, met, pd_comm (1 : Fin 3) 0, pd_comm (2 : Fin 3) 0, pd_comm (2 : Fin 3) 1]
  field_simp; ring

def WellFacts : Prop := 0 ≤ radius ∧ radius < Numerics.side ∧ high ≤ wall ∧ 0 < Numerics.slope ∧ 0 < spare ∧ 6 * second ≤ radius ^ 2 ∧
  6 * (spare + 6 * Numerics.h ^ 2 * Numerics.slope ^ 2) * (Numerics.side + radius) ≤ 3 * Numerics.side + radius ∧
  8 * spare / Numerics.slope * Real.exp (2 * Numerics.slope * ((second + loss) / spare - radius ^ 2) - 1) ≤ loss
lemma WellFacts.use (A : WellFacts) (hh : Numerics.h = hbar) : radius < r0 ∧ high ≤ wall ∧ Cutoff second radius Numerics.slope spare loss := by
  rw [WellFacts, hh, side_eq] at A
  --> A : 0 ≤ radius ∧ radius < r0 ∧ high ≤ wall ∧ 0 < Numerics.slope ∧ 0 < spare ∧ 6 * second ≤ radius ^ 2 ∧ 6 * (spare + 6 * hbar ^ 2 * Numerics.slope ^ 2) * (r0 + radius) ≤ 3 * r0 + radius ∧ 8 * spare / Numerics.slope * Real.exp (2 * Numerics.slope * ((second + loss) / spare - radius ^ 2) - 1) ≤ loss
  obtain ⟨a, b, c, d, e, f, g, h⟩ := A
  --> a : 0 ≤ radius;  b : radius < r0;  c : high ≤ wall;  d : 0 < Numerics.slope;  e : 0 < spare
  --> f : 6 * second ≤ radius ^ 2
  --> g : 6 * (spare + 6 * hbar ^ 2 * Numerics.slope ^ 2) * (r0 + radius) ≤ 3 * r0 + radius
  --> h : 8 * spare / Numerics.slope * Real.exp (2 * Numerics.slope * ((second + loss) / spare - radius ^ 2) - 1) ≤ loss
  exact ⟨b, c, a, d, e, f, g, h⟩

/-- The bound from IMS localization and the local energy alone. -/
theorem plain {b : ℝ} (hh : Numerics.h = hbar) (A : WellFacts)
    (B : 0 ≤ tilt ∧ Numerics.vmin + second + loss + low ≤ level + Numerics.h ∧ b ≤ second) : Claim b := by
  obtain ⟨R1, hw, C⟩ := A.use hh
  --> R1 : radius < r0;  hw : high ≤ wall;  C : Cutoff second radius Numerics.slope spare loss
  rw [hh, vmin_eq] at B
  --> B : 0 ≤ tilt ∧ Vmin + second + loss + low ≤ level + hbar ∧ b ≤ second
  have hb : 0 < hbar := by unfold hbar; norm_num
  obtain ⟨a, H⟩ := localize (U := fun _ => 0) C (fun x hx => (local_energy hh (6 * hbar)⁻¹ 0 hx).1) (fun x => by unfold comp; positivity) continuous_const
    fun x hx h => (local_energy hh _ _ hx).2 C.R0 R1 hw h _ (by
      --> x : Conf 3;  hx : x ∈ Om 3;  h : Dd (rr x) ≤ radius ^ 2
      --> ⊢ 0 + loss ≤ level + tilt * Dd (rr x) - low + 6 * hbar ^ 2 * (6 * hbar)⁻¹ + (1 / 6 - 6 * hbar ^ 2 * (6 * hbar)⁻¹ ^ 2) * cm x - (Vmin + second)
      rw [show 6 * hbar ^ 2 * (6 * hbar)⁻¹ = hbar by field_simp, show 6 * hbar ^ 2 * (6 * hbar)⁻¹ ^ 2 = 1 / 6 by field_simp]
      --> ⊢ 0 + loss ≤ level + tilt * Dd (rr x) - low + hbar + (1 / 6 - 1 / 6) * cm x - (Vmin + second)
      linarith [mul_nonneg B.1 (Dd_nonneg (rr x))])
  --> a : ℝ → ℝ
  --> H : ∀ (f : Conf 3 → ℝ), Test f → ∀ (u : Conf 3 → ℝ), (u = fun x => f x * (a (Dd (rr x)) / comp (6 * hbar)⁻¹ (fun r => (ev r) Sp) x)) → Test u ∧ (∫ (x : Conf 3), u x ^ 2 * (comp (6 * hbar)⁻¹ (fun r => (ev r) Sp) x ^ 2 * 0)) + hbar ^ 2 / 2 * ∫ (x : Conf 3), Gam u u x * comp (6 * hbar)⁻¹ (fun r => (ev r) Sp) x ^ 2 ≤ Form (Vmin + second) f f
  have c : Claim second := claim_of fun f hf _ => le_trans (by
    --> f : X3 → ℝ;  hf : Test f;  x✝ : Anti f
    --> ⊢ 0 ≤ (∫ (x : Conf 3), (f x * (a (Dd (rr x)) / comp (6 * hbar)⁻¹ (fun r => (ev r) Sp) x)) ^ 2 * (comp (6 * hbar)⁻¹ (fun r => (ev r) Sp) x ^ 2 * 0)) + hbar ^ 2 / 2 * ∫ (x : Conf 3), Gam (fun x => f x * (a (Dd (rr x)) / comp (6 * hbar)⁻¹ (fun r => (ev r) Sp) x)) (fun x => f x * (a (Dd (rr x)) / comp (6 * hbar)⁻¹ (fun r => (ev r) Sp) x)) x * comp (6 * hbar)⁻¹ (fun r => (ev r) Sp) x ^ 2
    simp only [mul_zero, MeasureTheory.integral_zero, zero_add]
    --> ⊢ 0 ≤ hbar ^ 2 / 2 * ∫ (x : Conf 3), Gam (fun x => f x * (a (Dd (rr x)) / comp (6 * hbar)⁻¹ (fun r => (ev r) Sp) x)) (fun x => f x * (a (Dd (rr x)) / comp (6 * hbar)⁻¹ (fun r => (ev r) Sp) x)) x * comp (6 * hbar)⁻¹ (fun r => (ev r) Sp) x ^ 2
    exact mul_nonneg (by positivity) (MeasureTheory.integral_nonneg fun x => mul_nonneg (Gam_nonneg ..) (sq_nonneg _))) (H f hf _ rfl).2
  exact fun ψ s => (c ψ s).imp fun x h => ⟨h.1, by linarith⟩

end W
end

/-! ## The second level -/
noncomputable section
open Finset
namespace W
open Numerics (level tilt wall radius slope spare loss second low high mix ring curve gauss wobble side vmin)

theorem second_gap (hh : Numerics.h = hbar) (A : WellFacts)
    (B : 0 < mix ∧ 0 ≤ ring ∧ ring ^ 2 ≤ 0.024 ∧ ring ^ 2 ≤ mix ∧ 0 ≤ tilt ∧ 0 ≤ curve ∧ 0 ≤ gauss ∧ gauss ≤ curve * mix ∧
      tilt * mix + 6 * Numerics.h ^ 2 * gauss ^ 2 ≤ 1 / 6 ∧ vmin + second + loss + low ≤ level + 6 * Numerics.h ^ 2 * gauss + tilt * ring ^ 2 ∧
      tilt * ring ^ 2 * Real.exp wobble ^ 2 * 3793 ≤ Numerics.h ^ 2 / 2 * Real.exp (-(curve * ring ^ 2 + wobble)) ^ 2) : Gap (Vmin + second) := by
  obtain ⟨R1, hw, C⟩ := A.use hh
  --> R1 : radius < r0;  hw : high ≤ wall;  C : Cutoff second radius Numerics.slope spare loss
  rw [hh, vmin_eq] at B
  --> B : 0 < mix ∧ 0 ≤ ring ∧ ring ^ 2 ≤ 24e-3 ∧ ring ^ 2 ≤ mix ∧ 0 ≤ tilt ∧ 0 ≤ curve ∧ 0 ≤ gauss ∧ gauss ≤ curve * mix ∧ tilt * mix + 6 * hbar ^ 2 * gauss ^ 2 ≤ 1 / 6 ∧ Vmin + second + loss + low ≤ level + 6 * hbar ^ 2 * gauss + tilt * ring ^ 2 ∧ … ≤ hbar ^ 2 / 2 * …
  obtain ⟨m0, g0, d1, d2, t0, c0, k0, k1, cmx, lev, small⟩ := B
  --> m0 : 0 < mix;  g0 : 0 ≤ ring;  d1 : ring ^ 2 ≤ 24e-3;  d2 : ring ^ 2 ≤ mix;  t0 : 0 ≤ tilt
  --> c0 : 0 ≤ curve;  k0 : 0 ≤ gauss;  k1 : gauss ≤ curve * mix
  --> cmx : tilt * mix + 6 * hbar ^ 2 * gauss ^ 2 ≤ 1 / 6
  --> lev : Vmin + second + loss + low ≤ level + 6 * hbar ^ 2 * gauss + tilt * ring ^ 2
  --> small : tilt * ring ^ 2 * Real.exp wobble ^ 2 * 3793 ≤ hbar ^ 2 / 2 * Real.exp (-(curve * ring ^ 2 + wobble)) ^ 2
  refine gap_of (k := gauss) (lo := -wobble) (hi := curve * ring ^ 2 + wobble) C Sp_sym (fun x hx => (local_energy hh _ 0 hx).1)
    (fun x hx h => (local_energy hh _ _ hx).2 C.R0 R1 hw h _ ?_) m0 d1 d2 (sq_nonneg _) t0 (fun x hx => ?_) (by rwa [neg_neg])
  --> x : Conf 3;  hx : x ∈ Om 3;  h : Dd (rr x) ≤ radius ^ 2
  --> ⊢ tilt * (Dd (rr x) + mix * cm x - ring ^ 2) + loss ≤ level + tilt * Dd (rr x) - low + 6 * hbar ^ 2 * gauss + (1 / 6 - 6 * hbar ^ 2 * gauss ^ 2) * cm x - (Vmin + second)
  · linarith [mul_le_mul_of_nonneg_right cmx (cm_nonneg x)]
  --> x : X3;  hx : x ∈ Ring mix (ring ^ 2)
  --> ⊢ -wobble ≤ gauss * cm x + (ev (rr x)) Sp ∧ gauss * cm x + (ev (rr x)) Sp ≤ curve * ring ^ 2 + wobble
  have h : _ ≤ ring ^ 2 := hx
  --> h : Dd (rr x) + mix * cm x ≤ ring ^ 2
  have n := cm_nonneg x
  --> n : 0 ≤ cm x
  have b := Rep.bound (a := Numerics.Srest) (n := Numerics.order + 2) (rep_S.sub ((rep_D 1).smul curve)) (rr x)
  --> b : |(ev (rr x)) (Sp - MvPolynomial.C curve * Dp ^ 1)| ≤ ∑ m ∈ range (Numerics.order + 2 + 1), bomb Numerics.Srest m * √(Dd (rr x)) ^ m
  have d : √(Dd (rr x)) ≤ ring := Real.sqrt_le_iff.2 ⟨g0, by linarith [mul_nonneg m0.le n]⟩
  have w : _ ≤ wobble := b.trans (sum_le_sum fun m _ => mul_le_mul_of_nonneg_left (pow_le_pow_left₀ (Real.sqrt_nonneg _) d m) (Real.sqrt_nonneg _))
  --> w : |(ev (rr x)) (Sp - MvPolynomial.C curve * Dp ^ 1)| ≤ wobble
  rw [map_sub, map_mul, ev_C, pow_one, ev_D, abs_le] at w
  --> w : -wobble ≤ (ev (rr x)) Sp - curve * Dd (rr x) ∧ (ev (rr x)) Sp - curve * Dd (rr x) ≤ wobble
  constructor <;> linarith [mul_nonneg k0 n, mul_nonneg c0 (Dd_nonneg (rr x)), mul_le_mul_of_nonneg_left h c0, mul_le_mul_of_nonneg_right k1 n]

end W
end

/-! ## The trial function's residual, in terms of its coefficients -/
noncomputable section
open Finset
namespace W
open Numerics (lower walk shape scale large stencil top nr pa pm reach deg radial xG xK xU width rscale rlarge band eigen energy0)
variable {y τ : ℝ}

lemma common_pos (c s w) : 0 < Numerics.common c s w := prod_pos fun _ _ => Nat.cast_pos.2 (by omega)
lemma multiple_pos (c s w) : 0 < Numerics.multiple c s w := prod_pos fun _ _ => common_pos ..
lemma scale_pos (M w) : 0 < scale M w := common_pos ..

lemma lower_z {s b N d a n} (h : N < n ∨ n + d < N) : lower s b N d a n = 0 := by rw [lower, if_pos h]
lemma walk_z {s b N u d a n} (h : N + u < n ∨ n + d < N) : walk s b N u d a n = 0 := by rw [walk, if_pos h]
lemma lower_s (s b N d a n) : lower s b N d a n = s * lower 1 b N d a n := by
  induction d generalizing a n with
  --> ⊢ lower s b N 0 a n = s * lower 1 b N 0 a n
  | zero => rw [lower, lower.eq_1 1]; /-> ⊢ (if N < n ∨ n + 0 < N then 0 else if 0 = 0 then s else (↑(2 * n + 2 * a) * lower s b N (0 - 1) (a - 1) n + ↑(2 * n + b + 2) * lower s b N (0 - 1) (a - 1) (n + 1)) / ↑(4 * n + 2 * a + b + 2)) = s * if N < n ∨ n + 0 < N then 0 else if 0 = 0 then 1 else (↑(2 * n + 2 * a) * lower 1 b N (0 - 1) (a - 1) n + ↑(2 * n + b + 2) * lower 1 b N (0 - 1) (a - 1) (n + 1)) / ↑(4 * n + 2 * a + b + 2) -/ simp
  --> ih : ∀ (a n : ℕ), lower s b N d a n = s * lower 1 b N d a n
  --> ⊢ lower s b N (d + 1) a n = s * lower 1 b N (d + 1) a n
  | succ d ih => rw [lower, lower.eq_1 1]; simp only [Nat.add_sub_cancel, ih, Nat.succ_ne_zero, if_false]; /-> ⊢ (if N < n ∨ n + (d + 1) < N then 0 else (↑(2 * n + 2 * a) * (s * lower 1 b N d (a - 1) n) + ↑(2 * n + b + 2) * (s * lower 1 b N d (a - 1) (n + 1))) / ↑(4 * n + 2 * a + b + 2)) = s * if N < n ∨ n + (d + 1) < N then 0 else (↑(2 * n + 2 * a) * lower 1 b N d (a - 1) n + ↑(2 * n + b + 2) * lower 1 b N d (a - 1) (n + 1)) / ↑(4 * n + 2 * a + b + 2) -/ split_ifs <;> ring
lemma walk_s (s b N u d a n) : walk s b N u d a n = s * walk 1 b N u d a n := by
  induction u generalizing a n with
  --> ⊢ walk s b N 0 d a n = s * walk 1 b N 0 d a n
  | zero => rw [walk, walk.eq_1 1]; simp [lower_s s]
  --> ih : ∀ (a n : ℕ), walk s b N d d✝ a n = s * walk 1 b N d d✝ a n
  --> ⊢ walk s b N (d + 1) d✝ a n = s * walk 1 b N (d + 1) d✝ a n
  | succ d ih => rw [walk, walk.eq_1 1]; simp only [Nat.add_sub_cancel, ih, Nat.succ_ne_zero, if_false]; /-> ⊢ (if N + (d + 1) < n ∨ n + d✝ < N then 0 else (↑(2 * n + 2 * a + b + 2) * (s * walk 1 b N d d✝ (a + 1) n) + ↑(2 * n) * (s * walk 1 b N d d✝ (a + 1) (n - 1))) / ↑(4 * n + 2 * a + b + 2)) = s * if N + (d + 1) < n ∨ n + d✝ < N then 0 else (↑(2 * n + 2 * a + b + 2) * walk 1 b N d d✝ (a + 1) n + ↑(2 * n) * walk 1 b N d d✝ (a + 1) (n - 1)) / ↑(4 * n + 2 * a + b + 2) -/ split_ifs <;> ring
lemma half_gt (b : ℕ) : -1 < (b : ℝ) / 2 := by linarith [b.cast_nonneg (α := ℝ)]
lemma sum_two (K : ℕ) (f g F : ℕ → ℝ) (p q r : ℝ) : ∑ N ∈ range K, (p * f N + q * g N) / r * F N =
    (p * ∑ N ∈ range K, f N * F N + q * ∑ N ∈ range K, g N * F N) / r := by
  simp only [mul_sum, ← sum_add_distrib, sum_div]; /-> ⊢ ∑ N ∈ range K, (p * f N + q * g N) / r * F N = ∑ i ∈ range K, (p * (f i * F i) + q * (g i * F i)) / r -/ exact sum_congr rfl fun _ _ => by ring
lemma lower_sum (b c K d n : ℕ) (h : n + d < K) :
    ∑ N ∈ range K, lower 1 b N d (c + d) n * F0 (b / 2) c N y = y ^ d * F0 (b / 2) (c + d : ℕ) n y := by
  induction d generalizing n with
  --> h : n + 0 < K
  --> ⊢ ∑ N ∈ range K, lower 1 b N 0 (c + 0) n * F0 (↑b / 2) (↑c) N y = y ^ 0 * F0 (↑b / 2) (↑(c + 0)) n y
  | zero => rw [sum_eq_single_of_mem n (mem_range.2 h) fun N _ _ => by rw [lower_z (by omega), zero_mul], lower]; /-> ⊢ (if n < n ∨ n + 0 < n then 0 else if 0 = 0 then 1 else (↑(2 * n + 2 * (c + 0)) * lower 1 b n (0 - 1) (c + 0 - 1) n + ↑(2 * n + b + 2) * lower 1 b n (0 - 1) (c + 0 - 1) (n + 1)) / ↑(4 * n + 2 * (c + 0) + b + 2)) * F0 (↑b / 2) (↑c) n y = y ^ 0 * F0 (↑b / 2) (↑(c + 0)) n y -/ simp
  | succ d ih =>
    --> ih : ∀ (n : ℕ), n + d < K → ∑ N ∈ range K, lower 1 b N d (c + d) n * F0 (↑b / 2) (↑c) N y = y ^ d * F0 (↑b / 2) (↑(c + d)) n y
    --> h : n + (d + 1) < K
    --> ⊢ ∑ N ∈ range K, lower 1 b N (d + 1) (c + (d + 1)) n * F0 (↑b / 2) (↑c) N y = y ^ (d + 1) * F0 (↑b / 2) (↑(c + (d + 1))) n y
    have (N : ℕ) : lower 1 b N (d + 1) (c + (d + 1)) n = ((2 * n + 2 * (c + (d + 1)) : ℕ) * lower 1 b N d (c + d) n + (2 * n + b + 2 : ℕ) * lower 1 b N d (c + d) (n + 1)) / (4 * n + 2 * (c + (d + 1)) + b + 2 : ℕ) := by
      rw [lower]; simp only [Nat.succ_ne_zero, if_false]; split_ifs
      --> h✝ : N < n ∨ n + (d + 1) < N
      --> ⊢ 0 = (↑(2 * n + 2 * (c + (d + 1))) * lower 1 b N d (c + d) n + ↑(2 * n + b + 2) * lower 1 b N d (c + d) (n + 1)) / ↑(4 * n + 2 * (c + (d + 1)) + b + 2)
      · simp (disch := omega) [lower_z]
      --> h✝ : ¬(N < n ∨ n + (d + 1) < N)
      --> ⊢ (↑(2 * n + 2 * (c + (d + 1))) * lower 1 b N (d + 1 - 1) (c + (d + 1) - 1) n + ↑(2 * n + b + 2) * lower 1 b N (d + 1 - 1) (c + (d + 1) - 1) (n + 1)) / … = (↑(2 * n + 2 * (c + (d + 1))) * lower 1 b N d (c + d) n + ↑(2 * n + b + 2) * lower 1 b N d (c + d) (n + 1)) / ↑(4 * n + 2 * (c + (d + 1)) + b + 2)
      · rfl
    simp only [this]; rw [sum_two, ih _ (by omega), ih _ (by omega), div_eq_iff (by positivity)]; push_cast; rw [← add_assoc (c : ℝ)]
    --> ⊢ (2 * ↑n + 2 * (↑c + ↑d + 1)) * (y ^ d * F0 (↑b / 2) (↑c + ↑d) n y) + (2 * ↑n + ↑b + 2) * (y ^ d * F0 (↑b / 2) (↑c + ↑d) (n + 1) y) = y ^ (d + 1) * F0 (↑b / 2) (↑c + ↑d + 1) n y * (4 * ↑n + 2 * (↑c + ↑d + 1) + ↑b + 2)
    linear_combination 2 * y ^ d * jacB (half_gt b) (c + d) n y
lemma walk_sum (b c K u d a n : ℕ) (e : a + u = c + d) (h : n + d < K) :
    ∑ N ∈ range K, walk 1 b N u d a n * F0 (b / 2) c N y = y ^ d * F0 (b / 2) a n y := by
  induction u generalizing a n with
  | zero =>
    --> e : a + 0 = c + d
    --> ⊢ ∑ N ∈ range K, walk 1 b N 0 d a n * F0 (↑b / 2) (↑c) N y = y ^ d * F0 (↑b / 2) (↑a) n y
    obtain rfl : a = c + d := e
    --> ⊢ ∑ N ∈ range K, walk 1 b N 0 d (c + d) n * F0 (↑b / 2) (↑c) N y = y ^ d * F0 (↑b / 2) (↑(c + d)) n y
    rw [← lower_sum b c K d n h]; refine sum_congr rfl fun N _ => ?_
    --> N : ℕ;  x✝ : N ∈ range K
    --> ⊢ walk 1 b N 0 d (c + d) n * F0 (↑b / 2) (↑c) N y = lower 1 b N d (c + d) n * F0 (↑b / 2) (↑c) N y
    rw [walk]; simp only [if_true]; split_ifs
    --> h✝ : N + 0 < n ∨ n + d < N
    --> ⊢ 0 * F0 (↑b / 2) (↑c) N y = lower 1 b N d (c + d) n * F0 (↑b / 2) (↑c) N y
    · rw [lower_z (by omega)]
    --> h✝ : ¬(N + 0 < n ∨ n + d < N)
    --> ⊢ lower 1 b N d (c + d) n * F0 (↑b / 2) (↑c) N y = lower 1 b N d (c + d) n * F0 (↑b / 2) (↑c) N y
    · rfl
  | succ u ih =>
    --> ih : ∀ (a n : ℕ), a + u = c + d → n + d < K → ∑ N ∈ range K, walk 1 b N u d a n * F0 (↑b / 2) (↑c) N y = y ^ d * F0 (↑b / 2) (↑a) n y
    --> e : a + (u + 1) = c + d
    --> ⊢ ∑ N ∈ range K, walk 1 b N (u + 1) d a n * F0 (↑b / 2) (↑c) N y = y ^ d * F0 (↑b / 2) (↑a) n y
    have (N : ℕ) : walk 1 b N (u + 1) d a n = ((2 * n + 2 * a + b + 2 : ℕ) * walk 1 b N u d (a + 1) n + (2 * n : ℕ) * walk 1 b N u d (a + 1) (n - 1)) / (4 * n + 2 * a + b + 2 : ℕ) := by
      rw [walk]; simp only [Nat.succ_ne_zero, if_false]; split_ifs
      --> h✝ : N + (u + 1) < n ∨ n + d < N
      --> ⊢ 0 = (↑(2 * n + 2 * a + b + 2) * walk 1 b N u d (a + 1) n + ↑(2 * n) * walk 1 b N u d (a + 1) (n - 1)) / ↑(4 * n + 2 * a + b + 2)
      · simp (disch := omega) [walk_z]
      --> h✝ : ¬(N + (u + 1) < n ∨ n + d < N)
      --> ⊢ (↑(2 * n + 2 * a + b + 2) * walk 1 b N (u + 1 - 1) d (a + 1) n + ↑(2 * n) * walk 1 b N (u + 1 - 1) d (a + 1) (n - 1)) / ↑(4 * n + 2 * a + b + 2) = …
      · rfl
    simp only [this]; rw [sum_two, ih _ _ (by omega) h, ih _ _ (by omega) (by omega), div_eq_iff (by positivity)]; push_cast
    --> ⊢ (2 * ↑n + 2 * ↑a + ↑b + 2) * (y ^ d * F0 (↑b / 2) (↑a + 1) n y) + 2 * ↑n * (y ^ d * F0 (↑b / 2) (↑a + 1) (n - 1) y) = y ^ d * F0 (↑b / 2) (↑a) n y * (4 * ↑n + 2 * ↑a + ↑b + 2)
    linear_combination -2 * y ^ d * jacA (half_gt b) a.cast_nonneg n y

abbrev Arr := ℕ → ℕ → ℝ
def box : Finset (ℕ × ℕ) := range (top + 5) ×ˢ range (top + 5)
def Sh (f : Arr) : P2 := ∑ o ∈ box, f o.1 o.2 • Yp o.1 o.2
def Sh2 (f : Arr) : P2 := Sh fun k n => scale (n + 2 * k) 2 * f k n
lemma EV_Sh (f : Arr) : EV y τ (Sh f) = ∑ o ∈ box, f o.1 o.2 * Yv o.1 o.2 y τ := by simp [Sh, EV_Y]
lemma LS_Sh (hy : y ≠ 0) (f : Arr) : LS y τ (Sh f) = EV y τ (Sh fun k n => eigen (n + 2 * k) * f k n) := by
  rw [EV_Sh, Sh, map_sum]; refine sum_congr rfl fun o _ => ?_
  --> o : ℕ × ℕ;  x✝ : o ∈ box
  --> ⊢ (LS y τ) (f o.1 o.2 • Yp o.1 o.2) = eigen (o.2 + 2 * o.1) * f o.1 o.2 * Yv o.1 o.2 y τ
  simp [LS_Y hy, eigen]; /-> ⊢ f o.1 o.2 * ((↑o.2 + 2 * ↑o.1) * (2 * (↑o.2 + 2 * ↑o.1) + 7) / 2 * Yv o.1 o.2 y τ) = (↑o.2 + 2 * ↑o.1) * (2 * (↑o.2 + 2 * ↑o.1) + 7) / 2 * f o.1 o.2 * Yv o.1 o.2 y τ -/ ring

lemma shape_z {s e K N k n} (h : k + 1 < K ∨ K + 1 < k ∨ n + 2 * k + e + 2 < N + 2 * K ∨ N + 2 * K + e + 2 < n + 2 * k) : shape s e K N k n = 0 := by
  rw [shape, ite_eq_right_iff.2, ite_eq_right_iff.2, ite_eq_right_iff.2]
  --> ⊢ 0 + 0 + 0 = 0
  · simp
  --> ⊢ K + 1 = k → 1 / 16 * walk s 1 N e (e + 4) (4 * k + 2) n = 0
  all_goals intro _; simp (disch := omega) [walk_z]
lemma shape_s (s e K N k n) : shape s e K N k n = s * shape 1 e K N k n := by
  simp only [shape, walk_s s]; split_ifs <;> ring
lemma tau_rec (k : ℕ) : τ * F0 (-1 / 2) (1 / 2) k τ = (F0 (-1 / 2) (1 / 2) (k + 1) τ + 2 * F0 (-1 / 2) (1 / 2) k τ + F0 (-1 / 2) (1 / 2) (k - 1) τ) / 4 := by
  have h : (-1 : ℝ) < -1 / 2 := by norm_num
  rcases k with _ | k
  --> ⊢ τ * F0 (-1 / 2) (1 / 2) 0 τ = (F0 (-1 / 2) (1 / 2) (0 + 1) τ + 2 * F0 (-1 / 2) (1 / 2) 0 τ + F0 (-1 / 2) (1 / 2) (0 - 1) τ) / 4
  · have := jacB h (1 / 2) 0 τ; simp at this ⊢; /-> this : (-1 / 2 + 1) * F0 (-1 / 2) 2⁻¹ 1 τ = (2⁻¹ + -1 / 2 + 2) * τ - (2⁻¹ + 1)  ⊢ τ = (F0 (-1 / 2) 2⁻¹ 1 τ + 2 + 1) / 4 -/ linarith
  --> ⊢ τ * F0 (-1 / 2) (1 / 2) (k + 1) τ = (F0 (-1 / 2) (1 / 2) (k + 1 + 1) τ + 2 * F0 (-1 / 2) (1 / 2) (k + 1) τ + F0 (-1 / 2) (1 / 2) (k + 1 - 1) τ) / 4
  have a := jacA h (a := 1 / 2) (by norm_num) (k + 1) τ; have b := jacB h (1 / 2) (k + 1) τ; have c := jacB h (1 / 2) k τ
  --> a : (2 * ↑(k + 1) + 1 / 2 + -1 / 2 + 1) * F0 (-1 / 2) (1 / 2) (k + 1) τ = (↑(k + 1) + 1 / 2 + -1 / 2 + 1) * F0 (-1 / 2) (1 / 2 + 1) (k + 1) τ + ↑(k + 1) * F0 (-1 / 2) (1 / 2 + 1) (k + 1 - 1) τ
  --> b : (↑(k + 1) + -1 / 2 + 1) * F0 (-1 / 2) (1 / 2) (k + 1 + 1) τ = (2 * ↑(k + 1) + 1 / 2 + -1 / 2 + 2) * (τ * F0 (-1 / 2) (1 / 2 + 1) (k + 1) τ) - (↑(k + 1) + 1 / 2 + 1) * F0 (-1 / 2) (1 / 2) (k + 1) τ
  --> c : (↑k + -1 / 2 + 1) * F0 (-1 / 2) (1 / 2) (k + 1) τ = (2 * ↑k + 1 / 2 + -1 / 2 + 2) * (τ * F0 (-1 / 2) (1 / 2 + 1) k τ) - (↑k + 1 / 2 + 1) * F0 (-1 / 2) (1 / 2) k τ
  simp only [Nat.add_sub_cancel] at *; push_cast at *
  --> b : (↑k + 1 + -1 / 2 + 1) * F0 (-1 / 2) (1 / 2) (k + 1 + 1) τ = (2 * (↑k + 1) + 1 / 2 + -1 / 2 + 2) * … - (↑k + 1 + 1 / 2 + 1) * F0 (-1 / 2) (1 / 2) (k + 1) τ
  --> a : (2 * (↑k + 1) + 1 / 2 + -1 / 2 + 1) * F0 (-1 / 2) (1 / 2) (k + 1) τ = (↑k + 1 + 1 / 2 + -1 / 2 + 1) * F0 (-1 / 2) (1 / 2 + 1) (k + 1) τ + (↑k + 1) * F0 (-1 / 2) (1 / 2 + 1) k τ
  --> ⊢ τ * F0 (-1 / 2) (1 / 2) (k + 1) τ = (… + F0 (-1 / 2) (1 / 2) k τ) / 4
  apply mul_left_cancel₀ (show (2 * k + 3 : ℝ) ≠ 0 by positivity)
  --> ⊢ (2 * ↑k + 3) * (τ * F0 (-1 / 2) (1 / 2) (k + 1) τ) = (2 * ↑k + 3) * (… / 4)
  linear_combination τ * a - b / 2 - c / 2
lemma shape_sum (e k n : ℕ) (h : n + 2 * k + e + 2 < top + 5) :
    ∑ o ∈ box, shape 1 e o.1 o.2 k n * Yv o.1 o.2 y τ = EV y τ (mp e) * Yv k n y τ := by
  have w (K u d) (e : 4 * k + 2 + u = 4 * K + 2 + d) (h : n + d < top + 5) : ∑ N ∈ range (top + 5), walk 1 1 N u d (4 * k + 2) n * Yv K N y τ =
      F0 (-1 / 2) (1 / 2) K τ * y ^ (2 * K) * (y ^ d * F0 (1 / 2) (4 * k + 2 : ℕ) n y) := by
    have := walk_sum (y := y) 1 _ _ u d _ n e h
    --> this : ∑ N ∈ range (top + 5), walk 1 1 N u d (4 * k + 2) n * F0 (↑1 / 2) (↑(4 * K + 2)) N y = y ^ d * F0 (↑1 / 2) (↑(4 * k + 2)) n y
    rw [Nat.cast_one] at this; rw [← this, mul_sum]; /-> this : ∑ N ∈ range (top + 5), walk 1 1 N u d (4 * k + 2) n * F0 (1 / 2) (↑(4 * K + 2)) N y = y ^ d * F0 (1 / 2) (↑(4 * k + 2)) n y  ⊢ … = ∑ i ∈ range (top + 5), … * (walk 1 1 i u d (4 * k + 2) n * F0 (1 / 2) (↑(4 * K + 2)) i y) -/ exact sum_congr rfl fun _ _ => by unfold Yv; /-> x✝ : x✝¹ ∈ range (top + 5)  ⊢ walk 1 1 x✝¹ u d (4 * k + 2) n * (… * F0 (1 / 2) (↑(4 * K + 2)) x✝¹ y) = F0 (-1 / 2) (1 / 2) K τ * y ^ (2 * K) * (walk 1 1 x✝¹ u d (4 * k + 2) n * F0 (1 / 2) (↑(4 * K + 2)) x✝¹ y) -/ ring
  have t := tau_rec (τ := τ) k
  --> t : τ * F0 (-1 / 2) (1 / 2) k τ = (F0 (-1 / 2) (1 / 2) (k + 1) τ + 2 * F0 (-1 / 2) (1 / 2) k τ + F0 (-1 / 2) (1 / 2) (k - 1) τ) / 4
  simp only [box, sum_product, shape, add_mul, sub_mul, ite_mul, zero_mul, sum_add_distrib, sum_sub_distrib, sum_ite_irrel, sum_const_zero, sum_ite_eq', mem_range, mul_assoc, ← mul_sum]
  rw [if_pos (by omega), if_pos (show k + 1 < _ by omega)]
  rcases k with _ | k
  --> h : n + 2 * 0 + e + 2 < top + 5
  --> w : ∀ (K u d : ℕ), 4 * 0 + 2 + u = 4 * K + 2 + d → n + d < top + 5 → ∑ N ∈ range (top + 5), walk 1 1 N u d (4 * 0 + 2) n * Yv K N y τ = … * (y ^ d * F0 (1 / 2) (↑(4 * 0 + 2)) n y)
  --> t : τ * F0 (-1 / 2) (1 / 2) 0 τ = (F0 (-1 / 2) (1 / 2) (0 + 1) τ + 2 * F0 (-1 / 2) (1 / 2) 0 τ + F0 (-1 / 2) (1 / 2) (0 - 1) τ) / 4
  --> ⊢ (long)
  · simp (disch := omega) only [Nat.succ_ne_zero, if_false, if_true, sum_const_zero, w, EV_mp]
    simp only [Yv, Nat.zero_sub] at t ⊢; generalize F0 (1 / 2) _ n y = G; push_cast
    --> t : τ * F0 (-1 / 2) (1 / 2) 0 τ = (… + F0 (-1 / 2) (1 / 2) 0 τ) / 4;  G : ℝ
    --> ⊢ F0 (-1 / 2) (1 / 2) 0 τ * y ^ 0 * (y ^ 1 * G) - F0 (-1 / 2) (1 / 2) 0 τ * y ^ 0 * (y ^ 2 * G) + 3 / 16 * (F0 (-1 / 2) (1 / 2) 0 τ * y ^ 0 * (y ^ (e + 2) * G)) + 1 / 16 * (F0 (-1 / 2) (1 / 2) 1 τ * y ^ 2 * (y ^ e * G)) + 0 = (y - y ^ 2 + 1 / 4 * y ^ (e + 2) * τ) * (F0 (-1 / 2) (1 / 2) 0 τ * y ^ 0 * G)
    linear_combination -(y ^ (e + 2) * G / 4) * t
  --> h : n + 2 * (k + 1) + e + 2 < top + 5
  --> w : ∀ (K u d : ℕ), 4 * (k + 1) + 2 + u = 4 * K + 2 + d → n + d < top + 5 → ∑ N ∈ range (top + 5), walk 1 1 N u d (4 * (k + 1) + 2) n * Yv K N y τ = … * (y ^ d * F0 (1 / 2) (↑(4 * (k + 1) + 2)) n y)
  --> t : τ * F0 (-1 / 2) (1 / 2) (k + 1) τ = (F0 (-1 / 2) (1 / 2) (k + 1 + 1) τ + 2 * F0 (-1 / 2) (1 / 2) (k + 1) τ + F0 (-1 / 2) (1 / 2) (k + 1 - 1) τ) / 4
  --> ⊢ (long)
  · simp only [Nat.add_right_cancel_iff, sum_ite_eq', mem_range, Nat.succ_ne_zero, if_false]
    rw [if_pos (by omega)]
    simp (disch := omega) only [w, EV_mp]
    simp only [Yv, Nat.add_sub_cancel] at t ⊢; generalize F0 (1 / 2) _ n y = G; push_cast
    --> t : τ * F0 (-1 / 2) (1 / 2) (k + 1) τ = (… + F0 (-1 / 2) (1 / 2) k τ) / 4;  G : ℝ  ⊢ (long)
    linear_combination -(y ^ (e + 2) * y ^ (2 * (k + 1)) * G / 4) * t

def Supp (f : Arr) (d : ℕ) : Prop := ∀ k n, d ≤ n + 2 * k → f k n = 0
def tim (e : ℕ) (f : Arr) : Arr := fun k n => ∑ a ∈ range 3, ∑ b ∈ range (2 * (e + 2) + 1),
  stencil e k n a b * f (k - 1 + a) (n + 2 * k - (e + 2) - 2 * (k - 1 + a) + b)
lemma window (f : ℕ → ℝ) (s w K : ℕ) (h : ∀ j, j < s ∨ s + w ≤ j ∨ K ≤ j → f j = 0) : ∑ a ∈ range w, f (s + a) = ∑ j ∈ range K, f j := by
  refine sum_bij_ne_zero (fun a _ _ => s + a) (fun a _ k => ?_) (by intros; omega) (fun j _ k => ?_) (by intros; /-> h₁✝ : a✝ ∈ range w;  h₂✝ : f (s + a✝) ≠ 0  ⊢ f (s + a✝) = f (s + a✝) -/ rfl)
  --> a : ℕ;  x✝ : a ∈ range w;  k : f (s + a) ≠ 0  ⊢ s + a ∈ range K
  · have := mt (h _) k; rw [mem_range]; /-> this : ¬(s + a < s ∨ s + w ≤ s + a ∨ K ≤ s + a)  ⊢ s + a < K -/ omega
  --> j : ℕ;  x✝ : j ∈ range K;  k : f j ≠ 0  ⊢ ∃ a, ∃ (_ : a ∈ range w) (_ : f (s + a) ≠ 0), s + a = j
  · have := mt (h _) k; /-> this : ¬(j < s ∨ s + w ≤ j ∨ K ≤ j) -/ exact ⟨j - s, mem_range.2 (by omega), by rwa [show s + (j - s) = j by omega], by omega⟩
lemma tim_eq {f : Arr} {d e : ℕ} (s : Supp f d) (h : d + e + 2 ≤ top + 5) (K N) :
    tim e f K N = ∑ o ∈ box, shape 1 e K N o.1 o.2 * ((if e = 0 then scale (o.2 + 2 * o.1) 2 else scale (N + 2 * K) 3) * f o.1 o.2) := by
  have z (k n : ℕ) (c : ℝ) (h : d ≤ n + 2 * k ∨ k + 1 < K ∨ K + 1 < k ∨ n + 2 * k + e + 2 < N + 2 * K ∨ N + 2 * K + e + 2 < n + 2 * k) : shape 1 e K N k n * (c * f k n) = 0 := by
    rcases h with h | h
    --> h : d ≤ n + 2 * k
    · simp [s k n h]
    --> h : k + 1 < K ∨ K + 1 < k ∨ n + 2 * k + e + 2 < N + 2 * K ∨ N + 2 * K + e + 2 < n + 2 * k
    · simp [shape_z h]
  rw [box, sum_product, ← window _ (K - 1) 3 _ fun k _ => sum_eq_zero fun n _ => z k n _ (by omega)]
  --> ⊢ tim e f K N = ∑ a ∈ range 3, ∑ x ∈ range (top + 5), shape 1 e K N (K - 1 + a) x * ((if e = 0 then scale ((K - 1 + a, x).2 + 2 * (K - 1 + a, x).1) 2 else scale (N + 2 * K) 3) * f (K - 1 + a) x)
  refine sum_congr rfl fun a _ => ?_
  --> a : ℕ;  x✝ : a ∈ range 3
  --> ⊢ ∑ b ∈ range (2 * (e + 2) + 1), stencil e K N a b * f (K - 1 + a) (N + 2 * K - (e + 2) - 2 * (K - 1 + a) + b) = …
  rw [← window _ (N + 2 * K - (e + 2) - 2 * (K - 1 + a)) (2 * (e + 2) + 1) (top + 5) fun n _ => z _ n _ (by omega)]
  --> ⊢ … = ∑ a_1 ∈ range (2 * (e + 2) + 1), shape 1 e K N (K - 1 + a) (N + 2 * K - (e + 2) - 2 * (K - 1 + a) + a_1) * ((if e = 0 then scale ((K - 1 + a, N + 2 * K - (e + 2) - 2 * (K - 1 + a) + a_1).2 + 2 * (K - 1 + a, N + 2 * K - (e + 2) - 2 * (K - 1 + a) + a_1).1) 2 else scale (N + 2 * K) 3) * f (K - 1 + a) (N + 2 * K - (e + 2) - 2 * (K - 1 + a) + a_1))
  refine sum_congr rfl fun b _ => ?_
  --> b : ℕ;  x✝ : b ∈ range (2 * (e + 2) + 1)
  --> ⊢ … = shape 1 e K N (K - 1 + a) (… + b) * ((if e = 0 then scale ((K - 1 + a, … + b).2 + 2 * (K - 1 + a, … + b).1) 2 else scale (N + 2 * K) 3) * f (K - 1 + a) (… + b))
  by_cases g : N + 2 * K < top + 5
  --> g : N + 2 * K < top + 5
  · have : 0 < large (N + 2 * K) := multiple_pos ..
    simp only [stencil, if_pos g, shape_s (large _)]; /-> ⊢ (large (N + 2 * K) * … * if e = 0 then scale (… + 2 * (K - 1 + a)) 2 else scale (N + 2 * K) 3) / large (N + 2 * K) * … = shape 1 e K N (K - 1 + a) (N + 2 * K - (e + 2) - 2 * (K - 1 + a) + b) * ((if e = 0 then scale (N + 2 * K - (e + 2) - 2 * (K - 1 + a) + b + 2 * (K - 1 + a)) 2 else scale (N + 2 * K) 3) * f (K - 1 + a) (N + 2 * K - (e + 2) - 2 * (K - 1 + a) + b)) -/ field_simp
  --> g : ¬N + 2 * K < top + 5
  · rw [z _ _ _ (by omega)]; /-> ⊢ stencil e K N a b * f (K - 1 + a) (N + 2 * K - (e + 2) - 2 * (K - 1 + a) + b) = 0 -/ simp [stencil, g]
lemma tim_supp {f : Arr} {d : ℕ} (e) (s : Supp f d) (h : d + e + 2 ≤ top + 5) : Supp (tim e f) (d + e + 2) := fun K N g => by
  --> ⊢ tim e f K N = 0
  rw [tim_eq s h]; refine sum_eq_zero fun o _ => ?_
  --> o : ℕ × ℕ;  x✝ : o ∈ box
  --> ⊢ shape 1 e K N o.1 o.2 * ((if e = 0 then scale (o.2 + 2 * o.1) 2 else scale (N + 2 * K) 3) * f o.1 o.2) = 0
  by_cases c : d ≤ o.2 + 2 * o.1
  --> c : d ≤ o.2 + 2 * o.1
  · simp [s _ _ c]
  --> c : ¬d ≤ o.2 + 2 * o.1
  · rw [shape_z (by omega), zero_mul]
lemma mul_Sh {f : Arr} {d : ℕ} (e) (s : Supp f d) (h : d + e + 2 ≤ top + 5) :
    Sh (fun K N => ∑ o ∈ box, shape 1 e K N o.1 o.2 * f o.1 o.2) = mp e * Sh f := by
  refine MvPolynomial.funext fun v => ?_
  --> v : Fin 2 → ℝ  ⊢ (MvPolynomial.eval v) … = (MvPolynomial.eval v) (mp e * Sh f)
  rw [show v = ![v 0, v 1] by ext i; fin_cases i <;> rfl, ← EV_eq, ← EV_eq, map_mul, EV_Sh, EV_Sh]
  --> ⊢ ∑ o ∈ box, (∑ o_1 ∈ box, shape 1 e o.1 o.2 o_1.1 o_1.2 * f o_1.1 o_1.2) * Yv o.1 o.2 (v 0) (v 1) = (EV (v 0) (v 1)) (mp e) * ∑ o ∈ box, f o.1 o.2 * Yv o.1 o.2 (v 0) (v 1)
  simp only [sum_mul]; rw [sum_comm, mul_sum]; refine sum_congr rfl fun o _ => ?_
  --> o : ℕ × ℕ;  x✝ : o ∈ box
  --> ⊢ ∑ x ∈ box, shape 1 e x.1 x.2 o.1 o.2 * f o.1 o.2 * Yv x.1 x.2 (v 0) (v 1) = (EV (v 0) (v 1)) (mp e) * (f o.1 o.2 * Yv o.1 o.2 (v 0) (v 1))
  by_cases c : d ≤ o.2 + 2 * o.1
  --> c : d ≤ o.2 + 2 * o.1
  · simp [s _ _ c]
  --> c : ¬d ≤ o.2 + 2 * o.1
  · rw [mul_left_comm, ← shape_sum e _ _ (by omega), mul_sum]; /-> ⊢ … = ∑ i ∈ box, f o.1 o.2 * (shape 1 e i.1 i.2 o.1 o.2 * Yv i.1 i.2 (v 0) (v 1)) -/ exact sum_congr rfl fun _ _ => by ring
lemma tim0 {f : Arr} {d : ℕ} (s : Supp f d) (h : d ≤ top) : Sh (tim 0 f) = mp 0 * Sh2 f := by
  rw [Sh2, ← mul_Sh (d := d) 0 (fun k n h => by simp [s k n h]) (by omega)]
  --> ⊢ Sh (tim 0 f) = Sh fun K N => ∑ o ∈ box, shape 1 0 K N o.1 o.2 * (scale (o.2 + 2 * o.1) 2 * f o.1 o.2)
  congr 1; funext K N; rw [tim_eq s (by omega)]; /-> K N : ℕ  ⊢ ∑ o ∈ box, shape 1 0 K N o.1 o.2 * ((if 0 = 0 then scale (o.2 + 2 * o.1) 2 else scale (N + 2 * K) 3) * f o.1 o.2) = … -/ rfl
lemma tim1 {f : Arr} {d : ℕ} (s : Supp f d) (h : d ≤ top + 2) : Sh (fun k n => tim 1 f k n / scale (n + 2 * k) 3) = mp 1 * Sh f := by
  rw [← mul_Sh 1 s (by omega)]
  --> ⊢ (Sh fun k n => tim 1 f k n / scale (n + 2 * k) 3) = Sh fun K N => ∑ o ∈ box, shape 1 1 K N o.1 o.2 * f o.1 o.2
  congr 1; funext K N; rw [tim_eq s (by omega), sum_div]; refine sum_congr rfl fun _ _ => ?_
  --> K N : ℕ;  x✝¹ : ℕ × ℕ;  x✝ : x✝¹ ∈ box
  --> ⊢ shape 1 1 K N x✝¹.1 x✝¹.2 * ((if 1 = 0 then scale (x✝¹.2 + 2 * x✝¹.1) 2 else scale (N + 2 * K) 3) * f x✝¹.1 x✝¹.2) / scale (N + 2 * K) 3 = shape 1 1 K N x✝¹.1 x✝¹.2 * f x✝¹.1 x✝¹.2
  have := scale_pos (N + 2 * K) 3
  --> this : 0 < scale (N + 2 * K) 3
  rw [if_neg one_ne_zero]; /-> ⊢ shape 1 1 K N x✝¹.1 x✝¹.2 * (scale (N + 2 * K) 3 * f x✝¹.1 x✝¹.2) / scale (N + 2 * K) 3 = … -/ field_simp

/-! The tables inside `share`. -/
def dd (i : ℕ) : ℕ := deg (i - 6) + 5
def pT (i t : ℕ) : Arr := fun k n => if n + 2 * k < dd i then ∑ e ∈ range (2 * width t + 1),
  (if n + 2 * k < deg (i - width t + e) then band i t e * Numerics.coef (Numerics.place (i - width t + e) k n) else 0) else 0
def qT (i t : ℕ) : Arr := fun k n => if n + 2 * k < dd i then (if t = 0 then pT i 0 k n - pT i 2 k n - eigen (n + 2 * k) * (pT i 3 k n + pT i 1 k n)
  else if t = 1 then scale (n + 2 * k) 2 * pT i 5 k n else scale (n + 2 * k) 2 * pT i 4 k n - tim 0 (pT i 4) k n) else 0
def mT (i : ℕ) : Arr := fun k n => if n + 2 * k < dd i then tim 1 (qT i 1) k n else 0
def rT (i : ℕ) : Arr := fun k n => if n + 2 * k < dd i then scale (n + 2 * k) 3 * (scale (n + 2 * k) 2 * (pT i 0 k n + (eigen (n + 2 * k) + 3) * pT i 1 k n)
  + tim 0 (qT i 0) k n + eigen (n + 2 * k) * tim 0 (pT i 3) k n) + tim 1 (qT i 2) k n - energy0 * mT i k n else 0
def rs (i : ℕ) : ℝ := 6 * Numerics.hden ^ 2 * rscale i
def tot (i : ℕ) (f : Arr) : ℝ := Numerics.jnorm (4 * pm) (2 * pa + 4) i / rs i ^ 2 * ∑ k ∈ range (dd i), ∑ n ∈ range (dd i - 2 * k), f k n
def s1 (i : ℕ) : ℝ := tot i fun k n => Numerics.weight1 k n * pT i 0 k n * rT i k n
def s2 (i : ℕ) : ℝ := tot i fun k n => Numerics.weight2 k n * (rT i k n * rT i k n)
def s3 (i : ℕ) : ℝ := tot i fun k n => Numerics.weight1 k n * pT i 0 k n * mT i k n
lemma share_eq (i) : Numerics.share i = if s2 i ≤ Numerics.most i ∧ Numerics.least i ≤ s3 i then s1 i else 1 := rfl

def cf (j : ℕ) : Arr := fun k n => if n + 2 * k < deg j then Numerics.coef (Numerics.place j k n) else 0
lemma deg_le (j) : deg j ≤ top := by unfold deg; /-> ⊢ (if j < nr then min top (Numerics.degrees j) else 0) ≤ top -/ split_ifs <;> omega
lemma width_le (t) : width t ≤ 6 := by unfold width; /-> ⊢ (if t = 0 then 3 else if t < 4 then 2 else if t = 4 then 6 else 4) ≤ 6 -/ split_ifs <;> omega
lemma pT_supp (an : Antitone deg) (i t) : Supp (pT i t) (deg (i - 6)) := fun k n h =>
  ite_eq_right_iff.2 fun _ => sum_eq_zero fun e _ => if_neg (by have := width_le t; have := @an (i - 6) (i - width t + e) (by omega); /-> this✝ : width t ≤ 6;  this : deg (i - width t + e) ≤ deg (i - 6)  ⊢ ¬n + 2 * k < deg (i - width t + e) -/ omega)
lemma radial_s (s t i j) : radial s t i j = s * radial 1 t i j := by
  simp only [radial, xU, xK, xG, walk_s s]; split_ifs <;> ring
lemma radial_z {t i j} (h : i + width t < j ∨ j + width t < i) : radial 1 t i j = 0 := by
  have G (e) (_ : e ≤ width t) : xG 1 i j e = 0 := walk_z (by omega)
  have K (e) (_ : e + 1 ≤ width t) : xK 1 i j e = 0 := by
    rcases j with _ | j
    --> h : i + width t < 0 ∨ 0 + width t < i;  G : ∀ e ≤ width t, xG 1 i 0 e = 0  ⊢ xK 1 i 0 e = 0
    · simp [xK]
    --> h : i + width t < j + 1 ∨ j + 1 + width t < i;  G : ∀ e ≤ width t, xG 1 i (j + 1) e = 0
    --> ⊢ xK 1 i (j + 1) e = 0
    · rw [xK, G _ (by omega), walk_z (by omega)]; /-> ⊢ ↑(j + 1) * (0 - 0) = 0 -/ simp
  rcases t with _ | _ | _ | _ | _ | t <;> simp (disch := (simp [width]; try (split_ifs <;> omega))) [radial, xU, G, K]
lemma pT_eq (an : Antitone deg) (i t k n) : pT i t k n = ∑ j ∈ range nr, radial 1 t i j * rscale i * cf j k n := by
  rw [← window _ (i - width t) (2 * width t + 1) nr fun j h => ?_]
  --> ⊢ pT i t k n = ∑ a ∈ range (2 * width t + 1), radial 1 t i (i - width t + a) * rscale i * cf (i - width t + a) k n
  · have : 0 < rlarge i := multiple_pos ..
    rw [pT]; split_ifs with g
    --> g : n + 2 * k < dd i
    --> ⊢ (∑ e ∈ range (2 * width t + 1), if n + 2 * k < deg (i - width t + e) then band i t e * Numerics.coef (Numerics.place (i - width t + e) k n) else 0) = …
    · refine sum_congr rfl fun e _ => ?_
      --> e : ℕ;  x✝ : e ∈ range (2 * width t + 1)
      --> ⊢ (if n + 2 * k < deg (i - width t + e) then … else 0) = radial 1 t i (i - width t + e) * rscale i * cf (i - width t + e) k n
      rw [cf, band, radial_s]; split_ifs
      --> h✝ : n + 2 * k < deg (i - width t + e)
      --> ⊢ rlarge i * radial 1 t i (i - width t + e) * rscale i / rlarge i * … = … * Numerics.coef (Numerics.place (i - width t + e) k n)
      · field_simp
      --> h✝ : ¬n + 2 * k < deg (i - width t + e)  ⊢ 0 = radial 1 t i (i - width t + e) * rscale i * 0
      · simp
    --> g : ¬n + 2 * k < dd i
    --> ⊢ 0 = ∑ a ∈ range (2 * width t + 1), radial 1 t i (i - width t + a) * rscale i * cf (i - width t + a) k n
    · exact (sum_eq_zero fun e _ => mul_eq_zero_of_right _ (if_neg (by have := width_le t; have := @an (i - 6) (i - width t + e) (by omega); unfold dd at g; omega))).symm
  --> j : ℕ;  h : j < i - width t ∨ i - width t + (2 * width t + 1) ≤ j ∨ nr ≤ j
  --> ⊢ radial 1 t i j * rscale i * cf j k n = 0
  by_cases c : j < nr
  --> c : j < nr
  · rw [radial_z (by omega)]; /-> ⊢ 0 * rscale i * cf j k n = 0 -/ simp
  --> c : ¬j < nr
  · simp [cf, deg, c]

def Sh3 (f : Arr) : P2 := Sh fun k n => f k n / scale (n + 2 * k) 3
lemma slice_eq (an : Antitone deg) (hy : y ≠ 0) (i : ℕ) : Sh3 (mT i) = mp 1 * Sh2 (pT i 5) ∧
    EV y τ (Sh3 (rT i)) = ∑ t ∈ range 6, TT energy0 y τ t (Sh2 (pT i t)) := by
  have s := pT_supp an i; have l := deg_le (i - 6); have D : dd i = deg (i - 6) + 5 := rfl
  --> s : ∀ (t : ℕ), Supp (pT i t) (deg (i - 6));  l : deg (i - 6) ≤ top
  have s' (t k n) (h : deg (i - 6) ≤ n + 2 * k) : pT i t k n = 0 := s t k n h
  have drop {k n : ℕ} {v : ℝ} (h : deg (i - 6) + 5 ≤ n + 2 * k → v = 0) : (if n + 2 * k < dd i then v else 0) = v := ite_eq_left_iff.2 fun g => (h (by omega)).symm
  have q0 (k n) : qT i 0 k n = pT i 0 k n - pT i 2 k n - eigen (n + 2 * k) * (pT i 3 k n + pT i 1 k n) := drop fun _ => by simp (disch := omega) [s']
  have q1 (k n) : qT i 1 k n = scale (n + 2 * k) 2 * pT i 5 k n := drop fun _ => by simp (disch := omega) [s']
  have t0 (t k n) (h : deg (i - 6) + 2 ≤ n + 2 * k) : tim 0 (pT i t) k n = 0 := tim_supp 0 (s t) (by omega) k n h
  have q2 (k n) : qT i 2 k n = scale (n + 2 * k) 2 * pT i 4 k n - tim 0 (pT i 4) k n := drop fun _ => by simp (disch := omega) [s', t0]
  have u0 : Supp (qT i 0) (deg (i - 6)) := fun k n h => by simp (disch := omega) [q0, s']
  have u1 : Supp (qT i 1) (deg (i - 6)) := fun k n h => by simp (disch := omega) [q1, s']
  have u2 : Supp (qT i 2) (deg (i - 6) + 2) := fun k n h => by simp (disch := omega) [q2, s', t0]
  have m (k n) : mT i k n = tim 1 (qT i 1) k n := drop fun _ => tim_supp 1 u1 (by omega) k n (by omega)
  have M : Sh3 (mT i) = mp 1 * Sh2 (pT i 5) := by simp only [Sh3, m]; /-> ⊢ (Sh fun k n => tim 1 (qT i 1) k n / scale (n + 2 * k) 3) = mp 1 * Sh2 (pT i 5) -/ rw [tim1 u1 (by omega), Sh2, funext₂ q1]
  refine ⟨M, ?_⟩
  --> ⊢ (EV y τ) (Sh3 (rT i)) = ∑ t ∈ range 6, (TT energy0 y τ t) (Sh2 (pT i t))
  have R : EV y τ (Sh3 (rT i)) = EV y τ (Sh2 (pT i 0)) + LS y τ (Sh2 (pT i 1)) + 3 * EV y τ (Sh2 (pT i 1)) + EV y τ (Sh (tim 0 (qT i 0))) + LS y τ (Sh (tim 0 (pT i 3)))
      + EV y τ (Sh fun k n => tim 1 (qT i 2) k n / scale (n + 2 * k) 3) - energy0 * EV y τ (Sh3 (mT i)) := by
    simp only [Sh3, Sh2, LS_Sh hy, EV_Sh, mul_sum, ← sum_add_distrib, ← sum_sub_distrib]
    refine sum_congr rfl fun ⟨k, n⟩ _ => ?_
    --> x✝¹ : ℕ × ℕ;  k n : ℕ;  x✝ : (k, n) ∈ box  ⊢ (long)
    have := scale_pos (n + 2 * k) 3
    --> this : 0 < scale (n + 2 * k) 3  ⊢ (long)
    simp only [rT]; rw [drop fun _ => ?_]
    · field_simp; ring
    --> x✝ : deg (i - 6) + 5 ≤ n + 2 * k
    --> ⊢ scale (n + 2 * k) 3 * (scale (n + 2 * k) 2 * (pT i 0 k n + (eigen (n + 2 * k) + 3) * pT i 1 k n) + tim 0 (qT i 0) k n + eigen (n + 2 * k) * tim 0 (pT i 3) k n) + tim 1 (qT i 2) k n - energy0 * mT i k n = 0
    rw [m, tim_supp 0 u0 (by omega) k n (by omega), tim_supp 1 u1 (by omega) k n (by omega), tim_supp 1 u2 (by omega) k n (by omega)]
    --> ⊢ scale (n + 2 * k) 3 * (… + 0 + …) + 0 - energy0 * 0 = 0
    simp (disch := omega) [s', t0]
  have Q0 : EV y τ (Sh2 (qT i 0)) = EV y τ (Sh2 (pT i 0)) - EV y τ (Sh2 (pT i 2)) - LS y τ (Sh2 (pT i 3)) - LS y τ (Sh2 (pT i 1)) := by
    simp only [Sh2, LS_Sh hy, EV_Sh, ← sum_sub_distrib, q0]; exact sum_congr rfl fun _ _ => by ring
  have Q2 : EV y τ (Sh (qT i 2)) = EV y τ (Sh2 (pT i 4)) - EV y τ (Sh (tim 0 (pT i 4))) := by
    simp only [Sh2, EV_Sh, ← sum_sub_distrib, q2, sub_mul]
  rw [R, M, tim1 u2 (by omega), tim0 u0 l, tim0 (s 3) l]
  --> ⊢ (EV y τ) (Sh2 (pT i 0)) + (LS y τ) (Sh2 (pT i 1)) + 3 * (EV y τ) (Sh2 (pT i 1)) + (EV y τ) (mp 0 * Sh2 (qT i 0)) + (LS y τ) (mp 0 * Sh2 (pT i 3)) + (EV y τ) (mp 1 * Sh (qT i 2)) - energy0 * (EV y τ) (mp 1 * Sh2 (pT i 5)) = …
  simp only [map_mul, Q0, Q2, tim0 (s 4) l]
  --> ⊢ … + (EV y τ) (mp 0) * ((EV y τ) (Sh2 (pT i 0)) - (EV y τ) (Sh2 (pT i 2)) - (LS y τ) (Sh2 (pT i 3)) - (LS y τ) (Sh2 (pT i 1))) + (LS y τ) (mp 0 * Sh2 (pT i 3)) + (EV y τ) (mp 1) * ((EV y τ) (Sh2 (pT i 4)) - (EV y τ) (mp 0) * (EV y τ) (Sh2 (pT i 4))) - energy0 * ((EV y τ) (mp 1) * (EV y τ) (Sh2 (pT i 5))) = …
  simp [sum_range_succ, TT]; /-> ⊢ … = (1 + (EV y τ) (mp 0)) * (EV y τ) (Sh2 (pT i 0)) + ((1 - (EV y τ) (mp 0)) * (LS y τ) (Sh2 (pT i 1)) + 3 * (EV y τ) (Sh2 (pT i 1))) + -((EV y τ) (mp 0) * (EV y τ) (Sh2 (pT i 2))) + ((LS y τ) (mp 0 * Sh2 (pT i 3)) - (EV y τ) (mp 0) * (LS y τ) (Sh2 (pT i 3))) + (EV y τ) (mp 1) * (1 - (EV y τ) (mp 0)) * (EV y τ) (Sh2 (pT i 4)) + -(energy0 * (EV y τ) (mp 1) * (EV y τ) (Sh2 (pT i 5))) -/ ring

/-! The radial functions. -/
def Gv (i : ℕ) (t : ℝ) : ℝ := F0 (2 * pm : ℕ) (2 * pa + 4 : ℕ) i t
def Wv (t : ℝ) : ℝ := t ^ pa * max (1 - t) 0 ^ pm
def fR (j : ℕ) (t : ℝ) : ℝ := t ^ pa * max (1 - t) 0 ^ (pm + 2) * Gv j t

lemma radial_ok (hh : Numerics.h = hbar) (h2 : 2 ≤ pa) (m2 : 2 ≤ pm) (j : ℕ) : ∃ f' f'' : ℝ → ℝ, ContDiff ℝ 2 (fR j) ∧ (∀ t, HasDerivAt (fR j) (f' t) t) ∧ (∀ t, HasDerivAt f' (f'' t) t) ∧
    (j < nr → ∀ t s, 6 * Numerics.hden ^ 2 * RR (reach * t) (fR j t) (t * f' t) (t ^ 2 * f'' t) s = Wv t * ∑ i ∈ range (nr + 6), radial 1 s i j * Gv i t) := by
  obtain ⟨a, ha⟩ := Nat.exists_eq_add_of_le' h2; obtain ⟨m, hm⟩ := Nat.exists_eq_add_of_le' m2
  --> a : ℕ;  ha : pa = a + 2;  m : ℕ;  hm : pm = m + 2
  have dM (n : ℕ) (t : ℝ) : HasDerivAt (fun t : ℝ => max (1 - t) 0 ^ (n + 2)) (-(n + 2) * max (1 - t) 0 ^ (n + 1)) t :=
    ((pos_deriv n _).comp t ((hasDerivAt_id' t).const_sub 1)).congr_deriv (by ring)
  have dP (n : ℕ) (t : ℝ) : HasDerivAt (fun t : ℝ => t ^ (n + 1)) ((n + 1) * t ^ n) t := by simpa using hasDerivAt_pow (n + 1) t
  have dG (t) : HasDerivAt (Gv j) (F1 (2 * pm : ℕ) (2 * pa + 4 : ℕ) j t) t := Polynomial.hasDerivAt _ t
  have dG' (t) : HasDerivAt (F1 (2 * pm : ℕ) (2 * pa + 4 : ℕ) j) (F2 (2 * pm : ℕ) (2 * pa + 4 : ℕ) j t) t := Polynomial.hasDerivAt _ t
  have c0 : Continuous (Gv j) := Polynomial.continuous _
  have c1 : Continuous (F1 (2 * pm : ℕ) (2 * pa + 4 : ℕ) j) := Polynomial.continuous _
  have c2 : Continuous (F2 (2 * pm : ℕ) (2 * pa + 4 : ℕ) j) := Polynomial.continuous _
  have ef : fR j = fun t => t ^ (a + 1 + 1) * max (1 - t) 0 ^ (m + 2 + 2) * Gv j t := by ext t; /-> t : ℝ  ⊢ fR j t = t ^ (a + 1 + 1) * max (1 - t) 0 ^ (m + 2 + 2) * Gv j t -/ rw [fR, ha, hm]
  have e1 (t) := ((dP (a + 1) t).fun_mul (dM (m + 2) t)).fun_mul (dG t)
  --> e1 : ∀ (t : ℝ), HasDerivAt (fun i => i ^ (a + 1 + 1) * max (1 - i) 0 ^ (m + 2 + 2) * Gv j i) (((↑(a + 1) + 1) * t ^ (a + 1) * max (1 - t) 0 ^ (m + 2 + 2) + t ^ (a + 1 + 1) * (-(↑(m + 2) + 2) * max (1 - t) 0 ^ (m + 2 + 1))) * Gv j t + t ^ (a + 1 + 1) * max (1 - t) 0 ^ (m + 2 + 2) * F1 (↑(2 * pm)) (↑(2 * pa + 4)) j t) t
  have e2 (t) := (((((dP a t).const_mul (((a + 1 : ℕ) : ℝ) + 1)).fun_mul (dM (m + 2) t)).fun_add ((dP (a + 1) t).fun_mul ((dM (m + 1) t).const_mul (-(((m + 2 : ℕ) : ℝ) + 2))))).fun_mul (dG t)).fun_add
    (((dP (a + 1) t).fun_mul (dM (m + 2) t)).fun_mul (dG' t))
  rw [← ef] at e1
  --> e1 : ∀ (t : ℝ), HasDerivAt (fR j) … t
  refine ⟨_, _, (contDiff_succ_iff_deriv (n := 1)).2 ⟨fun t => (e1 t).differentiableAt, by simp, ?_⟩, e1, e2, fun lt t s => ?_⟩
  --> ⊢ ContDiff ℝ 1 (deriv (fR j))
  · rw [funext fun t => (e1 t).deriv]; /-> ⊢ ContDiff ℝ 1 fun t => ((↑(a + 1) + 1) * t ^ (a + 1) * max (1 - t) 0 ^ (m + 2 + 2) + t ^ (a + 1 + 1) * (-(↑(m + 2) + 2) * max (1 - t) 0 ^ (m + 2 + 1))) * Gv j t + t ^ (a + 1 + 1) * max (1 - t) 0 ^ (m + 2 + 2) * F1 (↑(2 * pm)) (↑(2 * pa + 4)) j t -/ exact c1_of e2 (by fun_prop)
  --> lt : j < nr;  t : ℝ;  s : ℕ  ⊢ (long)
  have hb : (-1 : ℝ) < (2 * pm : ℕ) := by linarith [(2 * pm).cast_nonneg (α := ℝ)]
  have b4 : ((4 * pm : ℕ) : ℝ) / 2 = (2 * pm : ℕ) := by push_cast; /-> ⊢ 4 * ↑pm / 2 = 2 * ↑pm -/ ring
  have G (e) (_ : e ≤ 6) : ∑ i ∈ range (nr + 6), xG 1 i j e * Gv i t = t ^ e * Gv j t := by
    simp only [xG, Gv, ← b4]; /-> ⊢ ∑ i ∈ range (nr + 6), walk 1 (4 * pm) i e e (2 * pa + 4) j * F0 (↑(4 * pm) / 2) (↑(2 * pa + 4)) i t = t ^ e * F0 (↑(4 * pm) / 2) (↑(2 * pa + 4)) j t -/ exact walk_sum _ _ _ _ _ _ _ rfl (by omega)
  have K (e) (_ : e ≤ 5) : ∑ i ∈ range (nr + 6), xK 1 i j e * Gv i t = t ^ (e + 1) * ((1 - t) * F1 (2 * pm : ℕ) (2 * pa + 4 : ℕ) j t) := by
    have := walk_sum (y := t) (4 * pm) (2 * pa + 4) (nr + 6) e (e + 1) (2 * pa + 4 + 1) (j - 1) (by omega) (by omega)
    --> this : ∑ N ∈ range (nr + 6), walk 1 (4 * pm) N e (e + 1) (2 * pa + 4 + 1) (j - 1) * F0 (↑(4 * pm) / 2) (↑(2 * pa + 4)) N t = t ^ (e + 1) * F0 (↑(4 * pm) / 2) (↑(2 * pa + 4 + 1)) (j - 1) t
    rw [b4, Nat.cast_add_one (2 * pa + 4)] at this
    --> this : ∑ N ∈ range (nr + 6), … * F0 (↑(2 * pm)) (↑(2 * pa + 4)) N t = t ^ (e + 1) * F0 (↑(2 * pm)) (↑(2 * pa + 4) + 1) (j - 1) t
    simp only [xK, mul_assoc, ← mul_sum, sub_mul _ _ (Gv _ _), sum_sub_distrib]
    --> ⊢ ↑j * (∑ x ∈ range (nr + 6), walk 1 (4 * pm) x e (e + 1) (2 * pa + 4 + 1) (j - 1) * Gv x t - ∑ x ∈ range (nr + 6), xG 1 x j (e + 1) * Gv x t) = …
    rw [G _ (by omega), jacL hb (Nat.cast_nonneg _)]; simp only [Gv, this]; /-> ⊢ ↑j * (t ^ (e + 1) * F0 (↑(2 * pm)) (↑(2 * pa + 4) + 1) (j - 1) t - t ^ (e + 1) * F0 (↑(2 * pm)) (↑(2 * pa + 4)) j t) = t ^ (e + 1) * (↑j * (F0 (↑(2 * pm)) (↑(2 * pa + 4) + 1) (j - 1) t - F0 (↑(2 * pm)) (↑(2 * pa + 4)) j t)) -/ ring
  have ode := jacODE hb (2 * pa + 4).cast_nonneg j t
  --> ode : t * (1 - t) * F2 (↑(2 * pm)) (↑(2 * pa + 4)) j t + (↑(2 * pa + 4) + 1 - (↑(2 * pa + 4) + ↑(2 * pm) + 2) * t) * F1 (↑(2 * pm)) (↑(2 * pa + 4)) j t + ↑j * (↑j + ↑(2 * pa + 4) + ↑(2 * pm) + 1) * F0 (↑(2 * pm)) (↑(2 * pa + 4)) j t = 0
  --> ⊢ (long)
  rw [← Gv] at ode
  --> ode : … + … * Gv j t = 0  ⊢ (long)
  have hn : Numerics.hnum = hbar * Numerics.hden := by
    have : Numerics.hden ≠ 0 := fun z => hbar_pos.ne (by rw [← hh, Numerics.h, z, div_zero])
    rw [← hh, Numerics.h, div_mul_cancel₀ _ this]
  have M (e) : max (1 - t) 0 ^ (m + 2 + e) = max (1 - t) 0 ^ (m + 2) * (1 - t) ^ e := by
    rcases le_total (1 - t) 0 with h | h
    --> h : 1 - t ≤ 0
    · simp [max_eq_right h]
    --> h : 0 ≤ 1 - t
    · rw [max_eq_left h, pow_add]
  have sm (c : ℝ) (f : ℕ → ℝ) : ∑ i ∈ range (nr + 6), c * f i * Gv i t = c * ∑ i ∈ range (nr + 6), f i * Gv i t := by simp only [mul_sum, mul_assoc]
  clear e1 e2
  rcases s with _ | _ | _ | _ | _ | s
  all_goals
    simp (disch := omega) only [radial, if_pos, if_neg, ↓reduceIte, xU, sm, add_mul _ _ (Gv _ _), sub_mul _ _ (Gv _ _), sum_add_distrib, sum_sub_distrib, G, K]
    simp only [RR, ef, Wv, show m + 1 + 2 = m + 2 + 1 from rfl, M]
    generalize F1 _ _ j t = G1 at *; generalize F2 _ _ j t = G2 at *
    simp only [ha, hm, hn] at ode ⊢; push_cast at ode ⊢
  --> G1 : ℝ;  K : ∀ e ≤ 5, ∑ i ∈ range (nr + 6), xK 1 i j e * Gv i t = t ^ (e + 1) * ((1 - t) * G1)
  --> G2 : ℝ
  --> ode : t * (1 - t) * G2 + (2 * (↑a + 2) + 4 + 1 - (2 * (↑a + 2) + 4 + 2 * (↑m + 2) + 2) * t) * G1 + ↑j * (↑j + (2 * (↑a + 2) + 4) + 2 * (↑m + 2) + 1) * Gv j t = 0
  --> ⊢ 6 * Numerics.hden ^ 2 * (reach * t * (t ^ (a + 1 + 1) * (max (1 - t) 0 ^ (m + 2) * (1 - t) ^ 2) * Gv j t)) = t ^ (a + 2) * max (1 - t) 0 ^ (m + 2) * (6 * Numerics.hden ^ 2 * reach * (t ^ 1 * Gv j t - 2 * (t ^ 2 * Gv j t) + t ^ 3 * Gv j t))
  · ring
  --> G1 : ℝ;  K : ∀ e ≤ 5, ∑ i ∈ range (nr + 6), xK 1 i j e * Gv i t = t ^ (e + 1) * ((1 - t) * G1)
  --> G2 : ℝ
  --> ode : t * (1 - t) * G2 + (2 * (↑a + 2) + 4 + 1 - (2 * (↑a + 2) + 4 + 2 * (↑m + 2) + 2) * t) * G1 + ↑j * (↑j + (2 * (↑a + 2) + 4) + 2 * (↑m + 2) + 1) * Gv j t = 0
  --> ⊢ 6 * Numerics.hden ^ 2 * (hbar ^ 2 * (t ^ (a + 1 + 1) * (max (1 - t) 0 ^ (m + 2) * (1 - t) ^ 2) * Gv j t)) = t ^ (a + 2) * max (1 - t) 0 ^ (m + 2) * (6 * (hbar * Numerics.hden) ^ 2 * (t ^ 0 * Gv j t - 2 * (t ^ 1 * Gv j t) + t ^ 2 * Gv j t))
  · ring
  --> G1 : ℝ;  K : ∀ e ≤ 5, ∑ i ∈ range (nr + 6), xK 1 i j e * Gv i t = t ^ (e + 1) * ((1 - t) * G1)
  --> G2 : ℝ
  --> ode : t * (1 - t) * G2 + (2 * (↑a + 2) + 4 + 1 - (2 * (↑a + 2) + 4 + 2 * (↑m + 2) + 2) * t) * G1 + ↑j * (↑j + (2 * (↑a + 2) + 4) + 2 * (↑m + 2) + 1) * Gv j t = 0
  --> ⊢ (long)
  · linear_combination 6 * Numerics.hden ^ 2 * hbar ^ 2 * t ^ (a + 3) * (1 - t) * max (1 - t) 0 ^ (m + 2) * ode
  --> G1 : ℝ;  K : ∀ e ≤ 5, ∑ i ∈ range (nr + 6), xK 1 i j e * Gv i t = t ^ (e + 1) * ((1 - t) * G1)
  --> G2 : ℝ
  --> ode : t * (1 - t) * G2 + (2 * (↑a + 2) + 4 + 1 - (2 * (↑a + 2) + 4 + 2 * (↑m + 2) + 2) * t) * G1 + ↑j * (↑j + (2 * (↑a + 2) + 4) + 2 * (↑m + 2) + 1) * Gv j t = 0
  --> ⊢ (long)
  all_goals ring

/-! The norms. -/
lemma jnorm_eq (b a n : ℕ) : Numerics.jnorm b a n = jn (b / 2) a n := by
  rw [Numerics.jnorm, jn, ← prod_div_distrib]; push_cast; congr 1
  --> ⊢ (2 * ↑a + ↑b + 2) / (4 * ↑n + 2 * ↑a + ↑b + 2) = (↑a + ↑b / 2 + 1) / (2 * ↑n + ↑a + ↑b / 2 + 1)
  · field_simp; /-> ⊢ 2 * (2 * ↑n + ↑a) + ↑b + 2 = 4 * ↑n + 2 * ↑a + ↑b + 2 -/ ring
  --> ⊢ ∏ x ∈ range n, 4 * (↑x + 1) * (↑x + ↑a + 1) / ((2 * ↑x + ↑b + 2) * (2 * ↑x + 2 * ↑a + ↑b + 2)) = ∏ j ∈ range n, (↑j + 1) * (↑j + ↑a + 1) / ((↑j + ↑b / 2 + 1) * (↑j + ↑a + ↑b / 2 + 1))
  · refine prod_congr rfl fun j _ => ?_; field_simp; /-> j : ℕ;  x✝ : j ∈ range n  ⊢ 4 = 2 ^ 2 -/ ring
lemma moment_eq (k) : Numerics.moment k = mom (1 / 2) (4 * k + 2) / mom (1 / 2) 0 := by
  rw [Numerics.moment, eq_div_iff (mom_pos (by norm_num) 0).ne']
  --> ⊢ (∏ j ∈ range (4 * k + 2), ↑(2 * j + 2) / ↑(2 * j + 5)) * mom (1 / 2) 0 = mom (1 / 2) (4 * k + 2)
  induction 4 * k + 2 with
  --> ⊢ (∏ j ∈ range 0, ↑(2 * j + 2) / ↑(2 * j + 5)) * mom (1 / 2) 0 = mom (1 / 2) 0
  | zero => simp
  | succ e ih =>
    --> e : ℕ;  ih : (∏ j ∈ range e, ↑(2 * j + 2) / ↑(2 * j + 5)) * mom (1 / 2) 0 = mom (1 / 2) e
    --> ⊢ (∏ j ∈ range (e + 1), ↑(2 * j + 2) / ↑(2 * j + 5)) * mom (1 / 2) 0 = mom (1 / 2) (e + 1)
    have := mom_succ (b := 1 / 2) (by norm_num) e
    --> this : (↑e + 1 / 2 + 2) * mom (1 / 2) (e + 1) = (↑e + 1) * mom (1 / 2) e
    rw [prod_range_succ, mul_right_comm, ih]; push_cast; field_simp; /-> ⊢ 2 * mom (1 / 2) e * (↑e + 1) = (2 * ↑e + 5) * mom (1 / 2) (e + 1) -/ linarith
lemma tot_eq (i) (f u : Arr) (z : Supp u (dd i)) (h : ∀ k n, f k n = Numerics.weight k n * rs i ^ 2 * u k n) (r : rs i ≠ 0) :
    ∑ o ∈ box, Hn (2 * pa + 4) (2 * pm) (i, o) * u o.1 o.2 = tot i f := by
  have l : dd i ≤ top + 5 := Nat.add_le_add_right (deg_le _) 5
  rw [tot, box, sum_product, mul_sum]; symm
  --> ⊢ ∑ i_1 ∈ range (dd i), Numerics.jnorm (4 * pm) (2 * pa + 4) i / rs i ^ 2 * ∑ n ∈ range (dd i - 2 * i_1), f i_1 n = ∑ x ∈ range (top + 5), ∑ y ∈ range (top + 5), Hn (2 * pa + 4) (2 * pm) (i, x, y) * u (x, y).1 (x, y).2
  refine sum_subset_zero_on_sdiff (range_mono l) (fun k hk => sum_eq_zero fun n _ => mul_eq_zero_of_right _ (z k n (by simp at hk; omega))) fun k _ => ?_
  --> k : ℕ;  x✝ : k ∈ range (dd i)
  --> ⊢ … * ∑ n ∈ range (dd i - 2 * k), f k n = ∑ y ∈ range (top + 5), Hn (2 * pa + 4) (2 * pm) (i, k, y) * u (k, y).1 (k, y).2
  rw [mul_sum]
  --> ⊢ ∑ i_1 ∈ range (dd i - 2 * k), … * f k i_1 = …
  refine sum_subset_zero_on_sdiff (range_mono (by omega)) (fun n hn => mul_eq_zero_of_right _ (z k n (by simp at hn; omega))) fun n hn => ?_
  --> n : ℕ;  hn : n ∈ range (dd i - 2 * k)
  --> ⊢ … * f k n = Hn (2 * pa + 4) (2 * pm) (i, k, n) * u (k, n).1 (k, n).2
  rw [h, Numerics.weight, if_pos (by simp at hn; omega), jnorm_eq, jnorm_eq, moment_eq, Hn, Nat.cast_one, show ((4 * pm : ℕ) : ℝ) / 2 = (2 * pm : ℕ) by push_cast; ring]
  --> ⊢ jn (↑(2 * pm)) (↑(2 * pa + 4)) i / rs i ^ 2 * (jn (1 / 2) (↑(4 * k + 2)) n * (mom (1 / 2) (4 * k + 2) / mom (1 / 2) 0) * rs i ^ 2 * u k n) = jn ↑(2 * pm) ↑(2 * pa + 4) (i, k, n).1 * (jn (1 / 2) ↑(4 * (i, k, n).2.1 + 2) (i, k, n).2.2 * (mom (1 / 2) (4 * (i, k, n).2.1 + 2) / mom (1 / 2) 0)) * u (k, n).1 (k, n).2
  field_simp

def phi (x : X3) : ℝ := ∑ j ∈ range nr, area x * (gs x * (fR j (reach⁻¹ * Hh x) * EV (yy x) (tt x) (Sh2 (cf j))))

open MeasureTheory in
theorem trial_ok (hh : Numerics.h = hbar) (P0 : 0 < reach) (h2 : 2 ≤ pa) (m2 : 2 ≤ pm) (an : Antitone deg) :
    (∀ x ∈ Om 3, ContDiffAt ℝ 2 phi x) ∧ ∃ c : ℝ, 0 < c ∧
    ((Integrable fun x => phi x * Ham (energy0 + hbar) phi x) ∧ ∫ x, phi x * Ham (energy0 + hbar) phi x = c * ∑ i ∈ range (nr + 6), s1 i) ∧
    ∫ x, phi x ^ 2 = c * ∑ i ∈ range (nr + 6), s3 i ∧ ∃ R : X3 → ℝ, (Integrable R ∧ ∫ x, R x = c * ∑ i ∈ range (nr + 6), s2 i) ∧ (∀ x, 0 ≤ R x) ∧
    ∀ x ∈ Om 3, Ham (energy0 + hbar) phi x ^ 2 ≤ potential x * R x := by
  choose f' f'' c2 d1 d2 rad using radial_ok hh h2 m2
  --> f' f'' : ℕ → ℝ → ℝ;  c2 : ∀ (j : ℕ), ContDiff ℝ 2 (fR j)
  --> d1 : ∀ (j : ℕ) (t : ℝ), HasDerivAt (fR j) (f' j t) t
  --> d2 : ∀ (j : ℕ) (t : ℝ), HasDerivAt (f' j) (f'' j t) t
  --> rad : ∀ j < nr, ∀ (t : ℝ) (s : ℕ), 6 * Numerics.hden ^ 2 * RR (reach * t) (fR j t) (t * f' j t) (t ^ 2 * f'' j t) s = Wv t * ∑ i ∈ range (nr + 6), radial 1 s i j * Gv i t
  have hd : Numerics.hden ≠ 0 := fun z => hbar_pos.ne (by rw [← hh, Numerics.h, z, div_zero])
  have rp (i) : 0 < rscale i := common_pos ..
  have r0 (i) : rs i ≠ 0 := by have := rp i; unfold rs; /-> this : 0 < rscale i  ⊢ 6 * Numerics.hden ^ 2 * rscale i ≠ 0 -/ positivity
  have H (x hx j) := ham_prod (x := x) hx reach energy0 (c2 j) (d1 j) (d2 j) (Sh2 (cf j))
  --> H : ∀ x ∈ Om 3, ∀ (j : ℕ), have φ := fun x => area x * (gs x * (fR j (reach⁻¹ * Hh x) * (EV (yy x) (tt x)) (Sh2 (cf j)))); have t := reach⁻¹ * Hh x; ContDiffAt ℝ 2 φ x ∧ Ham (energy0 + hbar) φ x = area x * gs x * iw x * ∑ s ∈ range 6, RR (Hh x) (fR j t) (t * f' j t) (t ^ 2 * f'' j t) s * (TT energy0 (yy x) (tt x) s) (Sh2 (cf j))
  have key (x : X3) (t) (ht : t = reach⁻¹ * Hh x) (s) (T : P2 →ₗ[ℝ] ℝ) : ∑ j ∈ range nr, RR (Hh x) (fR j t) (t * f' j t) (t ^ 2 * f'' j t) s * T (Sh2 (cf j)) =
      Wv t * ∑ i ∈ range (nr + 6), Gv i t / rs i * T (Sh2 (pT i s)) := by
    have (i : ℕ) : Sh2 (pT i s) = ∑ j ∈ range nr, (radial 1 s i j * rscale i) • Sh2 (cf j) := by
      simp only [Sh2, Sh, pT_eq an, smul_sum, mul_sum, sum_smul]; rw [sum_comm]
      --> ⊢ ∑ y ∈ range nr, ∑ x ∈ box, (scale (x.2 + 2 * x.1) 2 * (radial 1 s i y * rscale i * cf y x.1 x.2)) • Yp x.1 x.2 = ∑ x ∈ range nr, ∑ x_1 ∈ box, (radial 1 s i x * rscale i) • (scale (x_1.2 + 2 * x_1.1) 2 * cf x x_1.1 x_1.2) • Yp x_1.1 x_1.2
      exact sum_congr rfl fun _ _ => sum_congr rfl fun _ _ => by module
    simp only [this, map_sum, map_smul, mul_sum, smul_eq_mul]; rw [sum_comm]
    --> ⊢ … = ∑ y ∈ range nr, ∑ x ∈ range (nr + 6), Wv t * (Gv x t / rs x * (radial 1 s x y * rscale x * T (Sh2 (cf y))))
    refine sum_congr rfl fun j hj => mul_left_cancel₀ (a := 6 * Numerics.hden ^ 2) (by positivity) ?_
    --> j : ℕ;  hj : j ∈ range nr
    --> ⊢ 6 * Numerics.hden ^ 2 * (… * T (Sh2 (cf j))) = 6 * Numerics.hden ^ 2 * ∑ x ∈ range (nr + 6), Wv t * (Gv x t / rs x * (radial 1 s x j * rscale x * T (Sh2 (cf j))))
    rw [← mul_assoc, show Hh x = reach * t by rw [ht]; field_simp, rad j (mem_range.1 hj)]
    --> ⊢ (Wv t * ∑ i ∈ range (nr + 6), radial 1 s i j * Gv i t) * T (Sh2 (cf j)) = …
    simp only [mul_sum, sum_mul]; refine sum_congr rfl fun i _ => ?_
    --> i : ℕ;  x✝ : i ∈ range (nr + 6)
    --> ⊢ Wv t * (radial 1 s i j * Gv i t) * T (Sh2 (cf j)) = 6 * Numerics.hden ^ 2 * (Wv t * (Gv i t / rs i * (radial 1 s i j * rscale i * T (Sh2 (cf j)))))
    have := rp i; unfold rs; /-> this : 0 < rscale i  ⊢ … = 6 * Numerics.hden ^ 2 * (Wv t * (Gv i t / (6 * Numerics.hden ^ 2 * rscale i) * …)) -/ field_simp
  let S (u : ℕ → P2) (x : X3) : ℝ := ∑ i ∈ range (nr + 6), Gv i (reach⁻¹ * Hh x) / rs i * EV (yy x) (tt x) (u i)
  have e0 (x) : Hh x * phi x = area x * gs x * (Wv (reach⁻¹ * Hh x) * S (fun i => Sh2 (pT i 0)) x) := by
    refine Eq.trans ?_ (congrArg _ (key x _ rfl 0 (EV (yy x) (tt x)).toLinearMap))
    --> ⊢ Hh x * phi x = area x * gs x * ∑ j ∈ range nr, RR (Hh x) (fR j (reach⁻¹ * Hh x)) (reach⁻¹ * Hh x * f' j (reach⁻¹ * Hh x)) ((reach⁻¹ * Hh x) ^ 2 * f'' j (reach⁻¹ * Hh x)) 0 * (EV (yy x) (tt x)).toLinearMap (Sh2 (cf j))
    simp only [phi, mul_sum, RR, AlgHom.toLinearMap_apply]; /-> ⊢ ∑ i ∈ range nr, Hh x * (area x * (gs x * (fR i (reach⁻¹ * Hh x) * (EV (yy x) (tt x)) (Sh2 (cf i))))) = ∑ i ∈ range nr, area x * gs x * (Hh x * fR i (reach⁻¹ * Hh x) * (EV (yy x) (tt x)) (Sh2 (cf i))) -/ exact sum_congr rfl fun _ _ => by ring
  have y0 (x) (hx : x ∈ Om 3) : yy x ≠ 0 := (mul_pos (rr_pos hx 0) (inv_pos.2 (Hh_pos hx))).ne'
  have e1 (x) (hx : x ∈ Om 3) : Ham (energy0 + hbar) phi x = area x * gs x * iw x * (Wv (reach⁻¹ * Hh x) * S (fun i => Sh3 (rT i)) x) := by
    refine (ham_sum _ _ fun j => (H x hx j).1).trans ?_
    --> ⊢ ∑ i ∈ range nr, Ham (energy0 + hbar) (fun x => area x * (gs x * (fR i (reach⁻¹ * Hh x) * (EV (yy x) (tt x)) (Sh2 (cf i))))) x = …
    simp only [fun j => (H x hx j).2, ← mul_sum, S, (slice_eq an (y0 x hx) _).2]; congr 1
    --> ⊢ ∑ i ∈ range nr, ∑ s ∈ range 6, RR (Hh x) (fR i (reach⁻¹ * Hh x)) (reach⁻¹ * Hh x * f' i (reach⁻¹ * Hh x)) ((reach⁻¹ * Hh x) ^ 2 * f'' i (reach⁻¹ * Hh x)) s * (TT energy0 (yy x) (tt x) s) (Sh2 (cf i)) = Wv (reach⁻¹ * Hh x) * ∑ x_1 ∈ range (nr + 6), Gv x_1 (reach⁻¹ * Hh x) / rs x_1 * ∑ t ∈ range 6, (TT energy0 (yy x) (tt x) t) (Sh2 (pT x_1 t))
    rw [sum_comm]; simp only [key x _ rfl, ← mul_sum]; rw [sum_comm]; /-> ⊢ Wv (reach⁻¹ * Hh x) * ∑ y ∈ range (nr + 6), ∑ x_1 ∈ range 6, Gv y (reach⁻¹ * Hh x) / rs y * (TT energy0 (yy x) (tt x) x_1) (Sh2 (pT y x_1)) = … -/ simp only [← mul_sum]
  have e2 (x) (hx : x ∈ Om 3) : phi x = area x * gs x * iw x * (Wv (reach⁻¹ * Hh x) * S (fun i => Sh3 (mT i)) x) := by
    have k := key x _ rfl 5 (EV (yy x) (tt x) (mp 1) • (EV (yy x) (tt x)).toLinearMap)
    --> k : ∑ j ∈ range nr, RR (Hh x) (fR j (reach⁻¹ * Hh x)) (reach⁻¹ * Hh x * f' j (reach⁻¹ * Hh x)) ((reach⁻¹ * Hh x) ^ 2 * f'' j (reach⁻¹ * Hh x)) 5 * ((EV (yy x) (tt x)) (mp 1) • (EV (yy x) (tt x)).toLinearMap) (Sh2 (cf j)) = Wv (reach⁻¹ * Hh x) * ∑ i ∈ range (nr + 6), Gv i (reach⁻¹ * Hh x) / rs i * ((EV (yy x) (tt x)) (mp 1) • (EV (yy x) (tt x)).toLinearMap) (Sh2 (pT i 5))
    simp only [RR, LinearMap.smul_apply, AlgHom.toLinearMap_apply, smul_eq_mul] at k
    --> k : ∑ j ∈ range nr, Hh x ^ 2 * fR j (reach⁻¹ * Hh x) * ((EV (yy x) (tt x)) (mp 1) * (EV (yy x) (tt x)) (Sh2 (cf j))) = Wv (reach⁻¹ * Hh x) * ∑ i ∈ range (nr + 6), Gv i (reach⁻¹ * Hh x) / rs i * ((EV (yy x) (tt x)) (mp 1) * (EV (yy x) (tt x)) (Sh2 (pT i 5)))
    have w : iw x * Hh x ^ 2 * EV (yy x) (tt x) (mp 1) = 1 := by
      have := rr_pos hx 0; have := rr_pos hx 1; have := rr_pos hx 2
      --> this✝¹ : 0 < rr x 0;  this✝ : 0 < rr x 1;  this : 0 < rr x 2
      simp only [EV_mp, iw, tt, yy, Hh, Nat.reduceAdd]; field_simp; /-> ⊢ (rr x 0 + rr x 1 + rr x 2) * (rr x 0 + rr x 1 + rr x 2 - 2 * rr x 0) * 4 + 2 ^ 2 * (rr x 0 ^ 2 - (rr x 1 - rr x 2) ^ 2) = 2 ^ 2 * rr x 1 * rr x 2 * 4 -/ ring
    simp only [S, (slice_eq (τ := 0) an one_ne_zero _).1, map_mul, ← k]
    --> ⊢ phi x = area x * gs x * iw x * ∑ j ∈ range nr, Hh x ^ 2 * fR j (reach⁻¹ * Hh x) * ((EV (yy x) (tt x)) (mp 1) * (EV (yy x) (tt x)) (Sh2 (cf j)))
    simp only [phi, mul_sum]; refine sum_congr rfl fun j _ => ?_
    --> j : ℕ;  x✝ : j ∈ range nr
    --> ⊢ area x * (gs x * (fR j (reach⁻¹ * Hh x) * (EV (yy x) (tt x)) (Sh2 (cf j)))) = area x * gs x * iw x * (Hh x ^ 2 * fR j (reach⁻¹ * Hh x) * …)
    linear_combination -(area x * (gs x * (fR j (reach⁻¹ * Hh x) * EV (yy x) (tt x) (Sh2 (cf j))))) * w
  obtain ⟨a, ha⟩ := Nat.exists_eq_add_of_le' h2
  --> a : ℕ;  ha : pa = a + 2
  obtain ⟨c, c0, pv⟩ := parseval P0 (2 * a + 3) (m := 2 * pm) (by omega) (range (nr + 6) ×ˢ box)
  --> c : ℝ;  c0 : 0 < c
  --> pv : ∀ (u v : ℕ × ℕ × ℕ → ℝ) (F : X3 → ℝ), (∀ (x : X3), F x = reach⁻¹ * wt reach (2 * a + 3) (2 * pm) x * ((∑ o ∈ range (nr + 6) ×ˢ box, u o * Bv (2 * a + 3 + 5) (2 * pm) o (reach⁻¹ * Hh x, yy x, tt x)) * ∑ o ∈ range (nr + 6) ×ˢ box, v o * Bv (2 * a + 3 + 5) (2 * pm) o (reach⁻¹ * Hh x, yy x, tt x))) → Integrable F volume ∧ ∫ (x : X3), F x = c * ∑ o ∈ range (nr + 6) ×ˢ box, Hn (2 * a + 3 + 5) (2 * pm) o * (u o * v o)
  rw [show 2 * a + 3 + 5 = 2 * pa + 4 by omega] at pv
  --> pv : ∀ (u v : ℕ × ℕ × ℕ → ℝ) (F : X3 → ℝ), (∀ (x : X3), F x = … * ((∑ o ∈ range (nr + 6) ×ˢ box, u o * Bv (2 * pa + 4) (2 * pm) o (reach⁻¹ * Hh x, yy x, tt x)) * ∑ o ∈ range (nr + 6) ×ˢ box, v o * Bv (2 * pa + 4) (2 * pm) o (reach⁻¹ * Hh x, yy x, tt x))) → Integrable F volume ∧ ∫ (x : X3), F x = c * ∑ o ∈ range (nr + 6) ×ˢ box, Hn (2 * pa + 4) (2 * pm) o * (u o * v o)
  have pv' (u v f : ℕ → Arr) (z : ∀ i, Supp (v i) (dd i)) (hf : ∀ i k n, f i k n = Numerics.weight k n * (u i k n * v i k n)) (F : X3 → ℝ)
      (hF : ∀ x, F x = reach⁻¹ * wt reach (2 * a + 3) (2 * pm) x * (S (fun i => Sh (u i)) x * S (fun i => Sh (v i)) x)) :
      Integrable F ∧ ∫ x, F x = c * ∑ i ∈ range (nr + 6), tot i (f i) := by
    have e (u : ℕ → Arr) (x) : S (fun i => Sh (u i)) x = ∑ o ∈ range (nr + 6) ×ˢ box, u o.1 o.2.1 o.2.2 / rs o.1 * Bv (2 * pa + 4) (2 * pm) o (reach⁻¹ * Hh x, yy x, tt x) := by
      rw [sum_product]; simp only [S, EV_Sh, mul_sum, Bv, Gv]; /-> ⊢ ∑ x_1 ∈ range (nr + 6), ∑ i ∈ box, F0 (↑(2 * pm)) (↑(2 * pa + 4)) x_1 (reach⁻¹ * Hh x) / rs x_1 * (u x_1 i.1 i.2 * Yv i.1 i.2 (yy x) (tt x)) = ∑ x_1 ∈ range (nr + 6), ∑ y ∈ box, u x_1 y.1 y.2 / rs x_1 * (F0 (↑(2 * pm)) (↑(2 * pa + 4)) x_1 (reach⁻¹ * Hh x) * Yv y.1 y.2 (yy x) (tt x)) -/ exact sum_congr rfl fun _ _ => sum_congr rfl fun _ _ => by ring
    refine (pv (fun o => u o.1 o.2.1 o.2.2 / rs o.1) (fun o => v o.1 o.2.1 o.2.2 / rs o.1) F fun x => by rw [hF, e, e]).imp_right fun h => h.trans ?_
    --> h : ∫ (x : X3), F x = c * ∑ o ∈ range (nr + 6) ×ˢ box, Hn (2 * pa + 4) (2 * pm) o * (u o.1 o.2.1 o.2.2 / rs o.1 * (v o.1 o.2.1 o.2.2 / rs o.1))
    --> ⊢ c * ∑ o ∈ range (nr + 6) ×ˢ box, Hn (2 * pa + 4) (2 * pm) o * (u o.1 o.2.1 o.2.2 / rs o.1 * (v o.1 o.2.1 o.2.2 / rs o.1)) = …
    rw [sum_product]; congr 1; refine sum_congr rfl fun i _ => ?_
    --> i : ℕ;  x✝ : i ∈ range (nr + 6)
    --> ⊢ ∑ y ∈ box, Hn (2 * pa + 4) (2 * pm) (i, y) * (u (i, y).1 (i, y).2.1 (i, y).2.2 / rs (i, y).1 * (v (i, y).1 (i, y).2.1 (i, y).2.2 / rs (i, y).1)) = tot i (f i)
    exact tot_eq i (f i) (fun k n => u i k n / rs i * (v i k n / rs i)) (fun k n h => by simp [z i k n h]) (fun k n => by have := r0 i; rw [hf]; field_simp) (r0 i)
  have zr (i) : Supp (fun k n => rT i k n / scale (n + 2 * k) 3) (dd i) := fun k n h => by simp [rT, h.not_gt]
  have zm (i) : Supp (fun k n => mT i k n / scale (n + 2 * k) 3) (dd i) := fun k n h => by simp [mT, h.not_gt]
  have az (x) (hx : x ∉ Om 3) : area x = 0 := by
    obtain ⟨i, j, e, n⟩ := Function.not_injective_iff.1 hx
    --> i j : Fin 3;  e : x i = x j;  n : i ≠ j
    fin_cases i <;> fin_cases j <;> simp at e n <;> simp only [area, e] <;> ring
  have ww (x) (hx : x ∈ Om 3) : reach⁻¹ * wt reach (2 * a + 3) (2 * pm) x = (area x * gs x * Wv (reach⁻¹ * Hh x)) ^ 2 * iw x / Hh x := by
    rw [eq_div_iff (Hh_pos hx).ne', wt, Wv, Mx, ha]; /-> ⊢ reach⁻¹ * (gs x ^ 2 * (area x ^ 2 * iw x * (reach⁻¹ * Hh x) ^ (2 * a + 3) * max (1 - reach⁻¹ * Hh x) 0 ^ (2 * pm))) * Hh x = (area x * gs x * ((reach⁻¹ * Hh x) ^ (a + 2) * max (1 - reach⁻¹ * Hh x) 0 ^ pm)) ^ 2 * iw x -/ ring
  have pr (F : X3 → ℝ) (v : ℕ → P2) (h : ∀ x ∈ Om 3, F x = area x * gs x * iw x * (Wv (reach⁻¹ * Hh x) * S v x)) (x) :
      phi x * F x = reach⁻¹ * wt reach (2 * a + 3) (2 * pm) x * (S (fun i => Sh2 (pT i 0)) x * S v x) := by
    by_cases hx : x ∈ Om 3
    --> hx : x ∈ Om 3
    · have p := Hh_pos hx
      --> p : 0 < Hh x
      rw [h x hx, ww x hx, ← inv_mul_cancel_left₀ p.ne' (phi x), e0]; /-> ⊢ (Hh x)⁻¹ * (area x * gs x * (Wv (reach⁻¹ * Hh x) * S (fun i => Sh2 (pT i 0)) x)) * (area x * gs x * iw x * (Wv (reach⁻¹ * Hh x) * S v x)) = (area x * gs x * Wv (reach⁻¹ * Hh x)) ^ 2 * iw x / Hh x * … -/ ring
    --> hx : x ∉ Om 3
    · simp [phi, wt, az x hx]
  refine ⟨fun x hx => ContDiffAt.sum fun j _ => (H x hx j).1, c, c0,
    pv' _ _ (fun i k n => Numerics.weight1 k n * pT i 0 k n * rT i k n) zr (fun i k n => by rw [Numerics.weight1]; ring) _ (pr _ _ e1),
    (pv' _ _ (fun i k n => Numerics.weight1 k n * pT i 0 k n * mT i k n) zm (fun i k n => by rw [Numerics.weight1]; ring) _ fun x => (sq _).trans (pr _ _ e2 x)).2, _,
    pv' (fun i k n => rT i k n / scale (n + 2 * k) 3) _ (fun i k n => Numerics.weight2 k n * (rT i k n * rT i k n)) zr (fun i k n => by rw [Numerics.weight2]; ring) _ fun _ => rfl, fun x => ?_, fun x hx => ?_⟩
  --> x : X3
  --> ⊢ 0 ≤ reach⁻¹ * wt reach (2 * a + 3) (2 * pm) x * (S (fun i => Sh fun k n => rT i k n / scale (n + 2 * k) 3) x * S (fun i => Sh fun k n => rT i k n / scale (n + 2 * k) 3) x)
  · have := rr_nonneg x 0; have := rr_nonneg x 1; have := rr_nonneg x 2; have := Hh_nonneg x
    --> this✝² : 0 ≤ rr x 0;  this✝¹ : 0 ≤ rr x 1;  this✝ : 0 ≤ rr x 2;  this : 0 ≤ Hh x
    exact mul_nonneg (by unfold wt iw Mx; positivity) (mul_self_nonneg _)
  --> x : Conf 3;  hx : x ∈ Om 3
  --> ⊢ Ham (energy0 + hbar) phi x ^ 2 ≤ potential x * (reach⁻¹ * wt reach (2 * a + 3) (2 * pm) x * (S (fun i => Sh fun k n => rT i k n / scale (n + 2 * k) 3) x * S (fun i => Sh fun k n => rT i k n / scale (n + 2 * k) 3) x))
  have := rr_pos hx 0; have := rr_pos hx 1; have := rr_pos hx 2; have := Hh_pos hx
  --> this✝² : 0 < rr x 0;  this✝¹ : 0 < rr x 1;  this✝ : 0 < rr x 2;  this : 0 < Hh x
  have V : iw x * Hh x ≤ potential x := by
    have t0 : rr x 0 ≤ rr x 1 + rr x 2 := by simpa [rr, sd_eq, dist_eq_norm] using dist_triangle_right (x 0) (x 1) (x 2)
    have t1 : rr x 1 ≤ rr x 0 + rr x 2 := by simpa [rr, sd_eq, dist_eq_norm] using dist_triangle (x 0) (x 1) (x 2)
    have t2 : rr x 2 ≤ rr x 0 + rr x 1 := by simpa [rr, sd_eq, dist_eq_norm] using dist_triangle_left (x 1) (x 2) (x 0)
    trans 1 / rr x 0 + 1 / rr x 1 + 1 / rr x 2
    --> ⊢ iw x * Hh x ≤ 1 / rr x 0 + 1 / rr x 1 + 1 / rr x 2
    · unfold iw Hh; field_simp; /-> ⊢ (rr x 0 + rr x 1 + rr x 2) ^ 2 ≤ 2 ^ 2 * (rr x 2 * (rr x 1 + rr x 0) + rr x 0 * rr x 1) -/ nlinarith only [t0, t1, t2, rr_pos hx 0, rr_pos hx 1, rr_pos hx 2]
    --> ⊢ 1 / rr x 0 + 1 / rr x 1 + 1 / rr x 2 ≤ potential x
    · simp only [pot_rr, pair]; /-> ⊢ … ≤ cm x / 6 + (rr x 0 ^ 2 / 6 + 1 / rr x 0 + (rr x 1 ^ 2 / 6 + 1 / rr x 1) + (rr x 2 ^ 2 / 6 + 1 / rr x 2)) -/ linarith only [cm_nonneg x, sq_nonneg (rr x 0), sq_nonneg (rr x 1), sq_nonneg (rr x 2)]
  refine le_trans (le_of_eq ?_) (mul_le_mul_of_nonneg_right V (mul_nonneg (by unfold wt iw Mx; positivity) (mul_self_nonneg _)))
  --> ⊢ Ham (energy0 + hbar) phi x ^ 2 = iw x * Hh x * …
  rw [e1 x hx, ww x hx]; simp only [Sh3]; /-> ⊢ (area x * gs x * iw x * (Wv (reach⁻¹ * Hh x) * …)) ^ 2 = iw x * Hh x * ((area x * gs x * Wv (reach⁻¹ * Hh x)) ^ 2 * iw x / Hh x * (… * S (fun i => Sh fun k n => rT i k n / scale (n + 2 * k) 3) x)) -/ field_simp

open Numerics (below above second share total most least) in
theorem both (hh : Numerics.h = hbar) (gap : Gap (Vmin + second))
    (F : 0 < reach ∧ 2 ≤ pa ∧ 2 ≤ pm ∧ (∀ i < nr, deg (i + 1) ≤ deg i) ∧ (∀ i < nr + 6, share i < 1) ∧ 0 < below ∧ below < above ∧ above ≤ second ∧
      (Numerics.vmin + second) / (second - below) * ∑ i ∈ range (nr + 6), most i < total ∧ total < (above - below) * ∑ i ∈ range (nr + 6), least i) :
    Claim below ∧ ¬Claim above := by
  obtain ⟨P0, h2, m2, an, sh, b0, ba, as, lo, hi⟩ := F
  --> P0 : 0 < reach;  h2 : 2 ≤ pa;  m2 : 2 ≤ pm;  an : ∀ i < nr, deg (i + 1) ≤ deg i
  --> sh : ∀ i < nr + 6, share i < 1;  b0 : 0 < below;  ba : below < above;  as : above ≤ second
  --> lo : (Numerics.vmin + second) / (second - below) * ∑ i ∈ range (nr + 6), most i < total
  --> hi : total < (above - below) * ∑ i ∈ range (nr + 6), least i
  obtain ⟨c2, c, c0, ⟨iF, I1⟩, I3, R, ⟨iR, I2⟩, R0, hR⟩ := trial_ok hh P0 h2 m2 (antitone_nat_of_succ_le fun i => by
    --> i : ℕ  ⊢ deg (i + 1) ≤ deg i
    by_cases h : i < nr
    --> h : i < nr
    · exact an i h
    --> h : ¬i < nr
    · rw [deg, if_neg (by omega)]; /-> ⊢ 0 ≤ deg i -/ omega)
  --> c2 : ∀ x ∈ Om 3, ContDiffAt ℝ 2 phi x;  c : ℝ;  c0 : 0 < c
  --> iF : Integrable (fun x => phi x * Ham (energy0 + hbar) phi x) volume
  --> I1 : ∫ (x : X3), phi x * Ham (energy0 + hbar) phi x = c * ∑ i ∈ range (nr + 6), s1 i
  --> I3 : ∫ (x : X3), phi x ^ 2 = c * ∑ i ∈ range (nr + 6), s3 i;  R : X3 → ℝ;  iR : Integrable R volume
  --> I2 : ∫ (x : X3), R x = c * ∑ i ∈ range (nr + 6), s2 i;  R0 : ∀ (x : X3), 0 ≤ R x
  --> hR : ∀ x ∈ Om 3, Ham (energy0 + hbar) phi x ^ 2 ≤ potential x * R x
  have ok (i) (h : i ∈ range (nr + 6)) : s2 i ≤ most i ∧ least i ≤ s3 i := by_contra fun k => by
    --> i : ℕ;  h : i ∈ range (nr + 6);  k : ¬(s2 i ≤ most i ∧ least i ≤ s3 i)  ⊢ False
    have := sh i (mem_range.1 h); rw [share_eq, if_neg k] at this; /-> this : 1 < 1 -/ exact this.false
  rw [show ∑ i ∈ range (nr + 6), s1 i = total from sum_congr rfl fun i h => by rw [share_eq, if_pos (ok i h)]] at I1
  --> I1 : ∫ (x : X3), phi x * Ham (energy0 + hbar) phi x = c * total
  have l2 := sum_le_sum fun i h => (ok i h).1; have l3 := sum_le_sum fun i h => (ok i h).2
  --> l2 : ∑ i ∈ range (nr + 6), s2 i ≤ ∑ i ∈ range (nr + 6), most i
  --> l3 : ∑ i ∈ range (nr + 6), least i ≤ ∑ i ∈ range (nr + 6), s3 i
  have eE : energy0 + hbar = Vmin + below := by rw [energy0, hh, vmin_eq]; /-> ⊢ Vmin + below - hbar + hbar = Vmin + below -/ ring
  rw [eE] at iF I1 hR; rw [vmin_eq] at lo
  --> lo : (Vmin + second) / (second - below) * ∑ i ∈ range (nr + 6), most i < total
  --> iF : Integrable (fun x => phi x * Ham (Vmin + below) phi x) volume
  --> I1 : ∫ (x : X3), phi x * Ham (Vmin + below) phi x = c * total
  --> hR : ∀ x ∈ Om 3, Ham (Vmin + below) phi x ^ 2 ≤ potential x * R x
  obtain ⟨fi, odd, g, ex, sy, sm⟩ := trial_fine P0 (φ := phi) (G := fun p => ∑ j ∈ range nr, p.1 ^ pa * (1 - p.1) ^ pm * Gv j p.1 * EV p.2.1 p.2.2 (Sh2 (cf j)))
    (by have (b a : ℝ) (n : ℕ) : ContDiff ℝ (⊤ : ℕ∞) (F0 b a n) := Polynomial.contDiff_aeval (jac b n a) _
        --> ⊢ ContDiff ℝ ↑⊤ fun p => ∑ j ∈ range nr, p.1 ^ pa * (1 - p.1) ^ pm * Gv j p.1 * (EV p.2.1 p.2.2) (Sh2 (cf j))
        simp only [Sh2, EV_Sh, Yv, Gv]; /-> ⊢ ContDiff ℝ ↑⊤ fun p => ∑ j ∈ range nr, p.1 ^ pa * (1 - p.1) ^ pm * F0 (↑(2 * pm)) (↑(2 * pa + 4)) j p.1 * ∑ o ∈ box, scale (o.2 + 2 * o.1) 2 * cf j o.1 o.2 * (F0 (-1 / 2) (1 / 2) o.1 p.2.2 * p.2.1 ^ (2 * o.1) * F0 (1 / 2) (↑(4 * o.1 + 2)) o.2 p.2.1) -/ fun_prop)
    (by ext x; rw [phi, mul_sum]; refine sum_congr rfl fun j _ => ?_
        --> x : X3;  j : ℕ;  x✝ : j ∈ range nr
        --> ⊢ area x * (gs x * (fR j (reach⁻¹ * Hh x) * (EV (yy x) (tt x)) (Sh2 (cf j)))) = area x * gs x * Mx reach x ^ 2 * ((reach⁻¹ * Hh x, yy x, tt x).1 ^ pa * (1 - (reach⁻¹ * Hh x, yy x, tt x).1) ^ pm * Gv j (reach⁻¹ * Hh x, yy x, tt x).1 * (EV (reach⁻¹ * Hh x, yy x, tt x).2.1 (reach⁻¹ * Hh x, yy x, tt x).2.2) (Sh2 (cf j)))
        rcases le_total (1 - reach⁻¹ * Hh x) 0 with h | h
        --> h : 1 - reach⁻¹ * Hh x ≤ 0
        · simp [fR, Mx, max_eq_right h]
        --> h : 0 ≤ 1 - reach⁻¹ * Hh x
        · simp only [fR, Mx, max_eq_left h]; /-> ⊢ area x * (gs x * ((reach⁻¹ * Hh x) ^ pa * (1 - reach⁻¹ * Hh x) ^ (pm + 2) * Gv j (reach⁻¹ * Hh x) * (EV (yy x) (tt x)) (Sh2 (cf j)))) = area x * gs x * (1 - reach⁻¹ * Hh x) ^ 2 * ((reach⁻¹ * Hh x) ^ pa * (1 - reach⁻¹ * Hh x) ^ pm * Gv j (reach⁻¹ * Hh x) * (EV (yy x) (tt x)) (Sh2 (cf j))) -/ ring)
  --> fi : Fine phi;  odd : Odd01 phi;  g : Conf 3 → ℝ;  ex : Exh phi g
  --> sy : ∀ (x : Fin 3 → Space), g (x ∘ ⇑(Equiv.swap 0 1)) = g x
  --> sm : ∀ (x : Conf 3), 0 < g x → ContDiffAt ℝ (↑⊤) phi x
  have neg (b) (h : above ≤ b) : ∫ x, phi x * Ham (Vmin + b) phi x < 0 := by
    have N : 0 ≤ ∫ x, phi x ^ 2 := MeasureTheory.integral_nonneg fun _ => sq_nonneg _
    rw [(ham_shift fi iF _).2, I1]; rw [I3] at N ⊢
    --> N : 0 ≤ c * ∑ i ∈ range (nr + 6), s3 i
    --> ⊢ c * total + (Vmin + below - (Vmin + b)) * (c * ∑ i ∈ range (nr + 6), s3 i) < 0
    linarith [mul_lt_mul_of_pos_left hi c0, mul_le_mul_of_nonneg_left l3 (mul_pos c0 (sub_pos.2 ba)).le, mul_le_mul_of_nonneg_right h N]
  have V : 0 ≤ Vmin := by unfold Vmin; /-> ⊢ 0 ≤ 3 / 2 * r0 ^ 2 -/ positivity
  constructor
  --> ⊢ Claim below
  · refine claim_of fun f => temple gap fi c2 odd iF iR R0 hR (by linarith) (by linarith) (neg _ as) ?_
    --> f : X3 → ℝ
    --> ⊢ (Vmin + second) / (Vmin + second - (Vmin + below)) * ∫ (x : X3), R x < ∫ (x : X3), phi x * Ham (Vmin + below) phi x
    rw [I1, I2, add_sub_add_left_eq_sub, mul_left_comm]
    --> ⊢ c * ((Vmin + second) / (second - below) * ∑ i ∈ range (nr + 6), s2 i) < c * total
    exact mul_lt_mul_of_pos_left ((mul_le_mul_of_nonneg_left l2 (div_nonneg (by linarith) (by linarith))).trans_lt lo) c0
  --> ⊢ ¬Claim above
  obtain ⟨n, hn⟩ := ((ex.form c2 (ham_shift fi iF _).1).eventually (gt_mem_nhds (neg _ le_rfl))).exists
  --> n : ℕ;  hn : (Form (Vmin + above) (fun x => cut g n x * phi x) fun x => cut g n x * phi x) < 0
  obtain ⟨t, s, p⟩ := ex.test n
  --> t : Test (cut g n);  s : ContDiff ℝ (↑⊤) (cut g n);  p : ∀ x ∈ tsupport (cut g n), 0 < g x
  exact not_claim (upper gap (by linarith) (t.mul fun x hx => c21 (c2 x hx)) (smooth_mul s fun x hx => sm x (p x hx)) (fun x => by simp [cut, sy, odd x]) hn)

end W
end

theorem main : Facts → Claim (0.015454740535815795004363218510500172693300644335570771754294555759693149872372398864902744208494233057734313268333336630336387636878377873586624209636843560383637981407605263121503900649658065962614307446533397406891148124542050893691288872919748947458089934026965537451816043141090552483956184721011516796216348673945268575140074527596880369389343156712813624870323666266799359384698518959132486796596660205042737878743) ∧ ¬Claim (0.015454740535815795004363218510500172693300644335570771754294555759693149872372398864902744208494233057734313268333336630336387636878377873586624209636843560383637981407605263121503900649658065962614307446533397406891148124542050893691288872919748947458089934026965537451816043141090552483956184721011516796216348673945268575140074527596880369389343156712813624870323666266799359384698518959132486796596660205042737886817) := by
  intro F
  --> F : Facts
  have hh : Numerics.h = hbar := by norm_num [Numerics.h, Numerics.hnum, Numerics.hden, hbar]
  exact W.both hh (W.second_gap hh F.1 F.2.1) F.2.2.1
```
